# Energy of the face-centred cubic cluster Ne₁₃: bounds proved in Lean

## Problem

I want rigorous lower and upper bounds on the ground-state energy of the face-centred cubic cluster Ne₁₃, in hartree. It has 130 electrons, whose total spin is free. The Hamiltonian is the nonrelativistic Coulomb one, with fixed point nuclei, and the energy includes their repulsion. The Lean file below gives their positions in bohr.

## Result

The exact value is between -1685.31135 and -1674.15878. The bounds differ by 0.66% of the size of the lower one.

## The claim in Lean 4

```lean
import Mathlib

open MeasureTheory

abbrev Space := EuclideanSpace ℝ (Fin 3)

/-- `N` quantum particles: their masses, their potential energy, and a condition on their wave function. -/
structure Particles (N : ℕ) where
  mass : Fin N → ℝ
  potential : (Fin N → Space) → ℝ
  Allowed : ((Fin N → Space) → ℝ) → Prop

def Particles.IsState {N : ℕ} (S : Particles N) (ψ : (Fin N → Space) → ℝ) : Prop :=
  ContDiff ℝ (⊤ : ℕ∞) ψ ∧ HasCompactSupport ψ ∧ S.Allowed ψ ∧ ∫ x, ψ x ^ 2 = 1

noncomputable def kinetic {N : ℕ} (mass : Fin N → ℝ) (ψ : (Fin N → Space) → ℝ)
    (x : Fin N → Space) : ℝ :=
  ∑ i, ∑ k, fderiv ℝ ψ x (Pi.single i (EuclideanSpace.single k 1)) ^ 2 / (2 * mass i)

noncomputable def Particles.energy {N : ℕ} (S : Particles N) (ψ : (Fin N → Space) → ℝ) : ℝ :=
  ∫ x, (kinetic S.mass ψ x + S.potential x * ψ x ^ 2)

noncomputable def Particles.groundEnergy {N : ℕ} (S : Particles N) : ℝ :=
  sInf (S.energy '' {ψ | S.IsState ψ})

/-- The Pauli principle for electrons, of which the first `up` have spin up and the rest spin down. -/
def Pauli {N : ℕ} (up : ℕ) (ψ : (Fin N → Space) → ℝ) : Prop :=
  ∀ i j : Fin N, i ≠ j → (i.val < up ↔ j.val < up) → ∀ x, ψ (x ∘ Equiv.swap i j) = -ψ x

/-- The Coulomb energy of electrons at `x`, among nuclei given as (charge, position). -/
noncomputable def coulomb {N : ℕ} (nuclei : List (ℝ × Space)) (x : Fin N → Space) : ℝ :=
  ∑ i, ((∑ j ∈ Finset.Iio i, 1 / ‖x i - x j‖) - (nuclei.map fun n => n.1 / ‖x i - n.2‖).sum)

/-- The Coulomb repulsion of the nuclei, with each pair counted once. -/
noncomputable def nuclearRepulsion : List (ℝ × Space) → ℝ
  | [] => 0
  | n :: rest => (rest.map fun m => n.1 * m.1 / ‖n.2 - m.2‖).sum + nuclearRepulsion rest

/-- `N` electrons, `up` of them with spin up, among fixed nuclei. -/
noncomputable def molecule (N up : ℕ) (nuclei : List (ℝ × Space)) : Particles N where
  mass _ := 1
  potential x := coulomb nuclei x + nuclearRepulsion nuclei
  Allowed := Pauli up

/-- The same particles, with a further condition on their wave function. -/
def Particles.restrict {N : ℕ} (S : Particles N) (P : ((Fin N → Space) → ℝ) → Prop) : Particles N :=
  { S with Allowed := fun ψ => S.Allowed ψ ∧ P ψ }

/-- The same particles, with `V` added to their potential energy. -/
def Particles.perturb {N : ℕ} (S : Particles N) (V : (Fin N → Space) → ℝ) : Particles N :=
  { S with potential := fun x => S.potential x + V x }

/-- The energy levels, by the min-max principle. They are counted from 0, with multiplicity. -/
noncomputable def Particles.level {N : ℕ} (S : Particles N) (k : ℕ) : ℝ :=
  sInf {E | ∃ ψ : Fin (k + 1) → (Fin N → Space) → ℝ, ∀ c : Fin (k + 1) → ℝ, ∑ a, c a ^ 2 = 1 →
    S.IsState (∑ a, c a • ψ a) ∧ S.energy (∑ a, c a • ψ a) ≤ E}

noncomputable def mean {N : ℕ} (f ψ : (Fin N → Space) → ℝ) : ℝ :=
  ∫ x, f x * ψ x ^ 2

/-- The value of `A` in the ground state, or its least value if there are several: the lower limit of
`A ψ` as the energy of `ψ` tends to the lowest. -/
noncomputable def Particles.groundValue {N : ℕ} (S : Particles N) (A : ((Fin N → Space) → ℝ) → ℝ) : ℝ :=
  sSup {a | ∃ ε > 0, ∀ ψ, S.IsState ψ → S.energy ψ ≤ S.groundEnergy + ε → a ≤ A ψ}

noncomputable def nuclei : List (ℝ × Space) :=
  [(10, !₂[0, 4.172, -4.172]), (10, !₂[4.172, 4.172, 0]), (10, !₂[-4.172, 4.172, 0]),
   (10, !₂[0, 4.172, 4.172]), (10, !₂[4.172, 0, -4.172]), (10, !₂[-4.172, 0, -4.172]),
   (10, !₂[0, -4.172, -4.172]), (10, !₂[4.172, 0, 4.172]), (10, !₂[4.172, -4.172, 0]),
   (10, !₂[0, 0, 0]), (10, !₂[-4.172, 0, 4.172]), (10, !₂[-4.172, -4.172, 0]),
   (10, !₂[0, -4.172, 4.172])]

noncomputable def quantity : ℝ :=
  (molecule 130 65 nuclei).groundEnergy

def Claim (bound : ℝ) : Prop :=
  bound ≤ quantity
```

## Numerical facts

These assertions were checked in ball arithmetic. The proof assumes them, as the proposition `Facts` about exact real numbers, with their definitions in the namespace `Numerics`. A body of `...` stands for an array in the certificate.

```python
bits = 448
# ---- spherical harmonics (exact arithmetic)
def la(a: Nat) -> Nat: ...
def nt(a: Nat) -> Nat: ...
def ex(a: Nat, t: Nat, k: Nat) -> Nat: ...
def yc(a: Nat, t: Nat) -> Real: ...
def sq(a: Nat) -> Real: ...
def Pl(k: Nat, j: Nat) -> Real: ...
KM = real(6190283353629375)
@table(60)
def fa(n: Nat) -> Real:
    return 1 if n == 0 else (0 if n == 1 else real(n - 1) * fa(n - 2))
@table(90)
def fb(n: Nat) -> Real:
    return 1 if n < 2 else real(n + 1) * fb(n - 2)
@table(30, 30, 30)
def mom(a: Nat, b: Nat, c: Nat) -> Real:
    return KM * (fa(a) * fa(b) * fa(c)) / fb(a + b + c)
@table(64, 64)
def ch(a: Nat, b: Nat) -> Real:
    return choose(a, b)
def y1(a: Nat, x: Nat, y: Nat, z: Nat) -> Real:
    return sum(yc(a, t) * mom(ex(a, t, 0) + x, ex(a, t, 1) + y, ex(a, t, 2) + z) for t in range(nt(a)))
@table(64, 22, 22, 22)
def y1t(a: Nat, x: Nat, y: Nat, z: Nat) -> Real:
    return y1(a, x, y, z)
@table(64, 64, 15, 15, 15)
def gK(a: Nat, b: Nat, j: Nat, i: Nat, e: Nat) -> Real:
    return sum(yc(b, t) * y1t(a, ex(b, t, 0) + e, ex(b, t, 1) + (i - e), ex(b, t, 2) + (j - i)) for t in range(nt(b)))
def lp(a: Nat, x: Nat, y: Nat, z: Nat, u: Nat, v: Nat, w: Nat) -> Real:
    return real(a * (a - 1)) if x == u and y == v and z == w else 0
assert all(la(a) < 8 and 0 < sq(a) and all(ex(a, t, 0) + ex(a, t, 1) + ex(a, t, 2) == la(a) for t in range(nt(a))) for a in range(64)) and all(sum(yc(a, t) * (lp(ex(a, t, 0), ex(a, t, 0) - 2, ex(a, t, 1), ex(a, t, 2), x, y, z) + lp(ex(a, t, 1), ex(a, t, 0), ex(a, t, 1) - 2, ex(a, t, 2), x, y, z) + lp(ex(a, t, 2), ex(a, t, 0), ex(a, t, 1), ex(a, t, 2) - 2, x, y, z)) for t in range(nt(a))) == 0 for a in range(64) for x in range(8) for y in range(8) for z in range(8)) and all(sq(a) * gK(a, b, 0, 0, 0) == (KM if a == b else 0) for a in range(64) for b in range(64)) and all(sum(sq(a) * y1(a, x, y, z) ** 2 for a in range(64)) == KM * mom(x + x, y + y, z + z) for x in range(3) for y in range(3) for z in range(3))
assert all(sum((2 * real(k) + 1) * Pl(k, j) * sum(Pl(k, i) * (KM * (1 - (-1) ** (i + m + 1)) / (2 * (real(i + m) + 1))) for i in range(15)) for k in range(15)) == (KM if j == m else 0) for m in range(15) for j in range(15))
# ---- coupling of angular momenta (exact arithmetic)
def ci(j: Nat, M: Nat, a: Nat, b: Nat) -> Real: ...
def cw(j: Nat, M: Nat) -> Real: ...
def bn(j: Nat, t: Nat) -> Nat: ...
def bp(j: Nat, t: Nat, i: Nat) -> Nat: ...
def bq(j: Nat, t: Nat, i: Nat) -> Nat: ...
def wt(j: Nat, t: Nat, i: Nat) -> Real: ...
def nm(j: Nat) -> Nat:
    return 2 * (j // 2) + 1
def par(j: Nat) -> Nat:
    return j // 2 + j % 2
@table(30, 29, 64, 64)
def cz(j: Nat, M: Nat, a: Nat, b: Nat) -> Nat:
    return 0 if ci(j, M, a, b) == 0 else 1
@table(30, 29, 30, 29)
def czz(j: Nat, M: Nat, k: Nat, N: Nat) -> Nat:
    return sum(cz(j, M, a, b) * cz(k, N, a, b) for a in range(64) for b in range(64))
def cov(j: Nat, M: Nat, k: Nat, N: Nat, x: Nat, y: Nat) -> Real:
    return sum((sum((sq(a) * sq(b) * (ci(j, M, a, b) * ci(k, N, a, b)) if la(b) == y and cz(j, M, a, b) != 0 else 0) for b in range(64)) if la(a) == x else 0) for a in range(64))
@table(30, 8, 8)
def Nn(j: Nat, x: Nat, y: Nat) -> Real:
    return cw(j, 0) * cov(j, 0, j, 0, x, y)
assert all(0 < cw(j, M) and all(ci(j, M, b, a) == (-1) ** par(j) * ci(j, M, a, b) for a in range(64) for b in range(64)) and all(cw(j, M) * (0 if czz(j, M, k, N) == 0 else cov(j, M, k, N, x, y)) == (Nn(j, x, y) if j == k and M == N else 0) for k in range(30) for N in range(nm(k)) for x in range(8) for y in range(8)) for j in range(30) for M in range(nm(j))) and all(bp(j, t, i) < 80 and bq(j, t, i) < 80 for j in range(30) for t in range(2) for i in range(bn(j, t))) and all(Nn(j, x // 10, y // 10) == 0 or (x == y and (t + par(j)) % 2 == 1) or sum((wt(j, t, i) if x == bp(j, t, i) and y == bq(j, t, i) else 0) + (wt(j, t, i) if x == bq(j, t, i) and y == bp(j, t, i) else 0) for i in range(bn(j, t))) == 1 for j in range(30) for t in range(2) for x in range(80) for y in range(80))
KX = KM ** 2
KB = KX * KM ** 2
@table(64, 64, 15, 15, 15)
def gz(a: Nat, b: Nat, j: Nat, i: Nat, e: Nat) -> Nat:
    return 0 if e <= i and i <= j and gK(a, b, j, i, e) == 0 else 1
def Ap(j: Nat, a: Nat, b: Nat, c: Nat, d: Nat) -> Real:
    return 0 if sum(gz(a, c, j, i, e) * gz(b, d, j, i, e) for i in range(j + 1) for e in range(i + 1)) == 0 else sum((0 if gz(a, c, j, i, e) == 0 else ch(j, i) * ch(i, e) * gK(a, c, j, i, e) * gK(b, d, j, i, e)) for i in range(j + 1) for e in range(i + 1))
def Tq(j: Nat, a: Nat, b: Nat, c: Nat, d: Nat) -> Real:
    return 0 if sum(cz(j, M, a, b) * cz(j, M, c, d) for M in range(nm(j))) == 0 else sum(cw(j, M) * ci(j, M, a, b) * ci(j, M, c, d) for M in range(nm(j)))
def A2(x: Nat, a: Nat, b: Nat, c: Nat, d: Nat) -> Real:
    return KB * Tq(x - 15, c, a, b, d) if x < 33 else (KB / (sq(a) * sq(b)) if a == c and b == d else 0)
def AA(x: Nat, a: Nat, b: Nat, c: Nat, d: Nat) -> Real:
    return KX * sum((0 if Pl(x, j) == 0 else Pl(x, j) * Ap(j, a, b, c, d)) for j in range(15)) if x < 15 else A2(x, a, b, c, d)
@table(30, 64, 64)
def c0(j: Nat, a: Nat, b: Nat) -> Real:
    return sq(a) * sq(b) * ci(j, j // 2, a, b)
@table(8, 8, 8, 8, 34, 30)
def cK(p: Nat, q: Nat, r: Nat, s: Nat, x: Nat, j: Nat) -> Real:
    return 0 if Nn(j, p, q) * Nn(j, r, s) == 0 else sum((0 if c0(j, p * p + a, q * q + b) == 0 else c0(j, p * p + a, q * q + b) * sum((0 if c0(j, r * r + c, s * s + d) == 0 else c0(j, r * r + c, s * s + d) * AA(x, p * p + a, q * q + b, r * r + c, s * s + d)) for c in range(2 * r + 1) for d in range(2 * s + 1))) for a in range(2 * p + 1) for b in range(2 * q + 1)) * cw(j, j // 2) / (Nn(j, p, q) * Nn(j, r, s))
def rchk(a: Nat, b: Nat, c: Nat, d: Nat) -> Nat:
    @table(15)
    def A(j: Nat) -> Real:
        return Ap(j, a, b, c, d)
    @table(30)
    def T(j: Nat) -> Real:
        return Tq(j, a, b, c, d)
    y = sum((0 if A(j) == 0 else 1) for j in range(15))
    z = sum((0 if T(j) == 0 else 1) for j in range(30))
    return sum((0 if (KX * (0 if y == 0 else sum(Pl(x, j) * A(j) for j in range(15))) if x < 15 else A2(x, a, b, c, d)) == (0 if z == 0 else sum(cK(la(a), la(b), la(c), la(d), x, j) * T(j) for j in range(30))) else 1) for x in range(34))
def pcl(a: Nat, b: Nat) -> Nat: ...
def gcl(j: Nat, i: Nat, e: Nat) -> Nat: ...
def ccl(j: Nat, M: Nat) -> Nat: ...
assert all(all(gz(a, b, j, i, e) == 0 or pcl(a, b) == gcl(j, i, e) for j in range(15) for i in range(j + 1) for e in range(i + 1)) and all(cz(j, M, a, b) == 0 or pcl(a, b) == ccl(j, M) for j in range(30) for M in range(nm(j))) for a in range(64) for b in range(64)) and all((pcl(a, b) != pcl(c, d) and pcl(a, c) != pcl(b, d) and pcl(c, a) != pcl(b, d)) or rchk(a, b, c, d) == 0 for a in range(64) for b in range(64) for c in range(64) for d in range(64))
@table(8, 8, 8, 8, 30, 34)
def co(p: Nat, q: Nat, r: Nat, s: Nat, j: Nat, x: Nat) -> Real:
    return cK(p, q, r, s, x, j) / KB
@table(8, 8, 8, 8, 30, 34)
def coz(p: Nat, q: Nat, r: Nat, s: Nat, j: Nat, x: Nat) -> Nat:
    return 0 if co(p, q, r, s, j, x) == 0 else 1
# ---- radial functions: set 0 for the lower bound, set 1 for the upper bound
def Zd(b: Nat, l: Nat, n: Nat, k: Nat) -> Real: ...
@table(130)
def ri(n: Nat) -> Real:
    return 2.95 ** (n + 1) / (real(n) + 1)
@table(3, 54, 54)
def Jc(w: Nat, n: Nat, d: Nat) -> Real:
    return (-1) ** (n + d) * choose(n, d) * choose(n + d + w, n) / 2.95 ** d * sqrt((2 * n + w + 1) / 2.95 ** (w + 1))
def v0(b: Nat, l: Nat, n: Nat, d: Nat) -> Real:
    return sum(Zd(b, l, n, k) * Jc(2, k, d) for k in range(24))
@table(2, 8, 10, 24)
def v1(b: Nat, l: Nat, n: Nat, d: Nat) -> Real:
    return -sum(v0(b, l, n, e + 1) * 2.95 ** (e + 1) for e in range(23)) if b == 1 and d == 0 else v0(b, l, n, d)
@table(2, 8, 10, 10)
def Gm(b: Nat, l: Nat, n: Nat, m: Nat) -> Real:
    return sum(v1(b, l, n, d) * v1(b, l, m, e) * ri(d + e + 2) for d in range(24) for e in range(24))
@table(2, 8, 10, 10)
def gs(b: Nat, l: Nat, n: Nat, k: Nat) -> Real:
    return (real(1) if n == k else 0) - sum(sum(Gm(b, l, n, j) * gs(b, l, m, j) for j in range(10)) / sum(gs(b, l, m, i) * Gm(b, l, i, j) * gs(b, l, m, j) for i in range(10) for j in range(10)) * gs(b, l, m, k) for m in range(n))
def gn(b: Nat, l: Nat, m: Nat) -> Real:
    return sum(gs(b, l, m, i) * Gm(b, l, i, j) * gs(b, l, m, j) for i in range(10) for j in range(10))
assert all(0 < gn(b, l, m) for b in range(2) for l in range(8) for m in range(10))
@table(2, 80, 24)
def rc(b: Nat, p: Nat, d: Nat) -> Real:
    return sum(gs(b, p // 10, p % 10, i) / sqrt(gn(b, p // 10, p % 10)) * v1(b, p // 10, i, d) for i in range(10))
# ---- radial two-electron integrals
def Uc(n: Nat) -> Real: ...
def uu(b: Nat, n: Nat) -> Real:
    return (0 if n == 0 else 2 * Uc(n - 1)) if b == 0 else (real(1) if n == 0 else 0)
@table(15, 32)
def ui(i: Nat, c: Nat) -> Real:
    return sum((-1) ** e * ch(i, e) * (2 * ((1 - (-1) ** (2 * e + c + 1)) / (2 * (real(2 * e + c) + 1)))) for e in range(i + 1))
@table(47, 17, 15)
def si(b: Nat, n: Nat, j: Nat) -> Real:
    return sum(ch(j, i) * ch(n, e) * (-1) ** (j - i) / real(2) ** i * ui(i, j - i + e) / (b + 2 + i + e + 1) for i in range(j + 1) for e in range(n + 1))
@table(2, 15, 47, 47)
def ti(b: Nat, k: Nat, a: Nat, e: Nat) -> Real:
    return sum(uu(b, n) * Pl(k, j) * ri(a + e + n + 4) * si(e, n, j) for n in range(17) for j in range(15))
@table(2, 80, 80, 47)
def pc(b: Nat, p: Nat, r: Nat, a: Nat) -> Real:
    return sum((rc(b, p, d) * rc(b, r, e) if d + e == a else 0) for d in range(24) for e in range(24))
def pid(b: Nat, k: Nat, p: Nat, r: Nat) -> Nat: ...
def pn(b: Nat, k: Nat) -> Nat: ...
def pa(b: Nat, k: Nat, u: Nat) -> Nat: ...
def pb(b: Nat, k: Nat, u: Nat) -> Nat: ...
def h0(b: Nat, k: Nat, p: Nat, r: Nat, e: Nat) -> Real:
    return (2 * real(k) + 1) / 2 * sum(pc(b, p, r, a) * (ti(b, k, a, e) + ti(b, k, e, a)) for a in range(47))
@table(2, 15, 1230, 47)
def h1(b: Nat, k: Nat, u: Nat, e: Nat) -> Real:
    return h0(b, k, pa(b, k, u), pb(b, k, u), e)
@table(2, 15, 1230, 1230)
def Rd(b: Nat, k: Nat, u: Nat, v: Nat) -> Real:
    return sum(h1(b, k, u, e) * pc(b, pa(b, k, v), pb(b, k, v), e) for e in range(47)) if u < pn(b, k) and v < pn(b, k) else 0
@table(2, 15, 80, 80)
def pok(b: Nat, k: Nat, p: Nat, r: Nat) -> Nat:
    return 1 if pid(b, k, p, r) < pn(b, k) and pa(b, k, pid(b, k, p, r)) == min(p, r) and pb(b, k, pid(b, k, p, r)) == max(p, r) else 0
def Rad(b: Nat, k: Nat, p: Nat, q: Nat, r: Nat, s: Nat) -> Real:
    return Rd(b, k, pid(b, k, p, r), pid(b, k, q, s)) if pok(b, k, p, r) == 1 and pok(b, k, q, s) == 1 else sum(h0(b, k, p, r, e) * pc(b, q, s, e) for e in range(47))
# ---- one-electron operator
def uc(n: Nat) -> Real: ...
def kd(p: Nat, q: Nat) -> Real: ...
def pcd(l: Nat, n: Nat, j: Nat) -> Real: ...
def wc(d: Nat) -> Real:
    return -0.001 if d == 0 else (-10 if d == 1 else uc(d - 2))
@table(30, 30)
def Bi(i: Nat, j: Nat) -> Real:
    return 113.0009999 * sum(Jc(2, n, i) * Jc(2, n, j) for n in range(30))
@table(54, 54)
def Tm(i: Nat, j: Nat) -> Real:
    return 0 if i < j else sum(ri(i + d) * Jc(0, j, d) for d in range(54))
@table(8, 41, 54)
def P0(l: Nat, d: Nat, j: Nat) -> Real:
    return sum(Jc(0, n, d) * pcd(l, n, j) for n in range(41))
@table(8, 41, 54)
def Pc(l: Nat, d: Nat, j: Nat) -> Real:
    return -sum(P0(l, e + 1 + 1, j) * (real(e + 1 + 1) * 2.95 ** (e + 1)) for e in range(39)) if d == 1 else P0(l, d, j)
@table(8, 54, 54)
def Er(l: Nat, i: Nat, j: Nat) -> Real:
    return Tm(i, j) - sum(ri(i + d) * Pc(l, d, j) for d in range(41))
assert psd(30, lambda a, b: sum(ri(i + a + 2) * sum(Bi(i, j) * ri(j + b + 2) for j in range(30)) for i in range(30)) - 113 * ri(a + b + 2)) and all(Tm(i, i) != 0 for i in range(54)) and all(psd(54, lambda a, b: sum(Pc(l, d, a) * (sum(wc(e) * (Tm(d + e, b) + Er(l, d + e, b)) for e in range(13)) - d * (real(d) + 1) / 2 * (Tm(d, b) + Er(l, d, b))) for d in range(41)) - sum(Er(l, i + 2, a) * sum(Bi(i, j) * Er(l, j + 2, b) for j in range(30)) for i in range(30)) + (0.001 + l * (real(l) + 1) / 2) * sum(Jc(0, a, i) * (2 * Tm(i, b) - sum(ri(i + d) * Jc(0, b, d) for d in range(54))) for i in range(54)) - sum(sum(rc(0, l * 10 + n, d) * Tm(d + 2, a) for d in range(24)) * sum(kd(l * 10 + n, l * 10 + m) * sum(rc(0, l * 10 + m, d) * Tm(d + 2, b) for d in range(24)) for m in range(10)) for n in range(10))) for l in range(8))
# ---- long-range kernel and geometry
def gp(k: Nat, j: Nat) -> Real: ...
def vc(k: Nat, j: Nat) -> Real: ...
def nc(j: Nat) -> Real: ...
def mu() -> Real: ...
def vb(m: Nat) -> Nat: ...
def nn(m: Nat) -> Nat: ...
def Mx() -> Nat: ...
def gau(t: Real, s: Real) -> Real:
    return exp(-s / t) / (t * sqrt(t))
def Wf(r: Real) -> Real:
    return sum(gp(0, j) * gau(gp(2, j) + gp(2, j), r ** 2) for j in range(6))
def Pf(r: Real) -> Real:
    return sum(gp(0, j) * gp(1, j) * gau(gp(2, j) + gp(3, j), r ** 2) for j in range(6))
def vf(s: Real) -> Real:
    return sum(vc(0, j) * exp(-(vc(1, j) * (max(s, 8.7025) - 8.7025))) for j in range(2))
def nf(s: Real) -> Real:
    return sum(nc(j) * s ** j for j in range(9))
def rr(i: Nat) -> Real:
    return 1001 * (i / 3000000) ** 4
def Ulo(a: Real, b: Real) -> Real:
    @table(16)
    def w(k: Nat) -> Real:
        return a ** k
    return sum(Uc(d) * w(d) for d in range(16)) - sum((b - a) ** (k + 1) * abs(sum(Uc(d) * ch(d, k + 1) * w(d - (k + 1)) for d in range(16))) for k in range(16))
def uv(a: Real) -> Real:
    return sum(uc(d) * a ** d for d in range(11))
def ue(a: Real, b: Real) -> Real:
    @table(11)
    def w(k: Nat) -> Real:
        return a ** k
    return sum((b - a) ** (k + 1) * abs(sum(uc(d) * ch(d, k + 1) * w(d - (k + 1)) for d in range(11))) for k in range(11))
def cell(a: Real, b: Real) -> Nat:
    return 1 if b * Wf(a) < 1 and (5.9 < a or b / (1 - b * Wf(a)) < Ulo(a, b)) and (b < 2.95 or (0 < a and (17 < a or 10 / a - Pf(b) <= vf(b ** 2)) and (b < 5 or 10 / a - Pf(b) <= 0.03))) and (2.95 < a or (uv(a) + ue(a, b) + nf(b ** 2) + mu() <= Pf(b) and ue(a, b) < 0.01 and 0.01 <= uv(a) and 10 * b - 6 <= a ** 2 * (uv(a) - 0.01))) else 0
assert all(0 < gp(k, j) for k in range(4) for j in range(6)) and all(0 <= vc(k, j) for k in range(2) for j in range(2)) and all(0 <= nc(j) for j in range(9)) and sum(gp(0, j) / sqrt(gp(2, j) + gp(2, j)) for j in range(6)) <= 1000 and all(cell(rr(i), rr(i + 1)) == 1 for i in range(3000000))
def pos(A: Nat, k: Nat) -> Nat:
    return (569545 if k == 0 else (81323 if k == 1 else 1388811)) // 3 ** A % 3
@table(774, 13, 3)
def d2(i: Nat, A: Nat, k: Nat) -> Nat:
    return ((i - (163 + 224 * pos(A, k))) + ((163 + 224 * pos(A, k)) - (i + 1))) ** 2
def d3(i: Nat, j: Nat, k: Nat, A: Nat) -> Nat:
    return d2(i, A, 0) + d2(j, A, 1) + d2(k, A, 2)
def vs(i: Nat, j: Nat, k: Nat) -> Nat:
    return sum(vb(d3(i, j, k, A)) for A in range(13))
assert mu() <= -0.39 and Mx() <= -1000000000 * mu() and all(1000000000 * vf(0.018625 ** 2 * m) <= vb(m) for m in range(1200000)) and all(nn(m) <= 1000000000 * nf(0.018625 ** 2 * m) for m in range(25100)) and all(vs(i, j, k) <= Mx() and all(25100 <= d3(i, j, k, A) or vs(i, j, k) <= nn(d3(i, j, k, A)) + vb(d3(i, j, k, A)) for A in range(13)) for i in range(387) for j in range(387) for k in range(387))
# ---- upper bound: doubles CI for one atom in its ball
def nq() -> Nat: ...
def oa(p: Nat) -> Nat: ...
def orad(p: Nat) -> Nat: ...
def td(i: Nat, j: Nat, a: Nat, b: Nat) -> Real: ...
def Eu() -> Real: ...
def osh(p: Nat) -> Nat:
    return la(oa(p)) * 10 + orad(p)
def oc(p: Nat) -> Nat:
    return 1 if p < 10 else 0
def tau(x: Nat, y: Nat, z: Nat, w: Nat) -> Real:
    return ((0 if z < 10 or w < 10 else td(x, y, z, w)) if y < 10 else ((0 if w < 10 else -td(x, z, y, w)) if z < 10 else (td(x, w, y, z) if w < 10 else 0))) if x < 10 else (((0 if w < 10 else td(y, z, x, w)) if z < 10 else (-td(y, w, x, z) if w < 10 else 0)) if y < 10 else (td(z, w, x, y) if z < 10 and w < 10 else 0))
def cl(k: Nat, p: Nat, q: Nat) -> Nat: ...
@table(nq(), nq())
def clok(p: Nat, q: Nat) -> Nat:
    return sum((0 if tau(p, q, x, y) == 0 or cl(0, p, q) == cl(1, x, y) else 1) for x in range(10 if oc(p) + oc(q) == 0 else nq()) for y in range(10 if oc(p) + oc(q) + oc(x) <= 1 else nq()))
@table(nq(), nq(), nq())
def fz(p: Nat, q: Nat, x: Nat) -> Nat:
    return sum((0 if tau(p, q, x, y) == 0 else 1) for y in range(10 if oc(p) + oc(q) + oc(x) <= 1 else nq()))
def G2(p: Nat, q: Nat, r: Nat, s: Nat) -> Real:
    return 1 / 2 * sum((0 if fz(p, q, x) == 0 else sum((0 if tau(p, q, x, y) == 0 else tau(p, q, x, y) * tau(r, s, x, y)) for y in range(10 if oc(p) + oc(q) + oc(x) <= 1 else nq()))) for x in range(10 if oc(p) + oc(q) == 0 else nq()))
@table(nq(), nq())
def tz(p: Nat, q: Nat) -> Real:
    return real(1) if p == q else 0
@table(nq(), nq())
def G1(p: Nat, r: Nat) -> Real:
    return 1 / 3 * sum((0 if clok(p, x) == 0 and clok(r, x) == 0 and cl(0, p, x) != cl(0, r, x) else G2(p, x, r, x)) for x in range(nq()))
G0 = 1 + 1 / 4 * sum(G1(x, x) for x in range(nq()))
def R1(p: Nat, r: Nat) -> Real:
    return (tz(p, r) * G0 - G1(r, p) if r < 10 else 0) if p < 10 else (0 if r < 10 else G1(p, r))
def R2(p: Nat, q: Nat, r: Nat, s: Nat) -> Real:
    return ((((tz(p, r) * tz(q, s) - tz(p, s) * tz(q, r)) * G0 - tz(p, r) * G1(s, q) - tz(q, s) * G1(r, p) + tz(p, s) * G1(r, q) + tz(q, r) * G1(s, p) + G2(s, r, q, p) if s < 10 else 0) if r < 10 else (0 if s < 10 else tau(r, s, q, p))) if q < 10 else ((0 if s < 10 else tz(p, r) * G1(q, s) - G2(q, r, s, p)) if r < 10 else (G2(q, s, r, p) - tz(p, s) * G1(q, r) if s < 10 else 0))) if p < 10 else (((0 if s < 10 else G2(p, r, s, q) - tz(q, r) * G1(p, s)) if r < 10 else (tz(q, s) * G1(p, r) - G2(p, s, r, q) if s < 10 else 0)) if q < 10 else ((tau(p, q, s, r) if s < 10 else 0) if r < 10 else (0 if s < 10 else G2(p, q, r, s))))
def hh(p: Nat, q: Nat, L: Real) -> Real:
    return sum(rc(1, p, d) * rc(1, q, e) * ((real(d) * e + L) / 2 * ri(d + e) - 10 * ri(d + e + 1)) for d in range(24) for e in range(24))
@table(25, 25, 25, 25, 15)
def Ak(a: Nat, b: Nat, c: Nat, d: Nat, k: Nat) -> Real:
    return sqrt(sq(a)) * sqrt(sq(b)) * sqrt(sq(c)) * sqrt(sq(d)) * AA(k, a, b, c, d) / KB
@table(25, 25, 25, 25)
def Az(a: Nat, b: Nat, c: Nat, d: Nat) -> Nat:
    return sum((0 if Ak(a, b, c, d, k) == 0 else 1) for k in range(15))
@table(nq(), nq())
def pz(p: Nat, q: Nat) -> Nat:
    return sum((0 if tau(p, q, x, y) == 0 else 1) for x in range(10) for y in range(10))
def VD(p: Nat, q: Nat, r: Nat, s: Nat) -> Real:
    D = 0 if Az(oa(p), oa(q), oa(r), oa(s)) == 0 or (10 <= p and 10 <= q and 10 <= r and 10 <= s and (pz(p, q) == 0 or pz(r, s) == 0)) else R2(p, q, r, s)
    return 0 if Az(oa(p), oa(q), oa(r), oa(s)) == 0 else sum((0 if Ak(oa(p), oa(q), oa(r), oa(s), k) == 0 else Ak(oa(p), oa(q), oa(r), oa(s), k) * Rad(1, k, osh(p), osh(q), osh(r), osh(s))) for k in range(15)) * D
assert 10 <= nq() and all(oa(p) < 25 and orad(p) < 10 and all(p == q or p % 2 != q % 2 or oa(p) != oa(q) or orad(p) != orad(q) for q in range(nq())) for p in range(nq())) and all(td(i, j, a, b) == -td(j, i, a, b) and td(i, j, a, b) == -td(i, j, b, a) and (td(i, j, a, b) == 0 or i % 2 + j % 2 == a % 2 + b % 2) for i in range(10) for j in range(10) for a in range(nq()) for b in range(nq())) and show(sum((hh(osh(p), osh(q), la(oa(q)) * (real(la(oa(q))) + 1)) * R1(p, q) if p % 2 == q % 2 and oa(p) == oa(q) else 0) for p in range(nq()) for q in range(nq())) + 1 / 2 * sum((sum((VD(p, q, r, s) if q % 2 == s % 2 and Az(oa(p), oa(q), oa(r), oa(s)) != 0 else 0) for q in range(nq()) for s in range(nq())) if p % 2 == r % 2 else 0) for p in range(nq()) for r in range(nq()))) < Eu() * show(G0)
# ---- finite-rank minorant of the short-range repulsion
def nr(j: Nat, t: Nat) -> Nat: ...
def Bd(j: Nat, t: Nat, i: Nat, r: Nat) -> Real: ...
def Bs(j: Nat, t: Nat, i: Nat) -> Real: ...
@table(18, 2, 1300, 120)
def Bm(j: Nat, t: Nat, i: Nat, r: Nat) -> Real:
    return Bd(j, t, i, r) * Bs(j, t, i)
@table(20)
def pm(n: Nat) -> Real:
    return (-1) ** n
def Uk(j: Nat, p: Nat, q: Nat, r: Nat, s: Nat) -> Real:
    return Nn(j, p // 10, q // 10) * Nn(j, r // 10, s // 10) * sum((0 if coz(p // 10, q // 10, r // 10, s // 10, j, k) == 0 else co(p // 10, q // 10, r // 10, s // 10, j, k) * Rad(0, k, p, q, r, s)) for k in range(15))
def U1(j: Nat, t: Nat, p: Nat, q: Nat, k: Nat) -> Real:
    return wt(j, t, k) * (Uk(j, p, q, bp(j, t, k), bq(j, t, k)) + pm(t + par(j)) * Uk(j, p, q, bq(j, t, k), bp(j, t, k)))
@table(18, 2, 1300, 1300)
def U2(j: Nat, t: Nat, i: Nat, k: Nat) -> Real:
    return wt(j, t, i) * (U1(j, t, bp(j, t, i), bq(j, t, i), k) + pm(t + par(j)) * U1(j, t, bq(j, t, i), bp(j, t, i), k)) if i < bn(j, t) and k < bn(j, t) else 0
@table(18, 2, 1300, 120)
def UB(j: Nat, t: Nat, i: Nat, s: Nat) -> Real:
    return sum(Bm(j, t, k, s) * U2(j, t, i, k) for k in range(bn(j, t))) if i < bn(j, t) and s < nr(j, t) else 0
assert all(psd(nr(j, t), lambda r, s: (real(1) if r == s else 0) - sum(Bm(j, t, i, r) * UB(j, t, i, s) for i in range(bn(j, t)))) for j in range(30) for t in range(2))
# ---- sums of squares, one for each range of the electron number in an atom
def ncert() -> Nat: ...
def cN(N: Nat) -> Nat: ...
def gi(k: Nat, p: Nat, q: Nat) -> Nat: ...
def gx(c: Nat, t: Nat, k: Nat, i: Nat, r: Nat) -> Real: ...
def cc(c: Nat, r: Nat) -> Real: ...
def Xd(c: Nat, p: Nat, q: Nat) -> Real: ...
def El() -> Real: ...
@table(18, 2, 1300, 1300)
def BT(j: Nat, t: Nat, i: Nat, k: Nat) -> Real:
    return sum(Bm(j, t, i, r) * Bm(j, t, k, r) for r in range(nr(j, t))) if i < bn(j, t) and k <= i else 0
def BB(j: Nat, t: Nat, i: Nat, k: Nat) -> Real:
    return 0 if nr(j, t) == 0 else (BT(j, t, i, k) if k <= i else BT(j, t, k, i))
@table(ncert(), 2, 18, 180, 180)
def Gr(c: Nat, t: Nat, k: Nat, i: Nat, e: Nat) -> Real:
    return sum(gx(c, t, k, i, r) * gx(c, t, k, e, r) for r in range(180))
@table(ncert(), 2, 18, 180, 180)
def Gs(c: Nat, t: Nat, k: Nat, i: Nat, e: Nat) -> Real:
    return Gr(c, 0, k, i, e) - (2 * (-1) ** t + 1) * Gr(c, 1, k, i, e)
@table(ncert(), 80, 80)
def gact(c: Nat, p: Nat, q: Nat) -> Nat:
    return sum((0 if gx(c, 0, k, gi(k, p, q), r) == 0 and gx(c, 1, k, gi(k, p, q), r) == 0 else 1) for k in range(18) for r in range(180))
def Gk(c: Nat, j: Nat, t: Nat, p: Nat, q: Nat, r: Nat, s: Nat) -> Real:
    return (0 if gact(c, r, p) == 0 or gact(c, q, s) == 0 else sum(co(p // 10, q // 10, r // 10, s // 10, j, 15 + k) * Gs(c, t, k, gi(k, r, p), gi(k, q, s)) for k in range(18))) - co(p // 10, q // 10, r // 10, s // 10, j, 33) * (Xd(c, p, r) if q % 10 == s % 10 else 0)
def Gl(c: Nat, j: Nat, t: Nat, p: Nat, q: Nat, k: Nat) -> Real:
    return wt(j, t, k) * (Gk(c, j, t, p, q, bp(j, t, k), bq(j, t, k)) + pm(t + par(j)) * Gk(c, j, t, p, q, bq(j, t, k), bp(j, t, k)))
assert all(psd(bn(j, t), lambda i, k: 4 * wt(j, t, i) * wt(j, t, k) * BB(j, t, i, k) - wt(j, t, i) * (Gl(c, j, t, bp(j, t, i), bq(j, t, i), k) + pm(t + par(j)) * Gl(c, j, t, bq(j, t, i), bp(j, t, i), k))) for j in range(30) for t in range(2) for c in range(ncert()))
def Cr(j: Nat, M: Nat, a: Nat, b: Nat) -> Real:
    return sqrt(cw(j, M)) * sqrt(sq(a)) * sqrt(sq(b)) * ci(j, M, a, b)
@table(64, 64, 18, 64)
def T1(a: Nat, e: Nat, k: Nat, b: Nat) -> Real:
    return sqrt(sq(b)) * sqrt(sq(a)) * sqrt(sq(b)) * sqrt(sq(e)) * Tq(k, b, a, b, e)
def sh(a: Nat, n: Nat) -> Nat:
    return la(a) * 10 + n
@table(ncert(), 18, 8, 80, 80)
def Gn(c: Nat, k: Nat, l: Nat, p: Nat, q: Nat) -> Real:
    return sum(Gr(c, 0, k, gi(k, l * 10 + n, p), gi(k, l * 10 + n, q)) + 3 * Gr(c, 1, k, gi(k, l * 10 + n, p), gi(k, l * 10 + n, q)) for n in range(10))
@table(ncert(), 64, 10, 64, 10)
def O1(c: Nat, a: Nat, n: Nat, e: Nat, m: Nat) -> Real:
    return sum(T1(a, e, k, b) * Gn(c, k, la(b), sh(a, n), sh(e, m)) for k in range(18) for b in range(64)) - 2 * Cr(0, 0, a, e) * sum(cc(c, r) * gx(c, 0, 0, gi(0, sh(a, n), sh(e, m)), r) for r in range(180))
@table(ncert())
def Ec(c: Nat) -> Real:
    return El() + sum(cc(c, r) ** 2 for r in range(180))
def ON(N: Nat, a: Nat, n: Nat, e: Nat, m: Nat) -> Real:
    return (kd(sh(a, n), sh(e, m)) if a == e else 0) - (O1(cN(N), a, n, e, m) + (real(N) - 1) * (Xd(cN(N), sh(a, n), sh(e, m)) if a == e else 0) + Ec(cN(N)) / N * (real(1) if a == e and n == m else 0))
assert all(N == 0 or (cN(N) < ncert() and psd(640, lambda i, k: ON(N, i // 10, i % 10, k // 10, k % 10))) for N in range(131))
def dsq(A: Nat, B: Nat) -> Real:
    return 4.172 ** 2 * sum((real(pos(A, k)) - pos(B, k)) ** 2 for k in range(3))
CC = sum(gp(0, j) * gp(1, j) ** 2 * sum(gau(gp(3, j) + gp(3, j), dsq(A, B)) for A in range(13) for B in range(13)) for j in range(6))
assert El() <= 0 and -1685.31135 <= show(13 * El() + (130 * mu() - 65 * Wf(0) - CC / 2 + sum((0 if A == B else 50 / sqrt(dsq(A, B))) for A in range(13) for B in range(13)))) and 13 * Eu() <= -1674.15878
```

The certificate's arrays, by value or by size: ex: 64 × 20 × 3; yc: 64 × 20; nt: 64; sq: 64; la: 64; ci: 30 × 29 × 64 × 64; cw: 30 × 29; oa: 192; orad: 192; td: 10 × 10 × 192 × 192; Zd: 2 × 8 × 10 × 24; nq = 192; Eu = -128.781445; Pl: 15 × 15; bn: 30 × 2; nr: 30 × 2; bp: 30 × 2 × 1300; bq: 30 × 2 × 1300; Bs: 30 × 2 × 1300; Bd: 18 × 2 × 1300 × 120; wt: 30 × 2 × 1300; pid: 2 × 15 × 80 × 80; pn: 2 × 15; pa: 2 × 15 × 1230; pb: 2 × 15 × 1230; Uc: 16; uc: 11; kd: 80 × 80; pcd: 8 × 41 × 54; gp: 4 × 6; vc = [[0.0009265174291889889, 0.19600877372114625], [0.0, 0.35]]; nc: 9; mu = -0.4110216; Mx = 411021598; vb: 1200000; nn: 25100; gi: 18 × 80 × 80; gx: 4 × 2 × 18 × 180 × 180; cc: 4 × 180; Xd: 4 × 80 × 80; cN: 131; El = -99.12901482052318; ncert = 4; cl: 2 × 192 × 192; pcl: 64 × 64; gcl: 15 × 15 × 15; ccl: 30 × 29.

The calls to `show` printed:

```text
[1.029591274714562132430729 +/- 4.76e-25]
[-132.5922575115936961915872 +/- 1.28e-23]
[-1685.311336382570878537773 +/- 3.95e-22]
```

## Proof

Comments that start with `-->` or `/->` are Lean's own output: what is new in the first goal and its hypotheses before the next tactic, apart from very long entries. In them, … is a subterm that hasn't changed since that goal or hypothesis was last shown.

```lean
set_option maxHeartbeats 1600000
set_option synthInstance.maxHeartbeats 400000
set_option autoImplicit false
section PartA
open MeasureTheory Finset
noncomputable section
def Nice {X : Type} [NormedAddCommGroup X] [MeasurableSpace X] (f : X → ℝ) : Prop :=
  Measurable f ∧ (∃ C, ∀ x, |f x| ≤ C) ∧ ∃ R, ∀ x, f x ≠ 0 → ‖x‖ ≤ R
section
variable {X : Type} [NormedAddCommGroup X] [MeasurableSpace X] {f g : X → ℝ}
lemma Nice.zero : Nice (fun _ : X => 0) := ⟨measurable_const, ⟨0, by simp⟩, 0, by simp⟩
lemma Nice.add (h : Nice f) (k : Nice g) : Nice (fun x => f x + g x) := by
  obtain ⟨a, ⟨C, b⟩, R, c⟩ := h
  --> a : Measurable f;  C : ℝ;  b : ∀ (x : X), |f x| ≤ C;  R : ℝ;  c : ∀ (x : X), f x ≠ 0 → ‖x‖ ≤ R
  obtain ⟨a', ⟨C', b'⟩, R', c'⟩ := k
  --> a' : Measurable g;  C' : ℝ;  b' : ∀ (x : X), |g x| ≤ C';  R' : ℝ;  c' : ∀ (x : X), g x ≠ 0 → ‖x‖ ≤ R'
  exact ⟨a.add a', ⟨C+C', fun x => (abs_add_le _ _).trans (add_le_add (b x) (b' x))⟩, max R R', fun x h => by
    --> x : X;  h : (fun x => f x + g x) x ≠ 0  ⊢ ‖x‖ ≤ max R R'
    have := c x; have := c' x; /-> this✝ : f x ≠ 0 → ‖x‖ ≤ R;  this : g x ≠ 0 → ‖x‖ ≤ R' -/ grind⟩
lemma Nice.mulb (h : Nice f) (k : Measurable g) (D : ℝ) (hb : ∀ x, f x ≠ 0 → |g x| ≤ D) : Nice (fun x => g x * f x) := by
  obtain ⟨a, ⟨C, b⟩, R, c⟩ := h
  --> a : Measurable f;  C : ℝ;  b : ∀ (x : X), |f x| ≤ C;  R : ℝ;  c : ∀ (x : X), f x ≠ 0 → ‖x‖ ≤ R
  refine ⟨k.mul a, ⟨|D| * C, fun x => ?_⟩, R, fun x h => c x (right_ne_zero_of_mul h)⟩
  --> x : X  ⊢ |(fun x => g x * f x) x| ≤ |D| * C
  grw [← b x, abs_mul]
  --> ⊢ |g x| * |f x| ≤ |D| * |f x|
  by_cases h : f x = 0
  --> h : f x = 0
  · simp [h]
  --> h : ¬f x = 0
  · exact mul_le_mul_of_nonneg_right ((hb x h).trans (le_abs_self _)) (abs_nonneg _)
lemma Nice.mul (h : Nice f) (k : Nice g) : Nice (fun x => f x * g x) :=
  h.2.1.elim fun C b => k.mulb h.1 C fun x _ => b x
lemma Nice.cm (h : Nice f) (c : ℝ) : Nice (fun x => c * f x) := h.mulb measurable_const |c| (by simp)
lemma Nice.sq (h : Nice f) : Nice (fun x => f x ^ 2) := by simpa [pow_two] using h.mul h
lemma Nice.sub (h : Nice f) (k : Nice g) : Nice (fun x => f x - g x) := by simpa [sub_eq_add_neg] using h.add (k.cm (-1))
lemma Nice.sum {ι : Type} (s : Finset ι) {f : ι → X → ℝ} (h : ∀ i, Nice (f i)) : Nice (fun x => ∑ i ∈ s, f i x) := …  -- left out, as it's much like another proof
lemma Nice.shift [MeasurableSub X] (h : Nice f) (c : X) : Nice (fun x => f (x-c)) := by
  obtain ⟨a, ⟨C, b⟩, R, d⟩ := h
  --> a : Measurable f;  C : ℝ;  b : ∀ (x : X), |f x| ≤ C;  R : ℝ;  d : ∀ (x : X), f x ≠ 0 → ‖x‖ ≤ R
  exact ⟨a.comp (measurable_sub_const c), ⟨C, fun x => b _⟩, R+‖c‖, fun x h => by linarith [d _ h, norm_sub_norm_le x c]⟩
variable [BorelSpace X]
lemma Nice.of (h : Continuous f) (k : HasCompactSupport f) : Nice f :=
  ⟨h.measurable, h.bounded_above_of_compact_support k, k.isBounded.exists_norm_le.imp fun R h x hx => h x (subset_tsupport _ hx)⟩
variable [ProperSpace X]
lemma Nice.mulc (h : Nice f) (k : Continuous g) : Nice (fun x => g x * f x) := by
  obtain ⟨R, c⟩ := h.2.2
  --> R : ℝ;  c : ∀ (x : X), f x ≠ 0 → ‖x‖ ≤ R
  obtain ⟨D, d⟩ := (isCompact_closedBall (0:X) R).exists_bound_of_continuousOn k.continuousOn
  --> D : ℝ;  d : ∀ x ∈ Metric.closedBall 0 R, ‖g x‖ ≤ D
  exact h.mulb k.measurable D fun x hx => d x (by simpa using c x hx)
lemma Nice.int {μ : Measure X} [IsFiniteMeasureOnCompacts μ] (h : Nice f) : Integrable f μ := by
  obtain ⟨a, ⟨C, b⟩, R, c⟩ := h
  --> a : Measurable f;  C : ℝ;  b : ∀ (x : X), |f x| ≤ C;  R : ℝ;  c : ∀ (x : X), f x ≠ 0 → ‖x‖ ≤ R
  refine (integrableOn_iff_integrable_of_support_subset (s := Metric.closedBall 0 R) fun x h => by simpa using c x h).1 ?_
  --> ⊢ IntegrableOn f (Metric.closedBall 0 R) μ
  exact Measure.integrableOn_of_bounded measure_closedBall_lt_top.ne a.aestronglyMeasurable (ae_of_all _ b)
lemma nice_ball (R : ℝ) : Nice (fun x : X => if ‖x‖ ≤ R then 1 else 0) :=
  ⟨Measurable.ite (measurableSet_le measurable_norm measurable_const) measurable_const measurable_const,
    ⟨1, fun x => by dsimp only; split <;> simp⟩, R, by simp⟩
end
/-- An integrable function with its integral. -/
structure HI {X : Type} [MeasurableSpace X] (μ : Measure X) (f : X → ℝ) (v : ℝ) : Prop where
  i : Integrable f μ
  e : ∫ x, f x ∂μ = v
section
variable {X : Type} [MeasurableSpace X] {μ : Measure X} {f g : X → ℝ} {a b : ℝ}
lemma MeasureTheory.Integrable.hi (h : Integrable f μ) : HI μ f (∫ x, f x ∂μ) := ⟨h, rfl⟩
lemma HI.add (h : HI μ f a) (k : HI μ g b) : HI μ (fun x => f x + g x) (a+b) := ⟨h.i.add k.i, by rw [integral_add h.i k.i, h.e, k.e]⟩
lemma HI.sub (h : HI μ f a) (k : HI μ g b) : HI μ (fun x => f x - g x) (a-b) := ⟨h.i.sub k.i, by rw [integral_sub h.i k.i, h.e, k.e]⟩
lemma HI.cm (h : HI μ f a) (c : ℝ) : HI μ (fun x => c * f x) (c*a) := ⟨h.i.const_mul c, by rw [integral_const_mul, h.e]⟩
lemma HI.sum {ι : Type} (s : Finset ι) {f : ι → X → ℝ} {a : ι → ℝ} (h : ∀ i ∈ s, HI μ (f i) (a i)) : HI μ (fun x => ∑ i ∈ s, f i x) (∑ i ∈ s, a i) := …  -- left out, as it's much like another proof
lemma HI.su {ι : Type} [Fintype ι] {f : ι → X → ℝ} {a : ι → ℝ} (h : ∀ i, HI μ (f i) (a i)) : HI μ (fun x => ∑ i, f i x) (∑ i, a i) := HI.sum _ fun i _ => h i
lemma HI.cg (h : HI μ f a) (k : ∀ x, g x = f x) (e : b = a) : HI μ g b := by rwa [funext k, e]
lemma HI.eq (h : HI μ f a) (k : ∀ x, g x = f x) : ∫ x, g x ∂μ = a := (h.cg k rfl).e
lemma HI.le (h : HI μ f a) (k : HI μ g b) (l : ∀ᵐ x ∂μ, f x ≤ g x) : a ≤ b := h.e ▸ k.e ▸ integral_mono_ae h.i k.i l
lemma HI.nn (h : HI μ f a) (l : ∀ x, 0 ≤ f x) : 0 ≤ a := h.e ▸ integral_nonneg l
lemma HI.cgae (h : HI μ f a) (k : ∀ᵐ x ∂μ, g x = f x) : HI μ g a := ⟨h.i.congr (Filter.EventuallyEq.symm k), (integral_congr_ae k).trans h.e⟩
lemma HI.prod {Y : Type} [MeasurableSpace Y] {ν : Measure Y} [SFinite μ] [SFinite ν] {g : Y → ℝ} (h : HI μ f a) (k : HI ν g b) : HI (μ.prod ν) (fun x => f x.1 * g x.2) (a*b) :=
  ⟨h.i.mul_prod k.i, by rw [integral_prod_mul, h.e, k.e]⟩
lemma HI.mp {Y : Type} [MeasurableSpace Y] {ν : Measure Y} {T : Y → X} (h : HI μ f a) (k : MeasurePreserving T ν μ) : HI ν (fun x => f (T x)) a :=
  ⟨k.integrable_comp_of_integrable h.i, by rw [← h.e, ← k.map_eq, integral_map k.aemeasurable (by rw [k.map_eq]; exact h.i.1)]⟩
end
/-- descend through equal sums -/
macro "sc" xs:(ppSpace colGt rcasesPat)* : tactic => `(tactic| ($[(refine Finset.sum_congr rfl ?_; rintro $xs:rcasesPat _)];*))
macro "sr" : tactic => `(tactic| ((repeat (with_reducible_and_instances refine Finset.sum_congr rfl fun _ _ => ?_)); ring1))
macro "ms" : tactic => `(tactic| simp only [Finset.mul_sum, Finset.sum_mul, Finset.sum_div])
section
variable {α β γ δ : Type} {s : Finset α} {t : Finset β} {u : Finset γ} {v : Finset δ}
lemma c3 (f : α → β → γ → ℝ) : ∑ a ∈ s, ∑ b ∈ t, ∑ c ∈ u, f a b c = ∑ c ∈ u, ∑ a ∈ s, ∑ b ∈ t, f a b c := sum_comm_cycle
lemma c4 (f : α → β → γ → δ → ℝ) : ∑ a ∈ s, ∑ b ∈ t, ∑ c ∈ u, ∑ d ∈ v, f a b c d = ∑ c ∈ u, ∑ d ∈ v, ∑ a ∈ s, ∑ b ∈ t, f a b c d := by
  rw [c3]; sc c; rw [c3]
end
abbrev Cf (n : ℕ) := Fin n → Space
open Function
lemma upd_mp {n : ℕ} (i : Fin (n+1)) : MeasurePreserving (fun p : Space × Cf n => (i.insertNth p.1 p.2 : Cf (n+1))) (volume.prod volume) volume :=
  (volume_preserving_piFinSuccAbove (fun _ => Space) i).symm
lemma slice_le {n : ℕ} (i : Fin n) {F G : Cf n → ℝ} (hF : Integrable F) (hG : Integrable G)
    (h : ∀ x, ∫ y, F (update x i y) ≤ ∫ y, G (update x i y)) : ∫ x, F x ≤ ∫ x, G x := by
  cases n with
  | zero => exact i.elim0
  | succ n =>
    have a := hF.hi.mp (upd_mp i); have b := hG.hi.mp (upd_mp i)
    rw [← a.e, ← b.e, integral_prod_symm _ a.i, integral_prod_symm _ b.i]
    refine integral_mono a.i.integral_prod_right b.i.integral_prod_right fun x => ?_
    simpa using h (i.insertNth 0 x)
lemma slice_eq {n : ℕ} (i : Fin n) {F G : Cf n → ℝ} (hF : Integrable F) (hG : Integrable G)
    (h : ∀ x, ∫ y, F (update x i y) = ∫ y, G (update x i y)) : ∫ x, F x = ∫ x, G x :=
  (slice_le i hF hG fun x => (h x).le).antisymm (slice_le i hG hF fun x => (h x).ge)
lemma Nice.coul0 {f : Space → ℝ} (h : Nice f) : Integrable (fun x => 1/‖x‖ * f x) := by
  obtain ⟨a, ⟨C, b⟩, R, c⟩ := h
  --> a : Measurable f;  C : ℝ;  b : ∀ (x : Space), |f x| ≤ C;  R : ℝ;  c : ∀ (x : Space), f x ≠ 0 → ‖x‖ ≤ R
  refine (integrableOn_iff_integrable_of_support_subset (s := Metric.ball 0 (R+1)) fun x h => by
    --> x : Space;  h : x ∈ support fun x => 1 / ‖x‖ * f x  ⊢ x ∈ Metric.ball 0 (R + 1)
    simpa using (c x (right_ne_zero_of_mul h)).trans_lt (lt_add_one R)).1 ?_
  --> ⊢ IntegrableOn (fun x => 1 / ‖x‖ * f x) (Metric.ball 0 (R + 1)) volume
  refine Integrable.mul_bdd (c := C) ?_ a.aestronglyMeasurable (ae_of_all _ b)
  --> ⊢ Integrable (fun x => 1 / ‖x‖) (volume.restrict (Metric.ball 0 (R + 1)))
  refine (integrableOn_fun_norm_addHaar (E := Space) volume (f := fun r => 1/r)).2 ?_
  --> ⊢ IntegrableOn (fun y => y ^ (Module.finrank ℝ Space - 1) • (1 / y)) (Set.Ioo 0 (R + 1)) volume
  refine (continuous_id.integrableOn_Icc.mono_set Set.Ioo_subset_Icc_self).congr_fun (fun x hx => ?_) measurableSet_Ioo
  --> x : ℝ;  hx : x ∈ Set.Ioo 0 (R + 1)  ⊢ id x = x ^ (Module.finrank ℝ Space - 1) • (1 / x)
  simp [pow_two]
lemma Nice.coulp {X : Type} [NormedAddCommGroup X] [MeasurableSpace X] [BorelSpace X] [ProperSpace X] {μ : Measure X} [IsFiniteMeasureOnCompacts μ]
    {f : X × Space → ℝ} (h : Nice f) {c : X → Space} (hc : Continuous c) : Integrable (fun p => 1/‖p.2 - c p.1‖ * f p) (μ.prod volume) := by
  obtain ⟨a, ⟨C, b⟩, R, d⟩ := h
  --> a : Measurable f;  C : ℝ;  b : ∀ (x : X × Space), |f x| ≤ C;  R : ℝ
  --> d : ∀ (x : X × Space), f x ≠ 0 → ‖x‖ ≤ R
  obtain ⟨D, e⟩ := (isCompact_closedBall (0:X) R).exists_bound_of_continuousOn hc.continuousOn
  --> D : ℝ;  e : ∀ x ∈ Metric.closedBall 0 R, ‖c x‖ ≤ D
  have m : MeasurePreserving (fun p : X × Space => (p.1, p.2 - c p.1)) (μ.prod volume) (μ.prod volume) :=
    (MeasurePreserving.id μ).skew_product (g := fun x y => y - c x) (by fun_prop) (ae_of_all _ fun x => map_sub_right_eq_self _ _)
  refine (m.integrable_comp_of_integrable (((nice_ball R).cm C).int.mul_prod (nice_ball (R+D)).coul0)).mono' (Measurable.aestronglyMeasurable (by fun_prop)) (ae_of_all _ fun p => ?_)
  --> p : X × Space
  --> ⊢ ‖1 / ‖p.2 - c p.1‖ * f p‖ ≤ ((fun z => (C * if ‖z.1‖ ≤ R then 1 else 0) * (1 / ‖z.2‖ * if ‖z.2‖ ≤ R + D then 1 else 0)) ∘ fun p => (p.1, p.2 - c p.1)) p
  have := (abs_nonneg _).trans (b p)
  --> this : 0 ≤ C
  by_cases h : f p = 0
  --> h : f p = 0
  · simp only [h, comp, mul_zero, norm_zero]; /-> ⊢ 0 ≤ (C * if ‖p.1‖ ≤ R then 1 else 0) * (1 / ‖p.2 - c p.1‖ * if ‖p.2 - c p.1‖ ≤ R + D then 1 else 0) -/ positivity
  --> h : ¬f p = 0
  have ⟨u, v⟩ := norm_prod_le_iff.1 (d p h)
  --> u : ‖p.1‖ ≤ R;  v : ‖p.2‖ ≤ R
  have w := norm_sub_le_of_le v (e p.1 (by simpa))
  --> w : ‖p.2 - c p.1‖ ≤ R + D
  simp [u, w]; /-> ⊢ ‖p.2 - c p.1‖⁻¹ * |f p| ≤ C * ‖p.2 - c p.1‖⁻¹ -/ grw [b p, mul_comm]
lemma Nice.comp {X Y : Type} [NormedAddCommGroup X] [MeasurableSpace X] [NormedAddCommGroup Y] [MeasurableSpace Y] {f : X → ℝ} (h : Nice f) {T : Y → X} (m : Measurable T) (k : ∀ y, ‖y‖ ≤ ‖T y‖) : Nice (fun y => f (T y)) :=
  ⟨h.1.comp m, h.2.1.imp fun _ h _ => h _, h.2.2.imp fun _ h y hy => (k y).trans (h _ hy)⟩
lemma Nice.coul' {n : ℕ} {f : Cf n → ℝ} (h : Nice f) (i : Fin n) {c : Cf n → Space} (hc : Continuous c) (k : ∀ x y, c (update x i y) = c x) :
    Integrable (fun x => 1/‖x i - c x‖ * f x) := by
  cases n with
  --> f : Cf 0 → ℝ;  i : Fin 0;  c : Cf 0 → Space
  --> k : ∀ (x : Fin 0 → Space) (y : Space), c (update x i y) = c x
  | zero => exact i.elim0
  | succ n =>
    --> f : Cf (n + 1) → ℝ;  i : Fin (n + 1);  c : Cf (n + 1) → Space
    --> k : ∀ (x : Fin (n + 1) → Space) (y : Space), c (update x i y) = c x
    have m := (upd_mp i).comp Measure.measurePreserving_swap
    --> m : MeasurePreserving ((fun p => i.insertNth p.1 p.2) ∘ Prod.swap) (volume.prod volume) volume
    have := h.1
    --> this : Measurable f
    refine (m.integrable_comp (Measurable.aestronglyMeasurable (by fun_prop))).1 ?_
    --> ⊢ Integrable ((fun x => 1 / ‖x i - c x‖ * f x) ∘ (fun p => i.insertNth p.1 p.2) ∘ Prod.swap) (volume.prod volume)
    refine ((h.comp m.measurable fun p => ?_).coulp (c := fun x => c (i.insertNth 0 x)) (by fun_prop)).congr (ae_of_all _ fun p => ?_)
    --> p : Cf n × Space  ⊢ ‖p‖ ≤ ‖((fun p => i.insertNth p.1 p.2) ∘ Prod.swap) p‖
    · refine norm_prod_le_iff.2 ⟨(pi_norm_le_iff_of_nonneg (norm_nonneg _)).2 fun j => ?_, ?_⟩
      --> j : Fin n  ⊢ ‖p.1 j‖ ≤ ‖((fun p => i.insertNth p.1 p.2) ∘ Prod.swap) p‖
      · simpa using norm_le_pi_norm (i.insertNth p.2 p.1 : Cf (n+1)) (i.succAbove j)
      --> ⊢ ‖p.2‖ ≤ ‖((fun p => i.insertNth p.1 p.2) ∘ Prod.swap) p‖
      · simpa using norm_le_pi_norm (i.insertNth p.2 p.1 : Cf (n+1)) i
    --> p : Cf n × Space
    --> ⊢ (fun p => 1 / ‖p.2 - c (i.insertNth 0 p.1)‖ * f (((fun p => i.insertNth p.1 p.2) ∘ Prod.swap) p)) p = … p
    · have := k (i.insertNth 0 p.1) p.2
      --> this : c (update (i.insertNth 0 p.1) i p.2) = c (i.insertNth 0 p.1)
      simp at this; /-> this : c (i.insertNth p.2 p.1) = c (i.insertNth 0 p.1) -/ simp [this]
lemma Nice.coul1 {n : ℕ} {f : Cf n → ℝ} (h : Nice f) (i : Fin n) (c : Space) : Integrable (fun x => 1/‖x i - c‖ * f x) := h.coul' i continuous_const (by simp)
lemma Nice.coul2 {n : ℕ} {f : Cf n → ℝ} (h : Nice f) (i j : Fin n) : Integrable (fun x => 1/‖x i - x j‖ * f x) := by
  by_cases e : j = i
  --> e : j = i
  · simp [e]
  --> e : ¬j = i
  exact h.coul' i (continuous_apply j) (by simp [e])
lemma Nice.tens {f g : Space → ℝ} (h : Nice f) (k : Nice g) : Nice (fun p : Space × Space => f p.1 * g p.2) := by
  obtain ⟨a, ⟨C, b⟩, R, c⟩ := h
  --> a : Measurable f;  C : ℝ;  b : ∀ (x : Space), |f x| ≤ C;  R : ℝ;  c : ∀ (x : Space), f x ≠ 0 → ‖x‖ ≤ R
  obtain ⟨a', ⟨C', b'⟩, R', c'⟩ := k
  --> a' : Measurable g;  C' : ℝ;  b' : ∀ (x : Space), |g x| ≤ C';  R' : ℝ
  --> c' : ∀ (x : Space), g x ≠ 0 → ‖x‖ ≤ R'
  exact ⟨by fun_prop, ⟨C*C', fun x => norm_mul_le_of_le (α := ℝ) (b _) (b' _)⟩, max R R', fun x h =>
    max_le_max (c _ (left_ne_zero_of_mul h)) (c' _ (right_ne_zero_of_mul h))⟩
lemma Nice.coul {f : Space × Space → ℝ} (h : Nice f) : Integrable (fun p => 1/‖p.1 - p.2‖ * f p) (volume.prod volume) := by
  simpa [norm_sub_rev] using h.coulp (μ := volume) continuous_id
end
end PartA
section PartB
open MeasureTheory Finset
noncomputable section
abbrev Sp := Metric.sphere (0:Space) 1
def kap : ℝ := (volume : Measure Space).toSphere.real Set.univ
instance : NeZero (volume : Measure Space).toSphere := ⟨Measure.toSphere_ne_zero _⟩
lemma kap_pos : 0 < kap := measureReal_univ_pos
def sg : Measure Sp := ((volume : Measure Space).toSphere Set.univ)⁻¹ • (volume : Measure Space).toSphere
instance : IsProbabilityMeasure sg := by unfold sg; infer_instance
def av (f : Space → ℝ) : ℝ := ∫ y : Sp, f y ∂sg
lemma av_hi (f : Space → ℝ) (h : Continuous f := by fun_prop) : HI sg (fun y => f y) (av f) :=
  ⟨(h.comp continuous_subtype_val).integrable_of_hasCompactSupport (.of_compactSpace _), rfl⟩
lemma av_cg {f g : Space → ℝ} (h : ∀ y, ‖y‖ = 1 → f y = g y) : av f = av g := integral_congr_ae (ae_of_all _ fun y => h y (by simp))
lemma HI.av {f : Sp → ℝ} {a : ℝ} (h : HI sg f a) {g : Space → ℝ} (k : ∀ y : Sp, g y = f y) : av g = a := h.eq k
lemma av_cm (c : ℝ) (f : Space → ℝ) : av (fun y => c * f y) = c * av f := integral_const_mul _ _
@[simp] lemma av_c (c : ℝ) : av (fun _ => c) = c := by simp [av]
@[fun_prop] lemma av_cont {X : Type} [TopologicalSpace X] [FirstCountableTopology X] [LocallyCompactSpace X] {f : X → Space → ℝ} (h : Continuous fun p : X × Space => f p.1 p.2) : Continuous fun x => av (fun y => f x y) := by
  simpa [av] using continuous_parametric_integral_of_continuous (μ := sg) (f := fun x (y : Sp) => f x y) (h.comp (continuous_id.prodMap continuous_subtype_val)) isCompact_univ
abbrev Rp := Set.Ioi (0:ℝ)
abbrev rm : Measure Rp := Measure.volumeIoiPow 2
abbrev ts : Measure Sp := (volume : Measure Space).toSphere
lemma ts_int (f : Space → ℝ) : ∫ y : Sp, f y ∂ts = kap * av f := by
  have : av f = kap⁻¹ * ∫ y : Sp, f y ∂ts := by
    rw [av, sg, integral_smul_measure, ENNReal.toReal_inv]; /-> ⊢ (volume.toSphere Set.univ).toReal⁻¹ • ∫ (x : ↑Sp), f ↑x ∂volume.toSphere = kap⁻¹ * ∫ (y : ↑Sp), f ↑y ∂ts -/ rfl
  rw [this]; /-> ⊢ ∫ (y : ↑Sp), f ↑y ∂ts = kap * (kap⁻¹ * ∫ (y : ↑Sp), f ↑y ∂ts) -/ field_simp [kap_pos.ne']
lemma rm_int (f : ℝ → ℝ) : ∫ r : Rp, f r ∂rm = ∫ r in Set.Ioi 0, r^2 * f r := by
  simp only [Measure.volumeIoiPow, ENNReal.ofReal]
  rw [integral_withDensity_eq_integral_smul (by fun_prop), integral_subtype_comap measurableSet_Ioi fun a : ℝ => Real.toNNReal (a ^ 2) • f a]
  simp [NNReal.smul_def, sq_nonneg]
lemma polar_mp : MeasurePreserving (fun p : Rp × Sp => p.1.1 • p.2.1) (rm.prod ts) volume := by
  have a := MeasurePreserving.symm (homeomorphUnitSphereProd Space).toMeasurableEquiv (volume : Measure Space).measurePreserving_homeomorphUnitSphereProd
  --> a : MeasurePreserving (⇑(homeomorphUnitSphereProd Space).toMeasurableEquiv.symm) (volume.toSphere.prod (Measure.volumeIoiPow (Module.finrank ℝ Space - 1))) (Measure.comap Subtype.val volume)
  have b := measurePreserving_subtype_coe (μa := (volume : Measure Space)) (measurableSet_singleton 0).compl
  --> b : MeasurePreserving Subtype.val (Measure.comap Subtype.val volume) (volume.restrict {0}ᶜ)
  rw [restrict_compl_singleton] at b
  --> b : MeasurePreserving Subtype.val (Measure.comap Subtype.val volume) volume
  rw [finrank_euclideanSpace_fin] at a
  --> a : MeasurePreserving … (volume.toSphere.prod (Measure.volumeIoiPow (3 - 1))) (Measure.comap Subtype.val volume)
  exact (b.comp a).comp Measure.measurePreserving_swap
lemma polar {f : Space → ℝ} (h : Integrable f) : ∫ x, f x = kap * ∫ r in Set.Ioi (0:ℝ), r^2 * av fun y => f (r • y) := by
  have a := h.hi.mp polar_mp
  rw [← a.e, integral_prod _ a.i, ← rm_int, ← integral_const_mul]
  congr 1; ext r; exact ts_int fun y => f (r.1 • y)
lemma nsm {r : ℝ} (h : 0 < r) {y : Space} (k : ‖y‖ = 1) : ‖r • y‖ = r := by simp [norm_smul, k, h.le]
abbrev ee (i : Fin 3) : Space := EuclideanSpace.single i 1
def dd (i : Fin 3) (F : Space → ℝ) (y : Space) : ℝ := fderiv ℝ F y (ee i)
def Lo (i j : Fin 3) (F : Space → ℝ) (y : Space) : ℝ := y i * dd j F y - y j * dd i F y
@[fun_prop] lemma dd_cont {F} (h : ContDiff ℝ 1 F) (i) : Continuous (dd i F) := (h.continuous_fderiv one_ne_zero).clm_apply continuous_const
@[fun_prop] lemma Lo_cont {F} (h : ContDiff ℝ 1 F) (i j) : Continuous (Lo i j F) := by unfold Lo; /-> ⊢ Continuous fun y => y.ofLp i * dd j F y - y.ofLp j * dd i F y -/ fun_prop
section
variable {F G : Space → ℝ} {y : Space} {i j : Fin 3}
lemma dd_mul (h : DifferentiableAt ℝ F y) (k : DifferentiableAt ℝ G y) : dd i (fun y => F y * G y) y = dd i F y * G y + F y * dd i G y := by
  simp [dd, fderiv_fun_mul h k]; ring
lemma dd_comp {H : ℝ → ℝ} {d : ℝ} (k : HasDerivAt H d (F y)) (h : DifferentiableAt ℝ F y) : dd i (fun y => H (F y)) y = d * dd i F y :=
  congrArg (· (ee i)) (k.comp_hasFDerivAt y h.hasFDerivAt).fderiv
lemma dd_co : dd i (fun y => y j) y = if j = i then 1 else 0 :=
  (congrArg (· (ee i)) ((EuclideanSpace.proj j : Space →L[ℝ] ℝ).fderiv (x := y))).trans (by simp)
lemma dd_n2 : dd i (fun y => ‖y‖^2) y = 2 * y i := by simp [dd, fderiv_norm_sq_apply, EuclideanSpace.inner_single_right]
lemma dd_in (x : Space) : dd i (fun y => inner ℝ x y) y = x i :=
  (congrArg (· (ee i)) ((innerSL ℝ x).fderiv (x := y))).trans (by simp [EuclideanSpace.inner_single_right])
lemma n2 (y : Space) : ‖y‖^2 = y 0^2 + y 1^2 + y 2^2 := by simp [EuclideanSpace.norm_sq_eq, Fin.sum_univ_three]
lemma u2 (h : ‖y‖ = 1) : y 0^2 + y 1^2 + y 2^2 = 1 := by simp [← n2, h]
lemma in3 (x y : Space) : inner ℝ x y = x 0 * y 0 + x 1 * y 1 + x 2 * y 2 := by simp [PiLp.inner_apply, Fin.sum_univ_three]; ring
lemma int_Lo (h : ContDiff ℝ 1 F) (k : HasCompactSupport F) : HI volume (Lo i j F) 0 := by
  have a (i j : Fin 3) : HI volume (fun y => y i * dd j F y) (-∫ y, (if i = j then 1 else 0) * F y) := by
    have n := Nice.of h.continuous k
    --> n : Nice F
    have b : Integrable fun y : Space => y i * dd j F y := ((Nice.of (dd_cont h j) (k.fderiv_apply ℝ _)).mulc (by fun_prop)).int
    refine ⟨b, (integral_mul_fderiv_eq_neg_fderiv_mul_of_integrable (f := fun y : Space => y i) (n.mulc (dd_cont (by fun_prop) j)).int b (n.mulc (by fun_prop)).int (fun _ _ => by fun_prop) (fun _ _ => h.differentiable_one _)).trans ?_⟩
    --> ⊢ -∫ (x : Space), (fderiv ℝ (fun y => y.ofLp i) x) (ee j) * F x ∂volume = -…
    congr 2; ext y; congr 1; /-> y : Space  ⊢ (fderiv ℝ (fun y => y.ofLp i) y) (ee j) = if i = j then 1 else 0 -/ exact dd_co
  exact ((a i j).sub (a j i)).cg (fun _ => rfl) (by simp [eq_comm (a := i)])
lemma av_Lo (h : ContDiff ℝ 1 F) (i j) : HI sg (fun y => Lo i j F y) 0 := by
  refine (av_hi _ (Lo_cont h i j)).cg (fun _ => rfl) ?_
  --> ⊢ 0 = av (Lo i j F)
  let φ : ℝ → ℝ := fun r => r^2 * av fun y => Lo i j F (r • y)
  have c : Continuous φ := by have := Lo_cont h i j; /-> this : Continuous (Lo i j F) -/ fun_prop
  have := (isOpen_Ioi (a := (0:ℝ))).ae_eq_zero_of_integral_contDiff_smul_eq_zero (μ := volume) (c.locallyIntegrable.locallyIntegrableOn _) fun g g1 g2 g3 => by
    --> g : ℝ → ℝ;  g1 : ContDiff ℝ (↑⊤) g;  g2 : HasCompactSupport g;  g3 : tsupport g ⊆ Set.Ioi 0
    --> ⊢ ∫ (x : ℝ), g x • φ x = 0
    have g1 : ContDiff ℝ 1 g := g1.of_le (by simp)
    have z (r) (h : r ≤ 0) : g r = 0 := image_eq_zero_of_notMem_tsupport fun k => (g3 k).not_ge h
    have s : ContDiff ℝ 1 fun t => g √t := contDiff_iff_contDiffAt.2 fun t => by
      --> t : ℝ  ⊢ ContDiffAt ℝ 1 (fun t => g √t) t
      by_cases e : t = 0
      --> e : t = 0
      · exact (contDiffAt_const (c := 0)).congr_of_eventuallyEq ((notMem_tsupport_iff_eventuallyEq.1 fun k => by simpa [e] using g3 k).comp_tendsto (Real.continuous_sqrt.tendsto t))
      --> e : ¬t = 0
      · exact g1.contDiffAt.comp t (Real.contDiffAt_sqrt e)
    have n : ContDiff ℝ 1 fun y : Space => ‖y‖^2 := contDiff_norm_sq ℝ
    have s' : ContDiff ℝ 1 fun y : Space => g √(‖y‖^2) := s.comp n
    obtain ⟨R, hR⟩ := (Nice.of g1.continuous g2).2.2
    --> R : ℝ;  hR : ∀ (x : ℝ), g x ≠ 0 → ‖x‖ ≤ R
    have a := (int_Lo (i := i) (j := j) (s'.mul h) (HasCompactSupport.intro (isCompact_closedBall 0 R) fun x hx => by
      --> x : Space;  hx : x ∉ Metric.closedBall 0 R  ⊢ g √(‖x‖ ^ 2) * F x = 0
      have := hR ‖x‖; simp at this hx ⊢; grind)).cg (g := fun y => g ‖y‖ * Lo i j F y) (fun y => by
      --> y : Space  ⊢ g ‖y‖ * Lo i j F y = Lo i j (fun x => g √(‖x‖ ^ 2) * F x) y
      simp only [Lo, dd_mul (s'.differentiable_one y) (h.differentiable_one y), dd_comp (F := fun y => ‖y‖^2) (s.differentiable_one _).hasDerivAt (n.differentiable_one y), dd_n2]
      --> ⊢ g ‖y‖ * (y.ofLp i * dd j F y - y.ofLp j * dd i F y) = y.ofLp i * (deriv (fun t => g √t) (‖y‖ ^ 2) * (2 * y.ofLp j) * F y + g √(‖y‖ ^ 2) * dd j F y) - y.ofLp j * (deriv (fun t => g √t) (‖y‖ ^ 2) * (2 * y.ofLp i) * F y + g √(‖y‖ ^ 2) * dd i F y)
      simp; ring) rfl
    --> a : HI volume (fun y => g ‖y‖ * Lo i j F y) 0
    have b := (mul_eq_zero.1 ((polar a.i).symm.trans a.e)).resolve_left kap_pos.ne'
    --> b : (∫ (r : ℝ) in Set.Ioi 0, r ^ 2 * av fun y => g ‖r • y‖ * Lo i j F (r • y)) = 0
    rw [← setIntegral_eq_integral_of_forall_compl_eq_zero (s := Set.Ioi 0) (fun r hr => by simp [z r (not_lt.1 hr)])]
    --> ⊢ ∫ (x : ℝ) in Set.Ioi 0, g x • φ x = 0
    refine Eq.trans (setIntegral_congr_fun measurableSet_Ioi fun r hr => ?_) b
    --> r : ℝ;  hr : r ∈ Set.Ioi 0  ⊢ g r • φ r = r ^ 2 * av fun y => g ‖r • y‖ * Lo i j F (r • y)
    simp only [φ, smul_eq_mul, ← av_cm]
    --> ⊢ (av fun y => g r * (r ^ 2 * Lo i j F (r • y))) = av fun y => r ^ 2 * (g ‖r • y‖ * Lo i j F (r • y))
    exact av_cg fun y hy => by rw [nsm hr hy]; /-> y : Space;  hy : ‖y‖ = 1  ⊢ g r * (r ^ 2 * Lo i j F (r • y)) = r ^ 2 * (g r * Lo i j F (r • y)) -/ ring
  --> this : ∀ᵐ (x : ℝ), x ∈ Set.Ioi 0 → φ x = 0
  have := Measure.eqOn_open_of_ae_eq (g := 0) ((ae_restrict_iff' measurableSet_Ioi).2 this) isOpen_Ioi c.continuousOn continuousOn_const (x := 1) (by simp)
  --> this : φ 1 = 0 1
  simpa [φ] using this.symm
lemma av_Lo2 (h : ContDiff ℝ 1 F) (k : ContDiff ℝ 1 G) (i j) : HI sg (fun y => Lo i j F y * G y + F y * Lo i j G y) 0 :=
  (av_Lo (h.mul k) i j).cg (fun y => by simp only [Lo, dd_mul (h.differentiable_one _) (k.differentiable_one _)]; ring) rfl
lemma av_div (h : ContDiff ℝ 1 F) (i) : HI sg (fun y => y.1 i * (2 * F y + ∑ j, y.1 j * dd j F y) - dd i F y) 0 := by
  refine (HI.su fun j => av_Lo2 h (G := fun y => y j) (by fun_prop) i j).cg (fun y => ?_) (by simp)
  --> y : ↑Sp  ⊢ … = ∑ i_1, (Lo i i_1 F ↑y * (↑y).ofLp i_1 + F ↑y * Lo i i_1 (fun y => y.ofLp i_1) ↑y)
  have := congrArg (· * dd i F y) (u2 (norm_eq_of_mem_sphere y))
  --> this : ((↑y).ofLp 0 ^ 2 + (↑y).ofLp 1 ^ 2 + (↑y).ofLp 2 ^ 2) * dd i F ↑y = 1 * dd i F ↑y
  fin_cases i <;> simp [Lo, dd_co, Fin.sum_univ_three] at this ⊢ <;> linarith
end
abbrev PP := MvPolynomial (Fin 3) ℝ
open MvPolynomial
def ev (p : PP) (y : Space) : ℝ := eval (fun i => y i) p
@[simp] lemma ev_add (p q y) : ev (p+q) y = ev p y + ev q y := by simp [ev]
@[simp] lemma ev_sub (p q y) : ev (p-q) y = ev p y - ev q y := by simp [ev]
@[simp] lemma ev_neg (p y) : ev (-p) y = -ev p y := by simp [ev]
@[simp] lemma ev_mul (p q y) : ev (p*q) y = ev p y * ev q y := by simp [ev]
@[simp] lemma ev_pow (p y) (n : ℕ) : ev (p^n) y = ev p y ^ n := by simp [ev]
@[simp] lemma ev_C (p y) : ev (C p) y = p := by simp [ev]
@[simp] lemma ev_nat (p : ℕ) (y) : ev p y = p := by simp [ev]
@[simp] lemma ev_X (i y) : ev (X i) y = y i := by simp [ev]
@[simp] lemma ev_0 (y) : ev 0 y = 0 := by simp [ev]
@[simp] lemma ev_1 (y) : ev 1 y = 1 := by simp [ev]
@[simp] lemma ev_smul (c : ℝ) (p y) : ev (c • p) y = c * ev p y := by simp [ev]
@[simp] lemma ev_sum {ι : Type} (s : Finset ι) (p : ι → PP) (y) : ev (∑ i ∈ s, p i) y = ∑ i ∈ s, ev (p i) y := by simp [ev]
@[fun_prop] lemma ev_cd (p) {n} : ContDiff ℝ n (ev p) := by
  change ContDiff ℝ n fun y => ev p y
  induction p using MvPolynomial.induction_on <;> simp <;> fun_prop
@[fun_prop] lemma ev_cont (p) : Continuous (ev p) := (ev_cd p (n := 1)).continuous
@[fun_prop] lemma ev_df (p) : Differentiable ℝ (ev p) := (ev_cd p).differentiable_one
lemma dd_ev (p i y) : dd i (ev p) y = ev (pderiv i p) y := by
  change dd i (fun y => ev p y) y = _
  induction p using MvPolynomial.induction_on with
  | C a => simp [dd]
  | add p q h k => simp [← h, ← k, dd, fderiv_fun_add (ev_df p y) (ev_df q y)]
  | mul_X p j h =>
    simp only [ev_mul, ev_X]; rw [dd_mul (ev_df p y) (by fun_prop), h, dd_co]
    by_cases e : j = i <;> simp [e] <;> ring
def mo (a b c : ℕ) : PP := X 0^a * X 1^b * X 2^c
lemma mo_hom (a b c) : (mo a b c).IsHomogeneous (a+b+c) := ((isHomogeneous_X_pow _ _).mul (isHomogeneous_X_pow _ _)).mul (isHomogeneous_X_pow _ _)
lemma mo_d0 (a b c) : pderiv 0 (mo a b c) = (a:ℝ) • mo (a-1) b c := by simp [mo, smul_eq_C_mul]; ring
lemma mo_d1 (a b c) : pderiv 1 (mo a b c) = (b:ℝ) • mo a (b-1) c := by simp [mo, smul_eq_C_mul]; ring
lemma mo_d2 (a b c) : pderiv 2 (mo a b c) = (c:ℝ) • mo a b (c-1) := by simp [mo, smul_eq_C_mul]; ring
lemma mo_mul (a b c d e f) : mo a b c * mo d e f = mo (a+d) (b+e) (c+f) := by simp only [mo]; ring
lemma euler {p : PP} {n} (h : p.IsHomogeneous n) (y : Space) : ∑ j, y j * ev (pderiv j p) y = n * ev p y := by
  simpa using congrArg (ev · y) h.sum_X_mul_pderiv
def AV : PP →ₗ[ℝ] ℝ where
  toFun p := av (ev p)
  map_add' p q := ((av_hi (ev p)).add (av_hi (ev q))).av (by simp)
  map_smul' c p := ((av_hi (ev p)).cm c).av (by simp)
lemma AV_hi (p) : HI sg (fun y => ev p y) (AV p) := av_hi (ev p)
lemma AV_X {p : PP} {n} (h : p.IsHomogeneous n) (i) : (n+2) * AV (X i * p) = AV (pderiv i p) := by
  refine sub_eq_zero.1 (((((AV_hi (X i * p)).cm (n+2)).sub (AV_hi (pderiv i p))).eq fun y => ?_).symm.trans (av_div (ev_cd p) i).e)
  --> y : ↑Sp
  --> ⊢ (↑y).ofLp i * (2 * ev p ↑y + ∑ j, (↑y).ofLp j * dd j (ev p) ↑y) - dd i (ev p) ↑y = (↑n + 2) * ev (X i * p) ↑y - ev ((pderiv i) p) ↑y
  simp only [dd_ev, euler h, ev_mul, ev_X]; /-> ⊢ (↑y).ofLp i * (2 * ev p ↑y + ↑n * ev p ↑y) - ev ((pderiv i) p) ↑y = (↑n + 2) * ((↑y).ofLp i * ev p ↑y) - ev ((pderiv i) p) ↑y -/ ring
def dfa : ℕ → ℝ
 | 0 => 1
 | 1 => 0
 | n+2 => (n+1) * dfa n
def dfb : ℕ → ℝ
 | 0 => 1
 | 1 => 1
 | n+2 => (n+3) * dfb n
lemma AV_rec (p : ℕ → PP) (m i) (h : ∀ a, (p a).IsHomogeneous (a+m)) (k : ∀ a, X i * p a = p (a+1)) (d : ∀ a, pderiv i (p a) = (a:ℝ) • p (a-1)) (a) :
    dfb (a+m) * AV (p a) = dfa a * (dfb m * AV (p 0)) := by
  have e a := AV_X (h a) i
  --> e : ∀ (a : ℕ), (↑(a + m) + 2) * AV (X i * p a) = AV ((pderiv i) (p a))
  simp only [k, d, map_smul, smul_eq_mul] at e
  --> e : ∀ (a : ℕ), (↑(a + m) + 2) * AV (p (a + 1)) = ↑a * AV (p (a - 1))
  induction a using Nat.twoStepInduction with
  --> ⊢ dfb (0 + m) * AV (p 0) = dfa 0 * (dfb m * AV (p 0))
  | zero => simp [dfa]
  --> ⊢ dfb (1 + m) * AV (p 1) = dfa 1 * (dfb m * AV (p 0))
  | one => have := e 0; simp at this; /-> this : ↑m + 2 = 0 ∨ AV (p 1) = 0 -/ simp [dfa, this.resolve_left (by positivity)]
  | more a ih _ =>
    --> ih : dfb (a + m) * AV (p a) = dfa a * (dfb m * AV (p 0))
    --> a✝ : dfb (a + 1 + m) * AV (p (a + 1)) = dfa (a + 1) * (dfb m * AV (p 0))
    --> ⊢ dfb (a + 2 + m) * AV (p (a + 2)) = dfa (a + 2) * (dfb m * AV (p 0))
    have := e (a+1); rw [add_right_comm a 2, dfa, dfb]; push_cast at this ⊢
    --> this : (↑a + 1 + ↑m + 2) * AV (p (a + 1 + 1)) = (↑a + 1) * AV (p a)
    --> ⊢ (↑a + ↑m + 3) * dfb (a + m) * AV (p (a + 2)) = (↑a + 1) * dfa a * (dfb m * AV (p 0))
    linear_combination dfb (a+m) * this + (a+1) * ih
lemma AV_mo (a b c) : AV (mo a b c) = dfa a * dfa b * dfa c / dfb (a+b+c) := by
  have p (n) : 0 < dfb n := by induction n using Nat.twoStepInduction <;> simp only [dfb] <;> positivity
  have x := AV_rec (mo · b c) (b+c) 0 (fun a => by simpa [add_assoc] using mo_hom a b c) (fun _ => by simp only [mo]; ring) (fun _ => mo_d0 ..) a
  --> x : dfb (a + (b + c)) * AV (mo a b c) = dfa a * (dfb (b + c) * AV (mo 0 b c))
  have y := AV_rec (mo 0 · c) c 1 (fun a => by simpa using mo_hom 0 a c) (fun _ => by simp only [mo]; ring) (fun _ => mo_d1 ..) b
  --> y : dfb (b + c) * AV (mo 0 b c) = dfa b * (dfb c * AV (mo 0 0 c))
  have z := AV_rec (mo 0 0 ·) 0 2 (fun a => by simpa using mo_hom 0 0 a) (fun _ => by simp only [mo]; ring) (fun _ => mo_d2 ..) c
  --> z : dfb (c + 0) * AV (mo 0 0 c) = dfa c * (dfb 0 * AV (mo 0 0 0))
  have w : AV (mo 0 0 0) = 1 := by rw [← (AV_hi _).e]; /-> ⊢ ∫ (x : ↑Sp), ev (mo 0 0 0) ↑x ∂sg = 1 -/ simp [mo]
  rw [eq_div_iff (p _).ne', mul_comm, add_assoc, x, y]; simp only [add_zero] at z; rw [z, w, dfb]; /-> z : dfb c * AV (mo 0 0 c) = dfa c * (dfb 0 * AV (mo 0 0 0))  ⊢ dfa a * (dfa b * (dfa c * (1 * 1))) = dfa a * dfa b * dfa c -/ ring
lemma ftc {f d : ℝ → ℝ} (h : ∀ x, HasDerivAt f (d x) x) (c : Continuous d) (a b : ℝ) : ∫ x in a..b, d x = f b - f a :=
  intervalIntegral.integral_eq_sub_of_hasDerivAt (fun x _ => h x) (c.intervalIntegrable _ _)
def hm (k : ℕ) : ℝ := (1 - (-1)^(k+1)) / (2*(k+1))
abbrev iv (a b : ℝ) : Measure ℝ := volume.restrict (Set.Ioc a b)
lemma iv_hi (a b : ℝ) (f : ℝ → ℝ) (h : Continuous f := by fun_prop) : HI (iv a b) f (∫ x, f x ∂iv a b) := ⟨h.integrableOn_Ioc, rfl⟩
lemma iv_ftc {f d : ℝ → ℝ} (h : ∀ x, HasDerivAt f (d x) x) (c : Continuous d) {a b : ℝ} (l : a ≤ b) : HI (iv a b) d (f b - f a) :=
  ⟨c.integrableOn_Ioc, by rw [← intervalIntegral.integral_of_le l, ftc h c]⟩
lemma iv_pow {a b : ℝ} (l : a ≤ b) (n : ℕ) : HI (iv a b) (·^n) ((b^(n+1)-a^(n+1))/(n+1)) :=
  ⟨(continuous_pow n).integrableOn_Ioc, by rw [← intervalIntegral.integral_of_le l, integral_pow]⟩
lemma hm_hi (k : ℕ) : HI (iv (-1) 1) (·^k) (2*hm k) := (iv_pow (by norm_num) k).cg (fun _ => rfl) (by simp [hm]; /-> ⊢ 2 * ((1 - (-1) ^ (k + 1)) / (2 * (↑k + 1))) = (1 - (-1) ^ (k + 1)) / (↑k + 1) -/ field_simp)
@[fun_prop] lemma in_cd (x : Space) {n} : ContDiff ℝ n fun y : Space => inner ℝ x y := (innerSL ℝ x).contDiff
lemma in_mem {x y : Space} (hx : ‖x‖ = 1) (hy : ‖y‖ = 1) : inner ℝ x y ∈ Set.Icc (-1:ℝ) 1 := abs_le.1 (by simpa [hx, hy] using abs_real_inner_le_norm x y)
lemma arch_pow {x : Space} (hx : ‖x‖ = 1) (k : ℕ) : av (fun y => inner ℝ x y ^ k) = hm k := by
  have e (k : ℕ) : (k+2) * av (fun y => inner ℝ x y ^ (k+1)) - k * av (fun y => inner ℝ x y ^ (k-1)) = 0 := by
    refine ((((av_hi fun y => inner ℝ x y ^ (k+1)).cm _).sub ((av_hi fun y => inner ℝ x y ^ (k-1)).cm _)).eq fun y => ?_).symm.trans
      ((HI.su fun i => (av_div ((in_cd x).pow k) i).cm (x i)).e.trans (by simp))
    --> y : ↑Sp
    --> ⊢ ∑ i, x.ofLp i * ((↑y).ofLp i * (2 * inner ℝ x ↑y ^ k + ∑ j, (↑y).ofLp j * dd j (fun x_1 => inner ℝ x x_1 ^ k) ↑y) - dd i (fun x_1 => inner ℝ x x_1 ^ k) ↑y) = (↑k + 2) * inner ℝ x ↑y ^ (k + 1) - ↑k * inner ℝ x ↑y ^ (k - 1)
    simp only [dd_comp (F := fun y => inner ℝ x y) (hasDerivAt_pow k _) ((in_cd x).differentiable_one _), dd_in, Fin.sum_univ_three]
    have := u2 hx; have e := in3 x y
    --> this : x.ofLp 0 ^ 2 + x.ofLp 1 ^ 2 + x.ofLp 2 ^ 2 = 1
    --> e : inner ℝ x ↑y = x.ofLp 0 * (↑y).ofLp 0 + x.ofLp 1 * (↑y).ofLp 1 + x.ofLp 2 * (↑y).ofLp 2  ⊢ (long)
    generalize inner ℝ x y.1 = t at *
    --> t : ℝ;  e : t = x.ofLp 0 * (↑y).ofLp 0 + x.ofLp 1 * (↑y).ofLp 1 + x.ofLp 2 * (↑y).ofLp 2  ⊢ (long)
    cases k with
    | zero => simp; /-> ⊢ x.ofLp 0 * ((↑y).ofLp 0 * 2) + x.ofLp 1 * ((↑y).ofLp 1 * 2) + x.ofLp 2 * ((↑y).ofLp 2 * 2) = 2 * t -/ linarith
    | succ k => simp only [pow_succ, Nat.add_sub_cancel]; push_cast; generalize t^k = w; rw [e]; /-> w : ℝ  ⊢ (long) -/ linear_combination (-(k+1)*w) * this
  induction k using Nat.twoStepInduction with
  --> ⊢ (av fun y => inner ℝ x y ^ 0) = hm 0
  | zero => simp [hm]
  --> ⊢ (av fun y => inner ℝ x y ^ 1) = hm 1
  | one => simpa [hm] using e 0
  | more k ih _ =>
    --> ih : (av fun y => inner ℝ x y ^ k) = hm k;  a✝ : (av fun y => inner ℝ x y ^ (k + 1)) = hm (k + 1)
    --> ⊢ (av fun y => inner ℝ x y ^ (k + 2)) = hm (k + 2)
    have := e (k+1); simp only [Nat.add_sub_cancel, ih, hm] at this ⊢; push_cast at this ⊢; field_simp at this ⊢; /-> this : (2 * (↑k + 1 + 2) * av fun y => inner ℝ x y ^ (k + 1 + 1)) - (1 - (-1) ^ (k + 1)) = 2 * 0  ⊢ (2 * av fun y => inner ℝ x y ^ (k + 1 + 1)) * (↑k + 2 + 1) = 1 - (-1) ^ (k + 2 + 1) -/ linear_combination this
lemma arch {x : Space} (hx : ‖x‖ = 1) {G : ℝ → ℝ} (h : Continuous G) : ∫ t, G t ∂iv (-1) 1 = 2 * av (fun y => G (inner ℝ x y)) := by
  refine eq_of_forall_dist_le fun e he => ?_
  --> e : ℝ;  he : e > 0  ⊢ dist (∫ (t : ℝ), G t ∂iv (-1) 1) (2 * av fun y => G (inner ℝ x y)) ≤ e
  obtain ⟨p, hp⟩ := exists_polynomial_near_of_continuousOn (-1) 1 G h.continuousOn (e/4) (by positivity)
  --> p : Polynomial ℝ;  hp : ∀ x ∈ Set.Icc (-1) 1, |Polynomial.eval x p - G x| < e / 4
  have a := (HI.sum (range (p.natDegree+1)) fun k _ => (hm_hi k).cm (p.coeff k)).sub (iv_hi _ _ G)
  --> a : HI (iv (-1) 1) (fun x => ∑ i ∈ range (p.natDegree + 1), p.coeff i * x ^ i - G x) (∑ i ∈ range (p.natDegree + 1), p.coeff i * (2 * hm i) - ∫ (x : ℝ), G x ∂iv (-1) 1)
  have b := (HI.sum (range (p.natDegree+1)) fun k _ => (av_hi fun y => inner ℝ x y ^ k).cm (p.coeff k)).sub (av_hi fun y => G (inner ℝ x y))
  --> b : HI sg (fun x_1 => ∑ i ∈ range (p.natDegree + 1), p.coeff i * inner ℝ x ↑x_1 ^ i - G (inner ℝ x ↑x_1)) ((∑ i ∈ range (p.natDegree + 1), p.coeff i * av fun y => inner ℝ x y ^ i) - av fun y => G (inner ℝ x y))
  simp only [← Polynomial.eval_eq_sum_range, arch_pow hx, mul_left_comm _ (2:ℝ), ← mul_sum] at a b
  --> a : HI (iv (-1) 1) (fun x => Polynomial.eval x p - G x) (2 * ∑ i ∈ range (p.natDegree + 1), p.coeff i * hm i - ∫ (x : ℝ), G x ∂iv (-1) 1)
  --> b : HI sg (fun x_1 => Polynomial.eval (inner ℝ x ↑x_1) p - G (inner ℝ x ↑x_1)) (∑ x ∈ range (p.natDegree + 1), p.coeff x * hm x - av fun y => G (inner ℝ x y))
  have c := norm_integral_le_of_norm_le_const (μ := iv (-1) 1) (f := fun t => p.eval t - G t) (ae_restrict_of_forall_mem measurableSet_Ioc fun t ht => (hp t ⟨ht.1.le, ht.2⟩).le)
  --> c : ‖∫ (x : ℝ), Polynomial.eval x p - G x ∂iv (-1) 1‖ ≤ e / 4 * (iv (-1) 1).real Set.univ
  have d := norm_integral_le_of_norm_le_const (μ := sg) (f := fun y => p.eval (inner ℝ x y.1) - G (inner ℝ x y.1)) (ae_of_all _ fun y => (hp _ (in_mem hx (by simp))).le)
  --> d : ‖∫ (x_1 : ↑Sp), Polynomial.eval (inner ℝ x ↑x_1) p - G (inner ℝ x ↑x_1) ∂sg‖ ≤ e / 4 * sg.real Set.univ
  rw [a.e] at c; rw [b.e] at d
  --> c : ‖2 * ∑ i ∈ range (p.natDegree + 1), p.coeff i * hm i - ∫ (x : ℝ), G x ∂iv (-1) 1‖ ≤ e / 4 * (iv (-1) 1).real Set.univ
  --> d : ‖∑ x ∈ range (p.natDegree + 1), p.coeff x * hm x - av fun y => G (inner ℝ x y)‖ ≤ e / 4 * sg.real Set.univ
  norm_num [abs_le, Real.dist_eq] at c d ⊢
  --> c : ∫ (x : ℝ), G x ∂iv (-1) 1 ≤ … + e / 4 * 2 ∧ 2 * ∑ i ∈ range (p.natDegree + 1), p.coeff i * hm i ≤ e / 4 * 2 + ∫ (x : ℝ), G x ∂iv (-1) 1
  --> d : (av fun y => G (inner ℝ x y)) ≤ … + e / 4 ∧ ∑ x ∈ range (p.natDegree + 1), p.coeff x * hm x ≤ e / 4 + av fun y => G (inner ℝ x y)
  --> ⊢ (2 * av fun y => G (inner ℝ x y)) ≤ ∫ (t : ℝ), G t ∂iv (-1) 1 + e ∧ ∫ (t : ℝ), G t ∂iv (-1) 1 ≤ e + 2 * av fun y => G (inner ℝ x y)
  constructor <;> linarith
def LP (i j : Fin 3) : PP →ₗ[ℝ] PP := (X i : PP) • (pderiv j).toLinearMap - (X j : PP) • (pderiv i).toLinearMap
lemma LP_ap (i j p) : LP i j p = X i * pderiv j p - X j * pderiv i p := rfl
lemma Lo_ev (i j p y) : Lo i j (ev p) y = ev (LP i j p) y := by simp [Lo, LP_ap, dd_ev]
lemma hom0 {p : PP} (h : p.IsHomogeneous 0) : ∃ c, p = C c := ⟨_, totalDegree_eq_zero_iff_eq_C.1 (Nat.le_zero.1 h.totalDegree_le)⟩
lemma LP_hom {p : PP} {n} (h : p.IsHomogeneous n) (i j) : (LP i j p).IsHomogeneous n := by
  cases n with
  --> h : IsHomogeneous p 0  ⊢ IsHomogeneous ((LP i j) p) 0
  | zero => obtain ⟨c, rfl⟩ := hom0 h; /-> c : ℝ;  h : (C c).IsHomogeneous 0  ⊢ IsHomogeneous ((LP i j) (C c)) 0 -/ simp [LP_ap, isHomogeneous_zero]
  --> h : IsHomogeneous p (n + 1)  ⊢ IsHomogeneous ((LP i j) p) (n + 1)
  | succ n => rw [add_comm]; /-> ⊢ IsHomogeneous ((LP i j) p) (1 + n) -/ exact ((isHomogeneous_X _ _).mul h.pderiv).sub ((isHomogeneous_X _ _).mul h.pderiv)
lemma funk {x : Space} (hx : ‖x‖ = 1) (n : ℕ) : ∀ (G : ℝ → ℝ) (p : PP), Continuous G → p.IsHomogeneous n →
    (∀ k ≤ n, ∫ t, t^k * G t ∂iv (-1) 1 = 0) → HI sg (fun y => G (inner ℝ x y.1) * ev p y) 0 := by
  induction n with
  | zero =>
    --> ⊢ ∀ (G : ℝ → ℝ) (p : PP), Continuous G → IsHomogeneous p 0 → (∀ k ≤ 0, …) → …
    intro G p c h o
    --> G : ℝ → ℝ;  p : PP;  c : Continuous G;  h : IsHomogeneous p 0
    --> o : ∀ k ≤ 0, ∫ (t : ℝ), t ^ k * G t ∂iv (-1) 1 = 0
    obtain ⟨a, rfl⟩ := hom0 h
    --> a : ℝ;  h : (C a).IsHomogeneous 0  ⊢ HI sg (fun y => G (inner ℝ x ↑y) * ev (C a) ↑y) 0
    have := o 0 le_rfl; simp [arch hx c] at this
    --> this : (av fun y => G (inner ℝ x y)) = 0
    exact ((av_hi fun y => G (inner ℝ x y)).cm a).cg (by simp [mul_comm]) (by simp [this])
  | succ n ih =>
    --> ih : ∀ (G : ℝ → ℝ) (p : PP), Continuous G → IsHomogeneous p n → (∀ k ≤ n, ∫ (t : ℝ), t ^ k * G t ∂iv (-1) 1 = 0) → HI sg (fun y => G (inner ℝ x ↑y) * ev p ↑y) 0
    --> ⊢ ∀ (G : ℝ → ℝ) (p : PP), Continuous G → IsHomogeneous p (n + 1) → (∀ k ≤ n + 1, …) → …
    intro G p c h o
    --> G : ℝ → ℝ;  p : PP;  c : Continuous G;  h : IsHomogeneous p (n + 1)
    --> o : ∀ k ≤ n + 1, ∫ (t : ℝ), t ^ k * G t ∂iv (-1) 1 = 0
    let H := fun t => ∫ s in (-1)..t, G s
    have d t : HasDerivAt H (G t) t := (c.integral_hasStrictDerivAt _ _).hasDerivAt
    have c1 : ContDiff ℝ 1 H := contDiff_one_iff_deriv.2 ⟨fun t => (d t).differentiableAt, by rwa [funext fun t => (d t).deriv]⟩
    have c0 := c1.continuous
    --> c0 : Continuous H
    have h1 : H 1 = 0 := by simpa [H, intervalIntegral.integral_of_le] using o 0 (by omega)
    have h0 : H (-1) = 0 := by simp [H]
    clear_value H
    have oH (k) (hk : k ≤ n) : ∫ t, t^k * H t ∂iv (-1) 1 = 0 := by
      refine ((((iv_ftc (fun t => (hasDerivAt_pow (k+1) t).mul (d t)) (by fun_prop) (show (-1:ℝ) ≤ 1 by norm_num)).sub (iv_hi _ _ fun t => t^(k+1) * G t)).cm (1/(k+1))).eq fun t => ?_).trans ?_
      --> t : ℝ
      --> ⊢ t ^ k * H t = 1 / (↑k + 1) * (↑(k + 1) * t ^ (k + 1 - 1) * H t + t ^ (k + 1) * G t - t ^ (k + 1) * G t)
      · simp; /-> ⊢ t ^ k * H t = (↑k + 1)⁻¹ * ((↑k + 1) * t ^ k * H t) -/ field_simp
      --> ⊢ 1 / (↑k + 1) * (((fun x => x ^ (k + 1)) * H) 1 - ((fun x => x ^ (k + 1)) * H) (-1) - ∫ (x : ℝ), x ^ (k + 1) * G x ∂iv (-1) 1) = 0
      · simp [h1, h0, o (k+1) (by omega)]
    have key (q : PP) (hq : q.IsHomogeneous n) (i) : HI sg (fun y => G (inner ℝ x y.1) * (y.1 i * ev q y)) 0 := by
      refine ((HI.su fun j => ((av_Lo2 (F := fun y => H (inner ℝ x y)) (c1.comp (in_cd x)) (ev_cd q) i j).sub (ih H _ c0 (LP_hom hq i j) oH)).cm (x j)).add
        ((ih (fun t => t * G t) q (by fun_prop) hq fun k hk => by simpa [pow_succ, mul_assoc] using o (k+1) (by omega)).cm (x i))).cg (fun y => ?_) (by simp)
      --> y : ↑Sp
      --> ⊢ … = ∑ i_1, x.ofLp i_1 * (Lo i i_1 (fun y => H (inner ℝ x y)) ↑y * ev q ↑y + H (inner ℝ x ↑y) * Lo i i_1 (ev q) ↑y - H (inner ℝ x ↑y) * ev ((LP i i_1) q) ↑y) + x.ofLp i * (inner ℝ x ↑y * G (inner ℝ x ↑y) * ev q ↑y)
      simp only [Lo_ev]
      --> ⊢ … = ∑ x_1, x.ofLp x_1 * (Lo i x_1 (fun y => H (inner ℝ x y)) ↑y * ev q ↑y + H (inner ℝ x ↑y) * ev ((LP i x_1) q) ↑y - H (inner ℝ x ↑y) * ev ((LP i x_1) q) ↑y) + …
      simp only [Lo, dd_comp (F := fun y => inner ℝ x y) (d _) ((in_cd x).differentiable_one _), dd_in, Fin.sum_univ_three]
      linear_combination (-G (inner ℝ x y.1) * y.1 i * ev q y) * u2 hx - (G (inner ℝ x y.1) * x i * ev q y) * in3 x y
    refine ((HI.su fun i => key _ (h.pderiv (i := i)) i).cm (1/(n+1))).cg (fun y => ?_) (by simp)
    --> y : ↑Sp
    --> ⊢ G (inner ℝ x ↑y) * ev p ↑y = 1 / (↑n + 1) * ∑ i, G (inner ℝ x ↑y) * ((↑y).ofLp i * ev ((pderiv i) p) ↑y)
    rw [← mul_sum, euler h]; push_cast; /-> ⊢ G (inner ℝ x ↑y) * ev p ↑y = 1 / (↑n + 1) * (G (inner ℝ x ↑y) * ((↑n + 1) * ev p ↑y)) -/ field_simp
end
end PartB
section PartC
open MeasureTheory Finset
noncomputable section
abbrev IR := iv 0 2.95
def po (n : ℕ) (c : ℕ → ℝ) (r : ℝ) : ℝ := ∑ d ∈ range n, c d * r^d
@[fun_prop] lemma po_cd (n c) {m} : ContDiff ℝ m (po n c) := by unfold po; /-> ⊢ ContDiff ℝ m fun r => ∑ d ∈ range n, c d * r ^ d -/ fun_prop
@[fun_prop] lemma po_cont (n c) : Continuous (po n c) := by unfold po; fun_prop
lemma iv_cg {a b : ℝ} {f g : ℝ → ℝ} (h : ∀ r, a < r → r ≤ b → f r = g r) : ∫ r, f r ∂iv a b = ∫ r, g r ∂iv a b := setIntegral_congr_fun measurableSet_Ioc fun r k => h r k.1 k.2
lemma iv_ae {a b : ℝ} {P : ℝ → Prop} (h : ∀ r, a < r → r ≤ b → P r) : ∀ᵐ r ∂iv a b, P r := ae_restrict_of_forall_mem measurableSet_Ioc fun r k => h r k.1 k.2
lemma ioi_cut {f : ℝ → ℝ} (h : ∀ r, 2.95 < r → f r = 0) : ∫ r in Set.Ioi 0, f r = ∫ r, f r ∂IR :=
  setIntegral_eq_of_subset_of_forall_diff_eq_zero measurableSet_Ioi Set.Ioc_subset_Ioi_self fun r k => h r (not_le.1 fun l => k.2 ⟨k.1, l⟩)
def bl (x : Space) : ℝ := if ‖x‖ ≤ 2.95 then 1 else 0
lemma bl_nice : Nice bl := nice_ball _
lemma bl_out {r : ℝ} (h : 2.95 < r) {y : Space} (k : ‖y‖ = 1) : bl (r • y) = 0 := if_neg (by rw [nsm (by linarith) k]; /-> ⊢ ¬r ≤ 2.95 -/ linarith)
lemma bl_in {r : ℝ} (h : 0 < r) (l : r ≤ 2.95) {y : Space} (k : ‖y‖ = 1) : bl (r • y) = 1 := if_pos (by rwa [nsm h k])
lemma polarB {f : Space → ℝ} (h : Integrable f) (z : ∀ x, bl x = 0 → f x = 0) {H : ℝ → ℝ}
    (k : ∀ r : ℝ, 0 < r → r ≤ 2.95 → r^2 * av (fun y => f (r • y)) = H r) : HI volume f (kap * ∫ r, H r ∂IR) :=
  ⟨h, by rw [polar h, ioi_cut fun r hr => by rw [av_cg fun y hy => z _ (bl_out hr hy)]; simp, iv_cg k]⟩
def ob (g : ℝ → ℝ) (p : PP) (x : Space) : ℝ := ev p (‖x‖⁻¹ • x) * (g ‖x‖ * bl x)
lemma ob_nice {g} (h : Continuous g) (p) : Nice (ob g p) := by
  obtain ⟨D, d⟩ := (isCompact_closedBall (0:Space) 1).exists_bound_of_continuousOn (ev_cont p).continuousOn
  --> D : ℝ;  d : ∀ x ∈ Metric.closedBall 0 1, ‖ev p x‖ ≤ D
  exact (bl_nice.mulc (by fun_prop)).mulb (by fun_prop) D fun x _ => d _ (by simp [norm_smul, inv_mul_le_one])
lemma ob_in {g p} {r : ℝ} (h : 0 < r) (l : r ≤ 2.95) {y : Space} (k : ‖y‖ = 1) : ob g p (r • y) = g r * ev p y := by
  simp [ob, bl_in h l k, nsm h k, h.ne', mul_comm]
lemma ob_out {g p x} (h : bl x = 0) : ob g p x = 0 := by simp [ob, h]
def nb (g : ℝ → ℝ) (p : PP) (x : Space) : ℝ := (√kap)⁻¹ * ob g p x
lemma nb_nice {g} (h : Continuous g) (p) : Nice (nb g p) := (ob_nice h p).cm _
lemma kk : (√kap)⁻¹ * (√kap)⁻¹ = kap⁻¹ := by rw [← mul_inv, Real.mul_self_sqrt kap_pos.le]
lemma nb_mul (g h p q x) : nb g p x * nb h q x = kap⁻¹ * ob (fun r => g r * h r) (p*q) x := by
  simp only [nb, ob, bl, ← kk, ev_mul]; /-> ⊢ (√kap)⁻¹ * (ev p (‖x‖⁻¹ • x) * (g ‖x‖ * if ‖x‖ ≤ 2.95 then 1 else 0)) * ((√kap)⁻¹ * (ev q (‖x‖⁻¹ • x) * (h ‖x‖ * if ‖x‖ ≤ 2.95 then 1 else 0))) = (√kap)⁻¹ * (√kap)⁻¹ * (ev p (‖x‖⁻¹ • x) * ev q (‖x‖⁻¹ • x) * (g ‖x‖ * h ‖x‖ * if ‖x‖ ≤ 2.95 then 1 else 0)) -/ split <;> ring
lemma nb_int {g h} (p q) (w : ℝ → ℝ) (k : Integrable fun x => w ‖x‖ * (nb g p x * nb h q x)) :
    HI volume (fun x => w ‖x‖ * (nb g p x * nb h q x)) (AV (p*q) * ∫ r, r^2 * w r * (g r * h r) ∂IR) := by
  refine (polarB k (fun x hx => by simp [nb, ob_out hx]) (H := fun r => (kap⁻¹ * AV (p*q)) * (r^2 * w r * (g r * h r))) fun r a b => ?_).cg (fun _ => rfl) ?_
  --> r : ℝ;  a : 0 < r;  b : r ≤ 2.95
  --> ⊢ (r ^ 2 * av fun y => w ‖r • y‖ * (nb g p (r • y) * nb h q (r • y))) = kap⁻¹ * AV (p * q) * (r ^ 2 * w r * (g r * h r))
  · rw [((AV_hi (p*q)).cm (kap⁻¹ * w r * (g r * h r))).av fun y => by rw [nb_mul, ob_in a b (by simp), nsm a (by simp)]; ring]; /-> ⊢ r ^ 2 * (kap⁻¹ * w r * (g r * h r) * AV (p * q)) = kap⁻¹ * AV (p * q) * (r ^ 2 * w r * (g r * h r)) -/ ring
  --> ⊢ AV (p * q) * … = kap * ∫ (r : ℝ), kap⁻¹ * AV (p * q) * (r ^ 2 * w r * (g r * h r)) ∂IR
  · rw [integral_const_mul]; /-> ⊢ … = kap * (kap⁻¹ * AV (p * q) * ∫ (a : ℝ), a ^ 2 * w a * (g a * h a) ∂IR) -/ field_simp [kap_pos.ne']
lemma tri_hi {Ψ : ℝ → ℝ → ℝ} (c : Continuous fun p : ℝ × ℝ => Ψ p.1 p.2) :
    HI (IR.prod IR) (fun p => if p.2 ≤ p.1 then Ψ p.1 (p.2/p.1) else 0) (∫ r, ∫ s, r * Ψ r s ∂iv 0 1 ∂IR) := by
  have i : Integrable (fun p : ℝ × ℝ => if p.2 ≤ p.1 then Ψ p.1 (p.2/p.1) else 0) (IR.prod IR) := by
    obtain ⟨D, d⟩ := (isCompact_Icc (a := ((0,0):ℝ×ℝ)) (b := (2.95,1))).exists_bound_of_continuousOn c.continuousOn
    --> D : ℝ;  d : ∀ x ∈ Set.Icc (0, 0) (2.95, 1), ‖Ψ x.1 x.2‖ ≤ D
    refine Integrable.of_bound (Measurable.ite (measurableSet_le measurable_snd measurable_fst) (c.measurable.comp (f := fun p : ℝ × ℝ => (p.1, p.2/p.1)) (by fun_prop)) measurable_const).aestronglyMeasurable |D| ?_
    --> ⊢ ∀ᵐ (x : ℝ × ℝ) ∂IR.prod IR, ‖if x.2 ≤ x.1 then Ψ x.1 (x.2 / x.1) else 0‖ ≤ |D|
    rw [Measure.prod_restrict]
    --> ⊢ ∀ᵐ (x : ℝ × ℝ) ∂(volume.prod volume).restrict (Set.Ioc 0 2.95 ×ˢ Set.Ioc 0 2.95), …
    refine ae_restrict_of_forall_mem (measurableSet_Ioc.prod measurableSet_Ioc) fun p h => ?_
    --> p : ℝ × ℝ;  h : p ∈ Set.Ioc 0 2.95 ×ˢ Set.Ioc 0 2.95
    --> ⊢ ‖if p.2 ≤ p.1 then Ψ p.1 (p.2 / p.1) else 0‖ ≤ |D|
    split_ifs with l
    --> l : p.2 ≤ p.1  ⊢ ‖Ψ p.1 (p.2 / p.1)‖ ≤ |D|
    · exact (d (p.1, p.2/p.1) ⟨⟨h.1.1.le, (div_pos h.2.1 h.1.1).le⟩, h.1.2, (div_le_one h.1.1).2 l⟩).trans (le_abs_self _)
    --> l : ¬p.2 ≤ p.1  ⊢ ‖0‖ ≤ |D|
    · simp
  refine ⟨i, ?_⟩
  --> ⊢ ∫ (x : ℝ × ℝ), if x.2 ≤ x.1 then Ψ x.1 (x.2 / x.1) else 0 ∂IR.prod IR = ∫ (r : ℝ), ∫ (s : ℝ), r * Ψ r s ∂iv 0 1 ∂IR
  rw [integral_prod _ i]
  --> ⊢ ∫ (x : ℝ), ∫ (y : ℝ), if (x, y).2 ≤ (x, y).1 then Ψ (x, y).1 ((x, y).2 / (x, y).1) else 0 ∂IR ∂IR = …
  refine iv_cg fun r a b => ?_
  --> r : ℝ;  a : 0 < r;  b : r ≤ 2.95
  --> ⊢ ∫ (y : ℝ), if (r, y).2 ≤ (r, y).1 then Ψ (r, y).1 ((r, y).2 / (r, y).1) else 0 ∂IR = ∫ (s : ℝ), r * Ψ r s ∂iv 0 1
  have := integral_indicator (μ := IR) (f := fun s => Ψ r (s/r)) (measurableSet_Iic (a := r))
  --> this : ∫ (x : ℝ), (Set.Iic r).indicator (fun s => Ψ r (s / r)) x ∂IR = ∫ (x : ℝ) in Set.Iic r, Ψ r (x / r) ∂IR
  simp only [Set.indicator_apply, Set.mem_Iic] at this
  --> this : ∫ (x : ℝ), if x ≤ r then Ψ r (x / r) else 0 ∂IR = ∫ (s : ℝ) in Set.Iic r, Ψ r (s / r) ∂IR
  rw [this, Measure.restrict_restrict measurableSet_Iic, Set.Iic_inter_Ioc_of_le b, ← intervalIntegral.integral_of_le a.le, intervalIntegral.integral_comp_div _ a.ne']
  --> ⊢ r • ∫ (x : ℝ) in 0 / r..r / r, Ψ r x = ∫ (s : ℝ), r * Ψ r s ∂iv 0 1
  simp [a.ne', intervalIntegral.integral_of_le, integral_const_mul]
lemma shuf : MeasurePreserving (fun p : (Rp × Rp) × (Sp × Sp) => ((p.1.1, p.2.1), (p.1.2, p.2.2))) ((rm.prod rm).prod (ts.prod ts)) ((rm.prod ts).prod (rm.prod ts)) :=
  (measurePreserving_prodAssoc rm ts (rm.prod ts)).symm.comp (((MeasurePreserving.id rm).prod ((measurePreserving_prodAssoc ts rm ts).comp
    ((Measure.measurePreserving_swap.prod (.id ts)).comp (measurePreserving_prodAssoc rm ts ts).symm))).comp (measurePreserving_prodAssoc rm rm (ts.prod ts)))
def om (Φ Q : ℝ → ℝ) (r s : ℝ) : ℝ := ∫ u, Φ (r*(1+s*u)) * Q (s/2*(1-u^2) + -u) ∂iv (-1) 1
lemma om_cont {Φ Q} (h : Continuous Φ) (k : Continuous Q) : Continuous fun p : ℝ × ℝ => om Φ Q p.1 p.2 := by
  simp only [om, ← integral_Icc_eq_integral_Ioc]
  --> ⊢ Continuous fun p => ∫ (u : ℝ) in Set.Icc (-1) 1, Φ (p.1 * (1 + p.2 * u)) * Q (p.2 / 2 * (1 - u ^ 2) + -u) ∂volume
  exact continuous_parametric_integral_of_continuous (by fun_prop) isCompact_Icc
def AK (Q : ℝ → ℝ) (p q : PP) : ℝ := av fun x => ev p x * av fun y => Q (inner ℝ x y) * ev q y
lemma po_hi {μ : Measure ℝ} (n c) {g : ℝ → ℝ} {m : ℕ → ℝ} (h : ∀ d, HI μ (fun r => r^d * g r) (m d)) : HI μ (fun r => po n c r * g r) (∑ d ∈ range n, c d * m d) :=
  (HI.sum _ fun d _ => (h d).cm (c d)).cg (fun r => by simp only [po, sum_mul, mul_assoc]) rfl
def Leg (P : ℕ → ℕ → ℝ) : Prop := ∀ m < 15, ∀ j < 15, ∑ k ∈ range 15, (2*k+1) * P k j * ∑ i ∈ range 15, P k i * hm (i+m) = if j = m then 1 else 0
lemma ang_int {P} (hP : Leg P) {K Φ : ℝ → ℝ} (c : Continuous Φ) (hK : ∀ z, 0 < z → K z = Φ z / z) {r t : ℝ} (h : 0 < t) (l : t < r) (p : PP) {q : PP} {n} (hq : q.IsHomogeneous n) (hn : n < 15) :
    ∫ z : Sp × Sp, K √(r^2+t^2-2*r*t*inner ℝ z.1.1 z.2.1) * (ev p z.1 * ev q z.2) ∂ts.prod ts =
      ∑ k ∈ range 15, kap^2 * ((2*k+1)/2 * om Φ (po 15 (P k)) r (t/r) / r) * AK (po 15 (P k)) p q := by
  have r0 := h.trans l
  --> r0 : 0 < r
  let G := fun u : ℝ => Φ √(r^2+t^2-2*r*t*min u 1) / √(r^2+t^2-2*r*t*min u 1)
  have ps (u : ℝ) : 0 < √(r^2+t^2-2*r*t*min u 1) := Real.sqrt_pos.2 (by nlinarith [min_le_right u 1, mul_pos r0 h, sq_pos_of_pos (sub_pos.2 l)])
  have cG : Continuous G := Continuous.div (by fun_prop) (by fun_prop) fun u => (ps u).ne'
  have e (z : Sp × Sp) : K √(r^2+t^2-2*r*t*inner ℝ z.1.1 z.2.1) = G (inner ℝ z.1.1 z.2.1) := by
    refine Eq.trans ?_ (hK _ (ps _)); /-> ⊢ … = K √(r ^ 2 + t ^ 2 - 2 * r * t * min (inner ℝ ↑z.1 ↑z.2) 1) -/ rw [min_eq_left (in_mem (by simp) (by simp)).2]
  have o (Q : ℝ → ℝ) (cQ : Continuous Q) : om Φ Q r (t/r) / r = ∫ u, Q u * G u ∂iv (-1) 1 := by
    have := intervalIntegral.integral_comp_mul_deriv (a := -1) (b := 1) (f := fun u => t/r/2*(1-u^2) + -u) (f' := fun u => -(1+t/r*u)) (g := fun u => Q u * G u)
      (fun u _ => ((((hasDerivAt_pow 2 u).const_sub 1).const_mul _).add (hasDerivAt_neg u)).congr_deriv (by simp; ring)) (by fun_prop) (by fun_prop)
    --> this : ∫ (x : ℝ) in -1..1, ((fun u => Q u * G u) ∘ fun u => t / r / 2 * (1 - u ^ 2) + -u) x * -(1 + t / r * x) = ∫ (x : ℝ) in t / r / 2 * (1 - (-1) ^ 2) + - -1..t / r / 2 * (1 - 1 ^ 2) + -1, Q x * G x
    simp only [one_pow, neg_one_sq, sub_self, mul_zero, zero_add, neg_neg, mul_neg, neg_mul, intervalIntegral.integral_neg, intervalIntegral.integral_symm (-1:ℝ) 1, neg_inj, integral_neg, intervalIntegral.integral_of_le (show (-1:ℝ) ≤ 1 by norm_num)] at this
    --> this : ∫ (a : ℝ) in Set.Ioc (-1) 1, … a * (1 + t / r * a) ∂volume = ∫ (u : ℝ) in Set.Ioc (-1) 1, Q u * G u ∂volume
    rw [← this, om, ← integral_div]
    --> ⊢ ∫ (a : ℝ), Φ (r * (1 + t / r * a)) * Q (t / r / 2 * (1 - a ^ 2) + -a) / r ∂iv (-1) 1 = ∫ (a : ℝ) in Set.Ioc (-1) 1, ((fun u => Q u * G u) ∘ fun u => t / r / 2 * (1 - u ^ 2) + -u) a * (1 + t / r * a) ∂volume
    refine iv_cg fun u a b => ?_
    --> u : ℝ;  a : -1 < u;  b : u ≤ 1
    --> ⊢ Φ (r * (1 + t / r * u)) * Q (t / r / 2 * (1 - u ^ 2) + -u) / r = … u * (1 + t / r * u)
    have s0 := div_pos h r0; have s1 := (div_lt_one r0).2 l
    --> s0 : 0 < t / r;  s1 : t / r < 1
    have z : 0 < 1+t/r*u := by nlinarith
    simp only [Function.comp, G]
    --> ⊢ … = Q (t / r / 2 * (1 - u ^ 2) + -u) * (Φ √(r ^ 2 + t ^ 2 - 2 * r * t * min (t / r / 2 * (1 - u ^ 2) + -u) 1) / √(r ^ 2 + t ^ 2 - 2 * r * t * min (t / r / 2 * (1 - u ^ 2) + -u) 1)) * (1 + t / r * u)
    rw [min_eq_left (by nlinarith [mul_nonneg (by linarith : 0 ≤ 1+u) (by nlinarith : 0 ≤ 2-t/r*(1-u))]), show r^2+t^2-2*r*t*(t/r/2*(1-u^2) + -u) = (r*(1+t/r*u))^2 by field_simp; ring, Real.sqrt_sq (by positivity)]
    --> ⊢ … = Q (t / r / 2 * (1 - u ^ 2) + -u) * (Φ (r * (1 + t / r * u)) / (r * (1 + t / r * u))) * (1 + t / r * u)
    generalize 1+t/r*u = w at *; /-> w : ℝ;  z : 0 < w  ⊢ Φ (r * w) * Q (t / r / 2 * (1 - u ^ 2) + -u) / r = Q (t / r / 2 * (1 - u ^ 2) + -u) * (Φ (r * w) / (r * w)) * w -/ field_simp
  clear_value G
  let a := fun k : ℕ => (2*k+1)/2 * ∫ u, po 15 (P k) u * G u ∂iv (-1) 1
  have f (x : Sp) : av (fun y => G (inner ℝ x.1 y) * ev q y) = ∑ k ∈ range 15, a k * av fun y => po 15 (P k) (inner ℝ x.1 y) * ev q y := by
    refine (((funk (x := x) (by simp) n (fun u => G u - ∑ k ∈ range 15, a k * po 15 (P k) u) q (by fun_prop) hq fun m l => ?_).add
      (HI.sum (range 15) fun k _ => (av_hi fun y => po 15 (P k) (inner ℝ x.1 y) * ev q y).cm (a k))).av fun y => by simp [sub_mul, sum_mul, mul_assoc]).trans (zero_add _)
    --> m : ℕ;  l : m ≤ n  ⊢ ∫ (t : ℝ), t ^ m * (G t - ∑ k ∈ range 15, a k * po 15 (P k) t) ∂iv (-1) 1 = 0
    rw [((iv_hi _ _ fun u => u^m * G u).sub (HI.sum (range 15) fun k _ => (po_hi 15 (P k) (g := (·^m)) fun d => (hm_hi (d+m)).cg (fun _ => by ring) rfl).cm (a k))).eq fun u => by rw [mul_sub, mul_sum]; congr 1; sr, sub_eq_zero]
    --> ⊢ ∫ (x : ℝ), x ^ m * G x ∂iv (-1) 1 = ∑ i ∈ range 15, a i * ∑ d ∈ range 15, P i d * (2 * hm (d + m))
    trans ∑ j ∈ range 15, (if j = m then 1 else 0) * ∫ u, u^j * G u ∂iv (-1) 1
    --> ⊢ ∫ (x : ℝ), x ^ m * G x ∂iv (-1) 1 = ∑ j ∈ range 15, (if j = m then 1 else 0) * ∫ (u : ℝ), u ^ j * G u ∂iv (-1) 1
    · simp [show m < 15 by omega]
    --> ⊢ ∑ j ∈ range 15, (if j = m then 1 else 0) * ∫ (u : ℝ), u ^ j * G u ∂iv (-1) 1 = …
    rw [← sum_congr rfl fun j hj => congrArg (· * _) (hP m (by omega) j (mem_range.1 hj))]
    --> ⊢ ∑ j ∈ range 15, (∑ k ∈ range 15, (2 * ↑k + 1) * P k j * ∑ i ∈ range 15, P k i * hm (i + m)) * ∫ (u : ℝ), u ^ j * G u ∂iv (-1) 1 = …
    simp only [a, fun k => (po_hi 15 (P k) fun d => iv_hi (-1) 1 fun u => u^d * G u).e]
    --> ⊢ … = ∑ x ∈ range 15, ((2 * ↑x + 1) / 2 * ∑ d ∈ range 15, P x d * ∫ (x : ℝ), x ^ d * G x ∂iv (-1) 1) * ∑ d ∈ range 15, P x d * (2 * hm (d + m))
    ms; rw [← c3]; /-> ⊢ ∑ a ∈ range 15, ∑ b ∈ range 15, ∑ c ∈ range 15, (2 * ↑a + 1) * P a c * (P a b * hm (b + m)) * ∫ (u : ℝ), u ^ c * G u ∂iv (-1) 1 = ∑ x ∈ range 15, ∑ x_1 ∈ range 15, ∑ i ∈ range 15, (2 * ↑x + 1) / 2 * (P x i * ∫ (x : ℝ), x ^ i * G x ∂iv (-1) 1) * (P x x_1 * (2 * hm (x_1 + m))) -/ sr
  simp only [e]
  --> ⊢ ∫ (z : ↑Sp × ↑Sp), G (inner ℝ ↑z.1 ↑z.2) * (ev p ↑z.1 * ev q ↑z.2) ∂ts.prod ts = …
  rw [integral_prod _ (Continuous.integrable_of_hasCompactSupport (by fun_prop) (.of_compactSpace _))]
  --> ⊢ ∫ (x : ↑Sp), ∫ (y : ↑Sp), G (inner ℝ ↑(x, y).1 ↑(x, y).2) * (ev p ↑(x, y).1 * ev q ↑(x, y).2) ∂ts ∂ts = …
  have (x : Sp) : ∫ y : Sp, G (inner ℝ x.1 y.1) * (ev p x * ev q y) ∂ts = ev p x * (kap * av fun y => G (inner ℝ x.1 y) * ev q y) := by
    rw [← ts_int, ← integral_const_mul]; /-> ⊢ … = ∫ (a : ↑Sp), ev p ↑x * (G (inner ℝ ↑x ↑a) * ev q ↑a) ∂ts -/ simp only [mul_left_comm]
  simp only [this]
  --> ⊢ ∫ (x : ↑Sp), ev p ↑x * (kap * av fun y => G (inner ℝ (↑x) y) * ev q y) ∂ts = …
  rw [ts_int fun x => ev p x * (kap * av fun y => G (inner ℝ x y) * ev q y), (HI.sum (range 15) fun k _ => (av_hi fun x => ev p x * av fun y => po 15 (P k) (inner ℝ x y) * ev q y).cm (kap * a k)).av fun x => by rw [f]; ms; /-> x : ↑Sp  ⊢ ∑ i ∈ range 15, ev p ↑x * (kap * (a i * av fun y => po 15 (P i) (inner ℝ (↑x) y) * ev q y)) = ∑ i ∈ range 15, kap * a i * (ev p ↑x * av fun y => po 15 (P i) (inner ℝ (↑x) y) * ev q y) -/ sr]
  --> ⊢ (kap * ∑ i ∈ range 15, kap * a i * av fun x => ev p x * av fun y => po 15 (P i) (inner ℝ x y) * ev q y) = …
  simp only [a, ← o _ (po_cont _ _), AK]; ms; /-> ⊢ ∑ i ∈ range 15, kap * (kap * ((2 * ↑i + 1) / 2 * (om Φ (po 15 (P i)) r (t / r) / r)) * …) = ∑ k ∈ range 15, … * av fun x => ev p x * av fun y => po 15 (P k) (inner ℝ x y) * ev q y -/ sr
def TT (Φ Q g h : ℝ → ℝ) : ℝ := ∫ r, ∫ s, r * (r^3 * s^2 * g r * h (r*s) * om Φ Q r s) ∂iv 0 1 ∂IR
lemma two_int {P} (hP : Leg P) {K Φ g h : ℝ → ℝ} (c : Continuous Φ) (cg : Continuous g) (ch : Continuous h) (hK : ∀ z, 0 < z → K z = Φ z / z) (p : PP) {q : PP} {n} (hq : q.IsHomogeneous n) (hn : n < 15)
    (i : Integrable (fun z : Space × Space => K ‖z.1-z.2‖ * (kap⁻¹ * ob g p z.1 * (kap⁻¹ * ob h q z.2))) (volume.prod volume)) :
    ∫ z : Space × Space, K ‖z.1-z.2‖ * (kap⁻¹ * ob g p z.1 * (kap⁻¹ * ob h q z.2)) ∂volume.prod volume =
      ∑ k ∈ range 15, AK (po 15 (P k)) p q * ((2*k+1)/2 * (TT Φ (po 15 (P k)) g h + TT Φ (po 15 (P k)) h g)) := by
  have a := i.hi.mp ((polar_mp.prod polar_mp).comp shuf)
  have t k (g h : ℝ → ℝ) (cg : Continuous g) (ch : Continuous h) := tri_hi (Ψ := fun r s => r^3 * s^2 * g r * h (r*s) * om Φ (po 15 (P k)) r s) (Continuous.mul (by fun_prop) (om_cont c (po_cont _ _)))
  --> t : ∀ (k : ℕ) (g h : ℝ → ℝ), Continuous g → Continuous h → HI (IR.prod IR) (fun p => if p.2 ≤ p.1 then p.1 ^ 3 * (p.2 / p.1) ^ 2 * g p.1 * h (p.1 * (p.2 / p.1)) * om Φ (po 15 (P k)) p.1 (p.2 / p.1) else 0) (∫ (r : ℝ), ∫ (s : ℝ), r * (r ^ 3 * s ^ 2 * g r * h (r * s) * om Φ (po 15 (P k)) r s) ∂iv 0 1 ∂IR)
  have b := HI.sum (range 15) fun k _ => (((t k g h cg ch).add ((t k h g ch cg).mp Measure.measurePreserving_swap)).cm ((2*k+1)/2)).cm (AK (po 15 (P k)) p q)
  refine Eq.trans ?_ b.e
  --> ⊢ … = ∫ (x : ℝ × ℝ), ∑ i ∈ range 15, AK (po 15 (P i)) p q * ((2 * ↑i + 1) / 2 * ((if x.2 ≤ x.1 then x.1 ^ 3 * (x.2 / x.1) ^ 2 * g x.1 * h (x.1 * (x.2 / x.1)) * om Φ (po 15 (P i)) x.1 (x.2 / x.1) else 0) + if x.swap.2 ≤ x.swap.1 then x.swap.1 ^ 3 * (x.swap.2 / x.swap.1) ^ 2 * h x.swap.1 * g (x.swap.1 * (x.swap.2 / x.swap.1)) * om Φ (po 15 (P i)) x.swap.1 (x.swap.2 / x.swap.1) else 0)) ∂IR.prod IR
  rw [← a.e, integral_prod _ a.i, integral_prod _ a.i.integral_prod_left, integral_prod _ b.i]
  let F := fun r t : ℝ => ∫ z : Sp × Sp, K ‖r • z.1.1-t • z.2.1‖ * (kap⁻¹ * ob g p (r • z.1.1) * (kap⁻¹ * ob h q (t • z.2.1))) ∂ts.prod ts
  change ∫ r : Rp, ∫ t : Rp, F r t ∂rm ∂rm = _
  clear a b t
  rw [rm_int fun r => ∫ t : Rp, F r t ∂rm, ioi_cut fun r hr => by simp [F, fun y : Sp => ob_out (g := g) (p := p) (bl_out hr (norm_eq_of_mem_sphere y))]]
  refine iv_cg fun r r0 r1 => ?_
  --> r : ℝ;  r0 : 0 < r;  r1 : r ≤ 2.95  ⊢ (long)
  rw [rm_int (F r), ioi_cut fun r hr => by simp [F, fun y : Sp => ob_out (g := h) (p := q) (bl_out hr (norm_eq_of_mem_sphere y))], ← integral_const_mul]
  refine integral_congr_ae ?_
  filter_upwards [ae_restrict_mem measurableSet_Ioc, Measure.ae_ne IR r] with t ⟨t0, t1⟩ ne
  --> t : ℝ;  t0 : 0 < t;  t1 : t ≤ 2.95;  ne : t ≠ r  ⊢ (long)
  have e : F r t = g r * h t / kap^2 * ∫ z : Sp × Sp, K √(r^2+t^2-2*r*t*inner ℝ z.1.1 z.2.1) * (ev p z.1 * ev q z.2) ∂ts.prod ts := by
    rw [← integral_const_mul]; refine integral_congr_ae (ae_of_all _ fun z => ?_); dsimp only
    --> z : ↑Sp × ↑Sp
    --> ⊢ K ‖r • ↑z.1 - t • ↑z.2‖ * (kap⁻¹ * ob g p (r • ↑z.1) * (kap⁻¹ * ob h q (t • ↑z.2))) = g r * h t / kap ^ 2 * (… * (ev p ↑z.1 * ev q ↑z.2))
    rw [ob_in r0 r1 (by simp), ob_in t0 t1 (by simp), ← Real.sqrt_sq (norm_nonneg (_ - _)), norm_sub_sq_real, nsm r0 (by simp), nsm t0 (by simp), real_inner_smul_left, real_inner_smul_right]; /-> ⊢ K √(r ^ 2 - 2 * (r * (t * inner ℝ ↑z.1 ↑z.2)) + t ^ 2) * (kap⁻¹ * (g r * ev p ↑z.1) * (kap⁻¹ * (h t * ev q ↑z.2))) = … -/ ring_nf
  have := kap_pos
  --> this : 0 < kap  ⊢ (long)
  rw [e]
  rcases ne.lt_or_gt with l | l
  --> l : t < r  ⊢ (long)
  · rw [ang_int hP c hK t0 l p hq hn]; ms; sc k
    --> k : ℕ;  a✝ : k ∈ range 15  ⊢ (long)
    simp [l.le, l.not_ge]; /-> ⊢ r ^ 2 * (t ^ 2 * (g r * h t / kap ^ 2 * (kap ^ 2 * ((2 * ↑k + 1) / 2 * om Φ (po 15 (P k)) r (t / r) / r) * AK (po 15 (P k)) p q))) = AK (po 15 (P k)) p q * ((2 * ↑k + 1) / 2 * (r ^ 3 * (t / r) ^ 2 * g r * h (r * (t / r)) * om Φ (po 15 (P k)) r (t / r))) -/ field_simp
  --> l : r < t  ⊢ (long)
  · rw [add_comm (r^2), mul_right_comm 2 r t, ang_int hP c hK r0 l p hq hn]; ms; sc k
    --> k : ℕ;  a✝ : k ∈ range 15  ⊢ (long)
    simp [l.le, l.not_ge]; /-> ⊢ r ^ 2 * (t ^ 2 * (g r * h t / kap ^ 2 * (kap ^ 2 * ((2 * ↑k + 1) / 2 * om Φ (po 15 (P k)) t (r / t) / t) * AK (po 15 (P k)) p q))) = AK (po 15 (P k)) p q * ((2 * ↑k + 1) / 2 * (t ^ 3 * (r / t) ^ 2 * h t * g (t * (r / t)) * om Φ (po 15 (P k)) t (r / t))) -/ field_simp
def rI (n : ℕ) : ℝ := 2.95^(n+1)/(n+1)
lemma rI_hi (n) : HI IR (·^n) (rI n) := by simpa [rI] using iv_pow (show (0:ℝ) ≤ 2.95 by norm_num) n
def uI (i c : ℕ) : ℝ := ∑ e ∈ range (i+1), (-1)^e * (i.choose e) * (2 * hm (2*e+c))
lemma uI_hi (i c) : HI (iv (-1) 1) (fun u => (1-u^2)^i * u^c) (uI i c) :=
  (HI.sum _ fun e _ => (hm_hi _).cm _).cg (fun u => by rw [sub_eq_neg_add, add_pow, sum_mul]; sc e; rw [neg_pow]; ring) rfl
def sI (b n j : ℕ) : ℝ := ∑ i ∈ range (j+1), ∑ e ∈ range (n+1), (j.choose i) * (n.choose e) * (-1)^(j-i) / 2^i * uI i (j-i+e) / ((b+2+i+e+1 : ℕ) : ℝ)
def tI (nu : ℕ) (u Q : ℕ → ℝ) (a b : ℕ) : ℝ := ∑ n ∈ range nu, ∑ j ∈ range 15, u n * Q j * rI (a+b+n+4) * sI b n j
lemma TT_po (nu u Q m g h) : TT (po nu u) (po 15 Q) (po m g) (po m h) = ∑ a ∈ range m, ∑ b ∈ range m, g a * h b * tI nu u Q a b := by
  have o (r s : ℝ) : om (po nu u) (po 15 Q) r s = _ := (HI.sum (range nu) fun n _ => HI.sum (range 15) fun j _ => HI.sum (range (j+1)) fun i _ => HI.sum (range (n+1)) fun e _ =>
    (uI_hi i (j-i+e)).cm (u n * Q j * r^n * (j.choose i) * (n.choose e) * (-1)^(j-i) / 2^i * s^(i+e))).eq fun v => by
      --> r s v : ℝ
      --> ⊢ po nu u (r * (1 + s * v)) * po 15 Q (s / 2 * (1 - v ^ 2) + -v) = ∑ i ∈ range nu, ∑ i_1 ∈ range 15, ∑ i_2 ∈ range (i_1 + 1), ∑ i_3 ∈ range (i + 1), u i * Q i_1 * r ^ i * ↑(i_1.choose i_2) * ↑(i.choose i_3) * (-1) ^ (i_1 - i_2) / 2 ^ i_2 * s ^ (i_2 + i_3) * ((1 - v ^ 2) ^ i_2 * v ^ (i_1 - i_2 + i_3))
      rw [po, po, sum_mul_sum]; sc n j; rw [mul_pow, add_comm 1, add_pow, add_pow]; ms; sc i e; rw [neg_pow v, mul_pow (s/2), div_pow]; /-> n : ℕ;  a✝³ : n ∈ range nu;  j : ℕ;  a✝² : j ∈ range 15;  i : ℕ;  a✝¹ : i ∈ range (j + 1);  e : ℕ;  a✝ : e ∈ range (n + 1)  ⊢ u n * (r ^ n * ((s * v) ^ e * 1 ^ (n - e) * ↑(n.choose e))) * (Q j * (s ^ i / 2 ^ i * (1 - v ^ 2) ^ i * ((-1) ^ (j - i) * v ^ (j - i)) * ↑(j.choose i))) = u n * Q j * r ^ n * ↑(j.choose i) * ↑(n.choose e) * (-1) ^ (j - i) / 2 ^ i * s ^ (i + e) * ((1 - v ^ 2) ^ i * v ^ (j - i + e)) -/ ring
  --> o : ∀ (r s : ℝ), om (po nu u) (po 15 Q) r s = ∑ i ∈ range nu, ∑ i_1 ∈ range 15, ∑ i_2 ∈ range (i_1 + 1), ∑ i_3 ∈ range (i + 1), u i * Q i_1 * r ^ i * ↑(i_1.choose i_2) * ↑(i.choose i_3) * (-1) ^ (i_1 - i_2) / 2 ^ i_2 * s ^ (i_2 + i_3) * uI i_2 (i_1 - i_2 + i_3)
  have s (r : ℝ) (b) : HI (iv 0 1) (fun s => s^(b+2) * om (po nu u) (po 15 Q) r s) (∑ n ∈ range nu, ∑ j ∈ range 15, u n * Q j * r^n * sI b n j) :=
    (HI.sum (range nu) fun n _ => HI.sum (range 15) fun j _ => HI.sum (range (j+1)) fun i _ => HI.sum (range (n+1)) fun e _ =>
    (iv_pow zero_le_one (b+2+i+e)).cm (u n * Q j * r^n * (j.choose i) * (n.choose e) * (-1)^(j-i) / 2^i * uI i (j-i+e))).cg (fun s => by rw [o]; ms; sr) (by unfold sI; ms; simp only [zero_pow (Nat.succ_ne_zero _)]; push_cast; /-> r : ℝ;  b : ℕ  ⊢ (long) -/ sr)
  refine ((HI.sum (range m) fun a _ => HI.sum (range m) fun b _ => HI.sum (range nu) fun n _ => HI.sum (range 15) fun j _ => (rI_hi (a+b+n+4)).cm (g a * h b * u n * Q j * sI b n j)).eq fun r => ?_).trans (by unfold tI; ms; /-> ⊢ ∑ i ∈ range m, ∑ i_1 ∈ range m, ∑ i_2 ∈ range nu, ∑ i_3 ∈ range 15, g i * h i_1 * u i_2 * Q i_3 * sI i_1 i_2 i_3 * rI (i + i_1 + i_2 + 4) = ∑ x ∈ range m, ∑ x_1 ∈ range m, ∑ x_2 ∈ range nu, ∑ i ∈ range 15, g x * h x_1 * (u x_2 * Q i * rI (x + x_1 + x_2 + 4) * sI x_1 x_2 i) -/ sr)
  --> r : ℝ
  --> ⊢ ∫ (s : ℝ), r * (r ^ 3 * s ^ 2 * po m g r * po m h (r * s) * om (po nu u) (po 15 Q) r s) ∂iv 0 1 = ∑ i ∈ range m, ∑ i_1 ∈ range m, ∑ i_2 ∈ range nu, ∑ i_3 ∈ range 15, g i * h i_1 * u i_2 * Q i_3 * sI i_1 i_2 i_3 * r ^ (i + i_1 + i_2 + 4)
  rw [(HI.sum (range m) fun a _ => HI.sum (range m) fun b _ => (s r b).cm (g a * h b * r^(a+b+4))).eq fun s => by rw [po, po]; ms; rw [sum_comm]; /-> s : ℝ  ⊢ ∑ y ∈ range m, ∑ x ∈ range m, r * (r ^ 3 * s ^ 2 * (g y * r ^ y) * (h x * (r * s) ^ x) * om (po nu u) (po 15 Q) r s) = ∑ i ∈ range m, ∑ i_1 ∈ range m, g i * h i_1 * r ^ (i + i_1 + 4) * (s ^ (i_1 + 2) * om (po nu u) (po 15 Q) r s) -/ sr]
  --> ⊢ ∑ i ∈ range m, ∑ i_1 ∈ range m, g i * h i_1 * r ^ (i + i_1 + 4) * ∑ n ∈ range nu, ∑ j ∈ range 15, u n * Q j * r ^ n * sI i_1 n j = …
  ms; /-> ⊢ ∑ x ∈ range m, ∑ x_1 ∈ range m, ∑ x_2 ∈ range nu, ∑ i ∈ range 15, g x * h x_1 * r ^ (x + x_1 + 4) * (u x_2 * Q i * r ^ x_2 * sI x_1 x_2 i) = … -/ sr
lemma AK_po (Q p q) : AK (po 15 Q) p q = ∑ j ∈ range 15, Q j * ∑ i ∈ range (j+1), ∑ e ∈ range (i+1), ((j.choose i) * (i.choose e) * AV (p * mo e (i-e) (j-i))) * AV (q * mo e (i-e) (j-i)) := by
  refine ((HI.sum (range 15) fun j _ => HI.sum (range (j+1)) fun i _ => HI.sum (range (i+1)) fun e _ => (AV_hi (p * mo e (i-e) (j-i))).cm (Q j * (j.choose i) * (i.choose e) * AV (q * mo e (i-e) (j-i)))).av fun x => ?_).trans (by ms; /-> ⊢ ∑ i ∈ range 15, ∑ i_1 ∈ range (i + 1), ∑ i_2 ∈ range (i_1 + 1), Q i * ↑(i.choose i_1) * ↑(i_1.choose i_2) * AV (q * mo i_2 (i_1 - i_2) (i - i_1)) * AV (p * mo i_2 (i_1 - i_2) (i - i_1)) = ∑ x ∈ range 15, ∑ x_1 ∈ range (x + 1), ∑ i ∈ range (x_1 + 1), Q x * (↑(x.choose x_1) * ↑(x_1.choose i) * AV (p * mo i (x_1 - i) (x - x_1)) * AV (q * mo i (x_1 - i) (x - x_1))) -/ sr)
  --> x : ↑Sp
  --> ⊢ (ev p ↑x * av fun y => po 15 Q (inner ℝ (↑x) y) * ev q y) = ∑ i ∈ range 15, ∑ i_1 ∈ range (i + 1), ∑ i_2 ∈ range (i_1 + 1), Q i * ↑(i.choose i_1) * ↑(i_1.choose i_2) * AV (q * mo i_2 (i_1 - i_2) (i - i_1)) * ev (p * mo i_2 (i_1 - i_2) (i - i_1)) ↑x
  rw [(HI.sum (range 15) fun j _ => HI.sum (range (j+1)) fun i _ => HI.sum (range (i+1)) fun e _ => (AV_hi (q * mo e (i-e) (j-i))).cm (Q j * (j.choose i) * (i.choose e) * ev (mo e (i-e) (j-i)) x)).av fun y => by
    --> y : ↑Sp
    --> ⊢ po 15 Q (inner ℝ ↑x ↑y) * ev q ↑y = ∑ i ∈ range 15, ∑ i_1 ∈ range (i + 1), ∑ i_2 ∈ range (i_1 + 1), … * ev (mo i_2 (i_1 - i_2) (i - i_1)) ↑x * ev (q * mo i_2 (i_1 - i_2) (i - i_1)) ↑y
    simp only [po, in3, add_pow, mo, ev_mul, ev_pow, ev_X]; ms; sr]
  --> ⊢ ev p ↑x * ∑ i ∈ range 15, ∑ i_1 ∈ range (i + 1), ∑ i_2 ∈ range (i_1 + 1), … * ev (mo i_2 (i_1 - i_2) (i - i_1)) ↑x * … = ∑ i ∈ range 15, ∑ i_1 ∈ range (i + 1), ∑ i_2 ∈ range (i_1 + 1), Q i * ↑(i.choose i_1) * ↑(i_1.choose i_2) * AV (q * mo i_2 (i_1 - i_2) (i - i_1)) * …
  simp only [ev_mul]; ms; /-> ⊢ ∑ x_1 ∈ range 15, ∑ x_2 ∈ range (x_1 + 1), ∑ i ∈ range (x_2 + 1), ev p ↑x * (Q x_1 * ↑(x_1.choose x_2) * ↑(x_2.choose i) * ev (mo i (x_2 - i) (x_1 - x_2)) ↑x * AV (q * mo i (x_2 - i) (x_1 - x_2))) = ∑ x_1 ∈ range 15, ∑ x_2 ∈ range (x_1 + 1), ∑ x_3 ∈ range (x_2 + 1), Q x_1 * ↑(x_1.choose x_2) * ↑(x_2.choose x_3) * AV (q * mo x_3 (x_2 - x_3) (x_1 - x_2)) * (ev p ↑x * ev (mo x_3 (x_2 - x_3) (x_1 - x_2)) ↑x) -/ sr
end
end PartC
section PartD
open MeasureTheory Finset
noncomputable section
section
variable {P : Type} [AddCommGroup P] [Module ℝ P] (B : P →ₗ[ℝ] P →ₗ[ℝ] ℝ) (sy : ∀ p q, B p q = B q p) (ps : ∀ p, 0 ≤ B p p)
include sy
lemma proj_ex (V : Submodule ℝ P) (fg : V.FG) (l : P →ₗ[ℝ] ℝ) (z : ∀ p, B p p = 0 → l p = 0) (zz : ∀ p q, B p p = 0 → B q p = 0) : ∃ p ∈ V, ∀ v ∈ V, B p v = l v := by
  classical
  obtain ⟨s, rfl⟩ := fg
  --> s : Finset P  ⊢ ∃ p ∈ Submodule.span ℝ ↑s, ∀ v ∈ Submodule.span ℝ ↑s, (B p) v = l v
  induction s using Finset.induction_on generalizing l with
  --> ⊢ ∃ p ∈ Submodule.span ℝ ↑∅, ∀ v ∈ Submodule.span ℝ ↑∅, (B p) v = l v
  | empty => simp
  | insert a s _ ih =>
    --> a : P;  a✝ : a ∉ s
    --> ih : ∀ (l : P →ₗ[ℝ] ℝ), (∀ (p : P), (B p) p = 0 → l p = 0) → ∃ p ∈ Submodule.span ℝ ↑s, ∀ v ∈ Submodule.span ℝ ↑s, (B p) v = l v
    --> ⊢ ∃ p ∈ Submodule.span ℝ ↑(insert a s), ∀ v ∈ Submodule.span ℝ ↑(insert a s), (B p) v = l v
    obtain ⟨p, p1, p2⟩ := ih l z
    --> p : P;  p1 : p ∈ Submodule.span ℝ ↑s;  p2 : ∀ v ∈ Submodule.span ℝ ↑s, (B p) v = l v
    obtain ⟨q, q1, q2⟩ := ih (B a) (zz · a)
    --> q : P;  q1 : q ∈ Submodule.span ℝ ↑s;  q2 : ∀ v ∈ Submodule.span ℝ ↑s, (B q) v = (B a) v
    have m := Submodule.span_mono (R := ℝ) (Set.subset_insert a (s : Set P))
    --> m : Submodule.span ℝ ↑s ≤ Submodule.span ℝ (insert a ↑s)
    rw [coe_insert]
    --> ⊢ ∃ p ∈ Submodule.span ℝ (insert a ↑s), ∀ v ∈ Submodule.span ℝ (insert a ↑s), (B p) v = l v
    refine ⟨p + (l (a-q) / B (a-q) (a-q)) • (a-q), add_mem (m p1) (Submodule.smul_mem _ _ (sub_mem (Submodule.subset_span (by simp)) (m q1))), fun v hv => ?_⟩
    --> v : P;  hv : v ∈ Submodule.span ℝ (insert a ↑s)
    --> ⊢ (B (p + (l (a - q) / (B (a - q)) (a - q)) • (a - q))) v = l v
    obtain ⟨c, w, hw, rfl⟩ := Submodule.mem_span_insert.1 hv
    --> c : ℝ;  w : P;  hw : w ∈ Submodule.span ℝ ↑s;  hv : c • a + w ∈ Submodule.span ℝ (insert a ↑s)
    --> ⊢ (B (p + (l (a - q) / (B (a - q)) (a - q)) • (a - q))) (c • a + w) = l (c • a + w)
    have e := div_mul_cancel_of_imp (z (a-q))
    --> e : l (a - q) / (B (a - q)) (a - q) * (B (a - q)) (a - q) = l (a - q)
    generalize l (a-q) / B (a-q) (a-q) = t at *
    --> t : ℝ;  e : t * (B (a - q)) (a - q) = l (a - q)  ⊢ (B (p + t • (a - q))) (c • a + w) = l (c • a + w)
    simp [p2 w hw, q2 w hw, q2 q q1, sy p a, ← q2 p p1, sy q p, p2 q q1] at e ⊢
    --> e : t * ((B a) a - (B q) a) = l a - l q
    --> ⊢ c * l q + l w + t * (c * (B a) a - c * (B q) a) = c * l a + l w
    linear_combination c * e
omit sy in
lemma lin0 {a N : ℝ} (h : ∀ t : ℝ, 2 * (t * a) ≤ N) : a = 0 := by
  by_contra k; have := h ((N/2+1)/a); rw [div_mul_cancel₀ _ k] at this; /-> k : ¬a = 0;  this : 2 * (N / 2 + 1) ≤ N  ⊢ False -/ linarith
include ps in
lemma poinc (V : ℕ → Submodule ℝ P) (fg : ∀ n, (V n).FG) (mn : Monotone V) (L : P →ₗ[ℝ] P) (la : ℕ → ℝ) (l : P →ₗ[ℝ] ℝ) (N Dr : ℝ) (m : ℕ)
    (v0 : V 0 = ⊥) (tr : ∀ n, ∀ p ∈ V (n+1), L p - la n • p ∈ V n) (lm : ∀ n, m ≤ n → la m ≤ la n) (l0 : 0 < la m)
    (ls : ∀ p q, B p (L q) = B q (L p)) (lp : ∀ p, 0 ≤ B p (L p)) (be : ∀ p, 2 * l p - B p p ≤ N) (dr : ∀ p, 2 * l (L p) - B p (L p) ≤ Dr)
    (al : ∀ p, ∃ n, p ∈ V n) (de : ∀ e > 0, ∃ p, N - (2 * l p - B p p) ≤ e) : ∃ q ∈ V m, (∀ v ∈ V m, B q v = l v) ∧ la m * (N - B q q) ≤ Dr := by
  choose p p1 p2 using fun n => proj_ex B sy (V n) (fg n) l (fun p h => lin0 (N := N) fun t => by simpa [h] using be (t • p))
    (fun p q h => lin0 (N := B q q) fun t => by have := ps (q - t • p); simp [h, sy p q] at this; /-> n : ℕ;  p q : P;  h : (B p) p = 0;  t : ℝ;  this : t * (B q) p ≤ (B q) q - t * (B q) p  ⊢ 2 * (t * (B q) p) ≤ (B q) q -/ linarith)
  --> p : ℕ → P;  p1 : ∀ (n : ℕ), p n ∈ V n;  p2 : ∀ (n : ℕ), ∀ v ∈ V n, (B (p n)) v = l v
  have iv (n v) (h : v ∈ V n) : L v ∈ V n := by
    cases n with
    --> h : v ∈ V 0  ⊢ L v ∈ V 0
    | zero => simp [v0] at h; /-> h : v = 0 -/ simp [h]
    --> h : v ∈ V (n + 1)  ⊢ L v ∈ V (n + 1)
    | succ n => simpa using add_mem (mn n.le_succ (tr n v h)) (Submodule.smul_mem _ (la n) h)
  have k (n) (h : m ≤ n) : la m * (B (p n) (p n) - B (p m) (p m)) ≤ B (p n) (L (p n)) := by
    induction n, h using Nat.le_induction with
    --> ⊢ la m * ((B (p m)) (p m) - (B (p m)) (p m)) ≤ (B (p m)) (L (p m))
    | base => simpa using lp _
    | succ n h ih =>
      --> ih : la m * ((B (p n)) (p n) - (B (p m)) (p m)) ≤ (B (p n)) (L (p n))
      --> ⊢ la m * ((B (p (n + 1))) (p (n + 1)) - (B (p m)) (p m)) ≤ (B (p (n + 1))) (L (p (n + 1)))
      obtain ⟨d, hd⟩ : ∃ d, d = p (n+1) - p n := ⟨_, rfl⟩
      have o (v) (h : v ∈ V n) : B d v = 0 := by simp [hd, p2 n v h, p2 (n+1) v (mn n.le_succ h)]
      have a := o _ (tr n d (hd ▸ sub_mem (p1 _) (mn n.le_succ (p1 _))))
      --> a : (B d) (L d - la n • d) = 0
      rw [show p (n+1) = p n + d by simp [hd]]
      --> ⊢ la m * ((B (p n + d)) (p n + d) - (B (p m)) (p m)) ≤ (B (p n + d)) (L (p n + d))
      simp [ls (p n) d, sy (p n) d, o _ (p1 n), o _ (iv _ _ (p1 n))] at a ⊢
      --> a : (B d) (L d) - la n * (B d) d = 0
      --> ⊢ la m * ((B (p n)) (p n) + (B d) d - (B (p m)) (p m)) ≤ (B (p n)) (L (p n)) + (B d) (L d)
      nlinarith [lm n h, ps d]
  refine ⟨p m, p1 m, p2 m, le_of_forall_pos_le_add fun e he => ?_⟩
  --> e : ℝ;  he : 0 < e  ⊢ la m * (N - (B (p m)) (p m)) ≤ Dr + e
  obtain ⟨v, hv⟩ := de (e / la m) (by positivity)
  --> v : P;  hv : N - (2 * l v - (B v) v) ≤ e / la m
  obtain ⟨n, hn⟩ := al v
  --> n : ℕ;  hn : v ∈ V n
  have a := k (n+m) (by omega); have b := dr (p (n+m)); have c := ps (p (n+m) - v)
  --> a : la m * ((B (p (n + m))) (p (n + m)) - (B (p m)) (p m)) ≤ (B (p (n + m))) (L (p (n + m)))
  --> b : 2 * l (L (p (n + m))) - (B (p (n + m))) (L (p (n + m))) ≤ Dr
  --> c : 0 ≤ (B (p (n + m) - v)) (p (n + m) - v)
  rw [← p2 _ _ (iv _ _ (p1 _))] at b
  --> b : 2 * (B (p (n + m))) (L (p (n + m))) - (B (p (n + m))) (L (p (n + m))) ≤ Dr
  simp only [map_sub, LinearMap.sub_apply, sy v (p _), p2 (n+m) v (mn (by omega) hn)] at c
  --> c : 0 ≤ (B (p (n + m))) (p (n + m)) - l v - (l v - (B v) v)
  rw [le_div_iff₀ l0] at hv; /-> hv : (N - (2 * l v - (B v) v)) * la m ≤ e -/ nlinarith
end
section
open MvPolynomial
def Eu (F : Space → ℝ) (y : Space) : ℝ := ∑ i, y i * dd i F y
def tg (F G : Space → ℝ) (y : Space) : ℝ := ∑ i, dd i F y * dd i G y - Eu F y * Eu G y
lemma tg_sy (F G y) : tg F G y = tg G F y := by simp only [tg, mul_comm]
def lap : PP →ₗ[ℝ] PP := ∑ i, (pderiv i).toLinearMap ∘ₗ (pderiv i).toLinearMap
def EP : PP →ₗ[ℝ] PP := ∑ i, (X i : PP) • (pderiv i).toLinearMap
def LB : PP →ₗ[ℝ] PP := EP ∘ₗ EP + EP - lap
lemma LB_hom {p : PP} {n} (h : p.IsHomogeneous n) : LB p = ((n:ℝ)*(n+1)) • p - lap p := by
  have : EP p = (n:ℝ) • p := by rw [Nat.cast_smul_eq_nsmul, ← h.sum_X_mul_pderiv]; /-> ⊢ EP p = ∑ i, X i * (pderiv i) p -/ simp [EP]
  simp [LB, this]; /-> ⊢ ↑n • ↑n • p + ↑n • p = (↑n * (↑n + 1)) • p -/ module
lemma lap_mo (a b c) : lap (mo a b c) = ((a*(a-1):ℕ):ℝ) • mo (a-2) b c + ((b*(b-1):ℕ):ℝ) • mo a (b-2) c + ((c*(c-1):ℕ):ℝ) • mo a b (c-2) := by
  simp [lap, Fin.sum_univ_three, mo_d0, mo_d1, mo_d2, smul_smul, Nat.sub_sub]
def AL (F : Space → ℝ) (h : Continuous F) : PP →ₗ[ℝ] ℝ where
  toFun p := av fun y => ev p y * F y
  map_add' p q := ((av_hi fun y => ev p y * F y).add (av_hi fun y => ev q y * F y)).av (by simp [add_mul])
  map_smul' c p := ((av_hi fun y => ev p y * F y).cm c).av (by simp [mul_assoc])
lemma AL_hi {F : Space → ℝ} (h : Continuous F) (p) : HI sg (fun y => ev p y * F y) (AL F h p) := av_hi fun y => ev p y * F y
lemma AL_ev (p q h) : AL (ev p) h q = AV (p*q) := (AV_hi (p*q)).av (g := fun y => ev q y * ev p y) (by simp [mul_comm])
lemma tg_hi {F} (h : ContDiff ℝ 1 F) (p) : HI sg (fun y => tg F (ev p) y) (AL F h.continuous (LB p)) := by
  refine ((AL_hi h.continuous (LB p)).sub (HI.su fun i => av_div (h.mul (ev_cd (pderiv i p))) i)).cg (fun y => ?_) (by simp)
  --> y : ↑Sp
  --> ⊢ tg F (ev p) ↑y = ev (LB p) ↑y * F ↑y - ∑ i, ((↑y).ofLp i * (2 * (F ↑y * ev ((pderiv i) p) ↑y) + ∑ j, (↑y).ofLp j * dd j (fun x => F x * ev ((pderiv i) p) x) ↑y) - dd i (fun x => F x * ev ((pderiv i) p) x) ↑y)
  simp only [tg, Eu, dd_mul (h.differentiable_one _) (ev_df _ _), dd_ev]
  --> ⊢ ∑ x, dd x F ↑y * ev ((pderiv x) p) ↑y - (∑ x, (↑y).ofLp x * dd x F ↑y) * ∑ x, (↑y).ofLp x * ev ((pderiv x) p) ↑y = ev (LB p) ↑y * F ↑y - ∑ x, ((↑y).ofLp x * (2 * (F ↑y * ev ((pderiv x) p) ↑y) + ∑ x_1, (↑y).ofLp x_1 * (dd x_1 F ↑y * ev ((pderiv x) p) ↑y + F ↑y * ev ((pderiv x_1) ((pderiv x) p)) ↑y)) - (dd x F ↑y * ev ((pderiv x) p) ↑y + F ↑y * ev ((pderiv x) ((pderiv x) p)) ↑y))
  simp [LB, EP, lap, Fin.sum_univ_three]; ring
lemma tg_hi2 {F} (h : ContDiff ℝ 1 F) : HI sg (fun y => tg F F y) (av (tg F F)) := av_hi _ (by unfold tg Eu; /-> ⊢ Continuous fun y => ∑ i, dd i F y * dd i F y - (∑ i, y.ofLp i * dd i F y) * ∑ i, y.ofLp i * dd i F y -/ fun_prop)
lemma tg_pp (p q) : HI sg (fun y => tg (ev p) (ev q) y) (AV (p * LB q)) := by simpa only [AL_ev] using tg_hi (ev_cd p) q
lemma tg_nn (F) (y : Sp) : 0 ≤ tg F F y := by
  have := sum_mul_sq_le_sq_mul_sq univ (fun i => y.1 i) (fun i => dd i F y)
  --> this : (∑ i, (↑y).ofLp i * dd i F ↑y) ^ 2 ≤ (∑ i, (↑y).ofLp i ^ 2) * ∑ i, dd i F ↑y ^ 2
  rw [Fin.sum_univ_three (fun i => y.1 i^2), u2 (by simp)] at this
  --> this : (∑ i, (↑y).ofLp i * dd i F ↑y) ^ 2 ≤ 1 * ∑ i, dd i F ↑y ^ 2
  simpa [tg, Eu, pow_two] using this
lemma tg_sub {F} (h : ContDiff ℝ 1 F) (p) : HI sg (fun y => tg (fun y => F y - ev p y) (fun y => F y - ev p y) y) (av (tg F F) - (2 * AL F h.continuous (LB p) - AV (p * LB p))) :=
  ((tg_hi2 h).sub (((tg_hi h p).cm 2).sub (tg_pp p p))).cg (fun y => by
    --> ⊢ tg (fun y => F y - ev p y) (fun y => F y - ev p y) ↑y = tg F F ↑y - (2 * tg F (ev p) ↑y - tg (ev p) (ev p) ↑y)
    simp [tg, Eu, dd, fderiv_fun_sub (h.differentiable_one _) (ev_df p _), Fin.sum_univ_three]; ring) rfl
lemma sq_sub {F : Space → ℝ} (h : Continuous F) (p) : HI sg (fun y => (F y - ev p y)^2) (av (F ·^2) - (2 * AL F h p - AV (p * p))) :=
  ((av_hi (F ·^2)).sub (((AL_hi h p).cm 2).sub (AV_hi (p*p)))).cg (fun y => by simp; ring) rfl
lemma HI.lec {X : Type} [MeasurableSpace X] {μ : Measure X} [IsFiniteMeasure μ] {f a} (h : HI μ f a) (e : ℝ) (k : ∀ᵐ x ∂μ, f x ≤ e) : a ≤ μ.real Set.univ * e := by
  simpa using h.le (integrable_const e).hi k
lemma sph_poinc {F} (h : ContDiff ℝ 1 F) (o : ∀ a b c, a+b+c < 3 → AL F h.continuous (mo a b c) = 0) : 12 * av (F ·^2) ≤ av (tg F F) := by
  let V (n : ℕ) : Submodule ℝ PP := .span ℝ ((fun t : ℕ × ℕ × ℕ => mo t.1 t.2.1 t.2.2) '' {t | t.1+t.2.1+t.2.2 < n})
  have me {a b c n} (h : a+b+c < n) : mo a b c ∈ V n := Submodule.subset_span ⟨(a,b,c), h, rfl⟩
  have mn : Monotone V := fun a b l => Submodule.span_mono (Set.image_mono fun t h => lt_of_lt_of_le h l)
  have ind (n) (W : Submodule ℝ PP) (h : ∀ a b c, a+b+c < n → mo a b c ∈ W) : V n ≤ W := Submodule.span_le.2 (by rintro _ ⟨t, k, rfl⟩; /-> n : ℕ;  W : Submodule ℝ PP;  h : ∀ (a b c : ℕ), a + b + c < n → mo a b c ∈ W;  t : ℕ × ℕ × ℕ;  k : t ∈ {t | t.1 + t.2.1 + t.2.2 < n}  ⊢ (fun t => mo t.1 t.2.1 t.2.2) t ∈ ↑W -/ exact h _ _ _ k)
  obtain ⟨q, q1, q2, q3⟩ := poinc ((LinearMap.mul ℝ PP).compr₂ AV) (by simp [mul_comm]) (fun p => (AV_hi (p*p)).nn (by simp [mul_self_nonneg])) V
    (fun n => Submodule.fg_span (((Set.finite_Iic (n,n,n)).subset fun t h => by simp [Prod.le_def] at h ⊢; omega).image _)) mn LB (fun n => n*(n+1)) (AL F h.continuous) (av (F ·^2)) (av (tg F F)) 3
    (by simp [V]) (fun n p hp => by
      --> n : ℕ;  p : PP;  hp : p ∈ V (n + 1)  ⊢ LB p - (↑n * (↑n + 1)) • p ∈ V n
      refine ind (n+1) ((V n).comap (LB - ((n:ℝ)*(n+1)) • LinearMap.id)) (fun a b c l => ?_) hp
      --> a b c : ℕ;  l : a + b + c < n + 1
      --> ⊢ mo a b c ∈ Submodule.comap (LB - (↑n * (↑n + 1)) • LinearMap.id) (V n)
      have s (t : ℕ) {a b c} (h : 2 ≤ t → a+b+c < n) : ((t*(t-1):ℕ):ℝ) • mo a b c ∈ V n := by
        by_cases e : 2 ≤ t
        --> e : 2 ≤ t
        · exact Submodule.smul_mem _ _ (me (h e))
        --> e : ¬2 ≤ t
        · simp [show t-1 = 0 by omega]
      change LB _ - ((n:ℝ)*(n+1)) • mo a b c ∈ V n
      --> ⊢ LB (mo a b c) - (↑n * (↑n + 1)) • mo a b c ∈ V n
      rw [LB_hom (mo_hom ..), sub_right_comm, ← sub_smul, lap_mo]
      --> ⊢ (↑(a + b + c) * (↑(a + b + c) + 1) - ↑n * (↑n + 1)) • mo a b c - (↑(a * (a - 1)) • mo (a - 2) b c + ↑(b * (b - 1)) • mo a (b - 2) c + ↑(c * (c - 1)) • mo a b (c - 2)) ∈ V n
      refine sub_mem ?_ (add_mem (add_mem (s _ (by omega)) (s _ (by omega))) (s _ (by omega)))
      --> ⊢ (↑(a + b + c) * (↑(a + b + c) + 1) - ↑n * (↑n + 1)) • mo a b c ∈ V n
      by_cases e : a+b+c = n
      --> e : a + b + c = n
      · simp [e]
      --> e : ¬a + b + c = n
      · exact Submodule.smul_mem _ _ (me (by omega)))
    (fun n l => by gcongr) (by norm_num) (fun p q => (tg_pp p q).e.symm.trans ((tg_pp q p).eq fun _ => tg_sy ..)) (fun p => (tg_pp p p).nn (tg_nn _))
    (fun p => sub_nonneg.1 ((sq_sub _ p).nn fun _ => sq_nonneg _)) (fun p => sub_nonneg.1 ((tg_sub h p).nn (tg_nn _)))
    (fun p => by
      --> p : PP  ⊢ ∃ n, p ∈ V n
      induction p using MvPolynomial.induction_on' with
      --> u : Fin 3 →₀ ℕ;  a : ℝ  ⊢ ∃ n, (monomial u) a ∈ V n
      | monomial u a => exact ⟨_, by simpa [monomial_eq, mo, smul_eq_C_mul, Fin.prod_univ_three] using Submodule.smul_mem _ a (me (Nat.lt_succ_self (u 0+u 1+u 2)))⟩
      --> p q : MvPolynomial (Fin 3) ℝ;  a : ∃ n, p ∈ V n;  b : ∃ n, q ∈ V n  ⊢ ∃ n, p + q ∈ V n
      | add p q a b => exact a.elim fun n a => b.elim fun m b => ⟨n+m, add_mem (mn (by omega) a) (mn (by omega) b)⟩)
    (fun e he => by
      --> e : ℝ;  he : e > 0
      --> ⊢ ∃ p, (av fun x => F x ^ 2) - (2 * (AL F ⋯) p - (((LinearMap.mul ℝ PP).compr₂ AV) p) p) ≤ e
      let φ : PP →ₐ[ℝ] C(Sp, ℝ) := aeval fun i => ⟨fun y => y.1 i, by fun_prop⟩
      have k (p y) : φ p y = ev p y := by induction p using MvPolynomial.induction_on <;> simp [φ] at * <;> simp [*]
      obtain ⟨⟨_, p, rfl⟩, hp⟩ := ContinuousMap.exists_mem_subalgebra_near_continuous_of_separatesPoints φ.range (fun x y ne => by
        --> x y : ↑Sp;  ne : x ≠ y  ⊢ ∃ f ∈ (fun f => ⇑f) '' ↑φ.range, f x ≠ f y
        obtain ⟨i, hi⟩ : ∃ i, x.1 i ≠ y.1 i := by contrapose! ne; ext i; /-> ne : ∀ (i : Fin 3), (↑x).ofLp i = (↑y).ofLp i;  i : Fin 3  ⊢ (↑x).ofLp i = (↑y).ofLp i -/ exact ne i
        exact ⟨_, ⟨φ (X i), ⟨_, rfl⟩, rfl⟩, by simpa [k]⟩) (fun y => F y) (h.continuous.comp continuous_subtype_val) √e (by positivity)
      --> p : PP;  hp : ∀ (x : ↑Sp), ‖↑⟨φ.toRingHom p, ⋯⟩ x - F ↑x‖ < √e
      exact ⟨p, ((sq_sub h.continuous p).lec e (ae_of_all _ fun y => (Real.sq_lt.2 (abs_lt.1 (by rw [abs_sub_comm, ← k]; exact hp y))).le)).trans (by simp)⟩)
  --> q : PP;  q1 : q ∈ V 3;  q2 : ∀ v ∈ V 3, (((LinearMap.mul ℝ PP).compr₂ AV) q) v = (AL F ⋯) v
  --> q3 : ↑3 * (↑3 + 1) * ((av fun x => F x ^ 2) - (((LinearMap.mul ℝ PP).compr₂ AV) q) q) ≤ av (tg F F)
  rw [q2 q q1, show AL F h.continuous q = 0 from ind 3 (LinearMap.ker _) o q1] at q3
  --> q3 : ↑3 * (↑3 + 1) * ((av fun x => F x ^ 2) - 0) ≤ av (tg F F)
  norm_num at q3; /-> q3 : (12 * av fun x => F x ^ 2) ≤ av (tg F F) -/ exact q3
structure Harm (Y : ℕ → PP) (l : ℕ → ℕ) : Prop where
  hom : ∀ a < 64, (Y a).IsHomogeneous (l a)
  har : ∀ a < 64, lap (Y a) = 0
  on : ∀ a < 64, ∀ b < 64, AV (Y a * Y b) = if a = b then 1 else 0
  pa : ∀ a b c, a+b+c < 3 → ∑ i ∈ range 64, AV (Y i * mo a b c)^2 = AV (mo a b c * mo a b c)
variable {Y : ℕ → PP} {l : ℕ → ℕ} (H : Harm Y l)
include H
lemma Harm.ip (c : ℕ → ℝ) {b} (h : b ∈ range 64) : AV ((∑ a ∈ range 64, c a • Y a) * Y b) = c b := by
  simp only [sum_mul, map_sum, smul_mul_assoc, map_smul]
  --> ⊢ ∑ x ∈ range 64, c x • AV (Y x * Y b) = c b
  rw [sum_congr rfl fun a ha => by rw [H.on a (mem_range.1 ha) b (mem_range.1 h)]]
  --> ⊢ (∑ a ∈ range 64, c a • if a = b then 1 else 0) = c b
  simp [mem_range.1 h]
lemma Harm.lb {a} (h : a < 64) : LB (Y a) = ((l a:ℝ)*(l a+1)) • Y a := by rw [LB_hom (H.hom a h), H.har a h, sub_zero]
lemma Harm.bes {F : Space → ℝ} (h : Continuous F) : HI sg (fun y => (F y - ev (∑ a ∈ range 64, AL F h (Y a) • Y a) y)^2) (av (F ·^2) - ∑ a ∈ range 64, AL F h (Y a)^2) := by
  refine (sq_sub h _).cg (fun _ => rfl) ?_
  --> ⊢ (av fun x => F x ^ 2) - ∑ a ∈ range 64, (AL F h) (Y a) ^ 2 = (av fun x => F x ^ 2) - (2 * (AL F h) … - AV ((∑ a ∈ range 64, (AL F h) (Y a) • Y a) * ∑ a ∈ range 64, (AL F h) (Y a) • Y a))
  rw [mul_sum, map_sum, map_sum, mul_sum, ← sum_sub_distrib]; congr 1
  --> ⊢ ∑ a ∈ range 64, (AL F h) (Y a) ^ 2 = ∑ x ∈ range 64, (2 * (AL F h) ((AL F h) (Y x) • Y x) - AV (… * (AL F h) (Y x) • Y x))
  refine sum_congr rfl fun a ha => ?_
  --> a : ℕ;  ha : a ∈ range 64
  --> ⊢ (AL F h) (Y a) ^ 2 = 2 * (AL F h) ((AL F h) (Y a) • Y a) - AV (… * (AL F h) (Y a) • Y a)
  simp only [mul_smul_comm, map_smul, H.ip _ ha, smul_eq_mul]; /-> ⊢ (AL F h) (Y a) ^ 2 = 2 * ((AL F h) (Y a) * (AL F h) (Y a)) - (AL F h) (Y a) * (AL F h) (Y a) -/ ring
lemma Harm.low {F} (h : ContDiff ℝ 1 F) {w : ℝ} (hw : -6 ≤ w) : ∑ a ∈ range 64, (w + l a*(l a+1)/2) * AL F h.continuous (Y a)^2 ≤ av (tg F F)/2 + w * av (F ·^2) := by
  have b := H.bes h.continuous
  --> b : HI sg (fun y => (F ↑y - ev (∑ a ∈ range 64, (AL F ⋯) (Y a) • Y a) ↑y) ^ 2) ((av fun x => F x ^ 2) - ∑ a ∈ range 64, (AL F ⋯) (Y a) ^ 2)
  have ip := @H.ip _ _ (fun a => AL F h.continuous (Y a))
  --> ip : ∀ {b : ℕ}, b ∈ range 64 → AV ((∑ a ∈ range 64, (AL F ⋯) (Y a) • Y a) * Y b) = (AL F ⋯) (Y b)
  generalize hp : ∑ a ∈ range 64, AL F h.continuous (Y a) • Y a = p at b ip
  --> p : PP;  hp : ∑ a ∈ range 64, (AL F ⋯) (Y a) • Y a = p
  --> b : HI sg (fun y => (F ↑y - ev p ↑y) ^ 2) ((av fun x => F x ^ 2) - ∑ a ∈ range 64, (AL F ⋯) (Y a) ^ 2)
  --> ip : ∀ {b : ℕ}, b ∈ range 64 → AV (p * Y b) = (AL F ⋯) (Y b)
  have c := (h.sub (ev_cd p)).continuous
  --> c : Continuous fun x => F x - ev p x
  have o (i) (hi : i ∈ range 64) : AL _ c (Y i) = 0 := (((AL_hi h.continuous (Y i)).sub (AV_hi (p * Y i))).av (g := fun y => ev (Y i) y * (F y - ev p y)) fun y => by simp; ring).trans (by simp [ip hi])
  --> o : ∀ i ∈ range 64, (AL (fun x => F x - ev p x) c) (Y i) = 0
  have k := sph_poinc (h.sub (ev_cd p)) fun x y z l => by
    --> H : Harm Y l✝;  x y z : ℕ;  l : x + y + z < 3  ⊢ (AL (fun x => F x - ev p x) ⋯) (mo x y z) = 0
    have e := H.bes (ev_cont (mo x y z))
    --> e : HI sg (fun y_1 => (ev (mo x y z) ↑y_1 - ev (∑ a ∈ range 64, (AL (ev (mo x y z)) ⋯) (Y a) • Y a) ↑y_1) ^ 2) ((av fun x_1 => ev (mo x y z) x_1 ^ 2) - ∑ a ∈ range 64, (AL (ev (mo x y z)) ⋯) (Y a) ^ 2)
    simp only [AL_ev, mul_comm (mo x y z), H.pa _ _ _ l, (AV_hi (mo x y z * mo x y z)).av (g := (ev (mo x y z) ·^2)) (by simp [pow_two]), sub_self] at e
    --> e : HI sg (fun y_1 => (ev (mo x y z) ↑y_1 - ev (∑ x_1 ∈ range 64, AV (Y x_1 * mo x y z) • Y x_1) ↑y_1) ^ 2) 0
    trans AL _ c (∑ a ∈ range 64, AV (Y a * mo x y z) • Y a)
    --> ⊢ … = (AL (fun x => F x - ev p x) c) (∑ a ∈ range 64, AV (Y a * mo x y z) • Y a)
    · exact integral_congr_ae (((integral_eq_zero_iff_of_nonneg (fun _ => sq_nonneg _) e.i).1 e.e).mono fun y hy => congrArg (· * _) (sub_eq_zero.1 (pow_eq_zero_iff two_ne_zero |>.1 hy)))
    --> ⊢ (AL (fun x => F x - ev p x) c) (∑ a ∈ range 64, AV (Y a * mo x y z) • Y a) = 0
    · rw [map_sum]; /-> ⊢ ∑ x_1 ∈ range 64, (AL (fun x => F x - ev p x) c) (AV (Y x_1 * mo x y z) • Y x_1) = 0 -/ exact sum_eq_zero fun i hi => by simp [o i hi]
  --> k : (12 * av fun x => (F x - ev p x) ^ 2) ≤ av (tg (fun x => F x - ev p x) fun x => F x - ev p x)
  rw [av, av, b.e, (tg_sub h p).e] at k
  --> k : 12 * ((av fun x => F x ^ 2) - ∑ a ∈ range 64, (AL F ⋯) (Y a) ^ 2) ≤ av (tg F F) - (2 * (AL F ⋯) (LB p) - AV (p * LB p))
  have e : 2 * AL F h.continuous (LB p) - AV (p * LB p) = 2 * ∑ a ∈ range 64, (l a*(l a+1)/2) * AL F h.continuous (Y a)^2 := by
    rw [← congrArg LB hp]; simp only [map_sum, mul_sum, ← sum_sub_distrib]
    --> ⊢ ∑ x ∈ range 64, (2 * (AL F ⋯) (LB ((AL F ⋯) (Y x) • Y x)) - AV (p * LB ((AL F ⋯) (Y x) • Y x))) = ∑ i ∈ range 64, 2 * (↑(l i) * (↑(l i) + 1) / 2 * (AL F ⋯) (Y i) ^ 2)
    refine sum_congr rfl fun a ha => ?_
    --> a : ℕ;  ha : a ∈ range 64
    --> ⊢ 2 * (AL F ⋯) (LB ((AL F ⋯) (Y a) • Y a)) - AV (p * LB ((AL F ⋯) (Y a) • Y a)) = 2 * (↑(l a) * (↑(l a) + 1) / 2 * (AL F ⋯) (Y a) ^ 2)
    simp only [mul_smul_comm, map_smul, H.lb (mem_range.1 ha), ip ha, smul_eq_mul]; /-> ⊢ 2 * ((AL F ⋯) (Y a) * (↑(l a) * (↑(l a) + 1) * (AL F ⋯) (Y a))) - (AL F ⋯) (Y a) * (↑(l a) * (↑(l a) + 1) * (AL F ⋯) (Y a)) = … -/ ring
  simp only [add_mul, sum_add_distrib, ← mul_sum]
  --> ⊢ w * ∑ i ∈ range 64, (AL F ⋯) (Y i) ^ 2 + ∑ x ∈ range 64, ↑(l x) * (↑(l x) + 1) / 2 * (AL F ⋯) (Y x) ^ 2 ≤ …
  nlinarith [b.nn fun _ => sq_nonneg _]
end
def C1 (g d : ℝ → ℝ) : Prop := (∀ r, HasDerivAt g (d r) r) ∧ Continuous d
lemma C1.c {g d} (h : C1 g d) : Continuous g := continuous_iff_continuousAt.2 fun r => (h.1 r).continuousAt
lemma C1.mul {g d f e} (h : C1 g d) (k : C1 f e) : C1 (fun r => g r * f r) (fun r => d r * f r + g r * e r) := ⟨fun r => (h.1 r).mul (k.1 r), (h.2.mul k.c).add (h.c.mul k.2)⟩
lemma C1.hi {g d} (h : C1 g d) : HI IR d (g 2.95 - g 0) := iv_ftc h.1 h.2 (by norm_num)
lemma av_der {F : Space → ℝ} (h : ContDiff ℝ 1 F) (p : PP) : C1 (fun r => av fun y => ev p y * F (r • y)) (fun r => av fun y => ev p y * ∑ i, y i * dd i F (r • y)) := by
  have c := h.continuous; have c' := dd_cont h
  --> c : Continuous F;  c' : ∀ (i : Fin 3), Continuous (dd i F)
  refine ⟨fun r => ?_, by fun_prop⟩
  --> r : ℝ  ⊢ HasDerivAt … ((fun r => …) r) r
  obtain ⟨D, d⟩ := ((isCompact_closedBall r 1).prod (isCompact_univ (X := Sp))).exists_bound_of_continuousOn (f := fun z => ev p z.2 * ∑ i, z.2.1 i * dd i F (z.1 • z.2.1)) (Continuous.continuousOn (by fun_prop))
  --> D : ℝ
  --> d : ∀ x ∈ Metric.closedBall r 1 ×ˢ Set.univ, ‖ev p ↑x.2 * ∑ i, (↑x.2).ofLp i * dd i F (x.1 • ↑x.2)‖ ≤ D
  refine (hasDerivAt_integral_of_dominated_loc_of_deriv_le (μ := sg) (F := fun (r : ℝ) y => ev p y * F (r • y.1)) (F' := fun r y => ev p y * ∑ i, y.1 i * dd i F (r • y.1)) (bound := fun _ => D)
    (Metric.closedBall_mem_nhds r one_pos) (.of_forall fun r => Continuous.aestronglyMeasurable (by fun_prop)) (av_hi fun y => ev p y * F (r • y)).i (Continuous.aestronglyMeasurable (by fun_prop))
    (ae_of_all _ fun y t ht => d (t,y) ⟨ht, trivial⟩) (integrable_const _) (ae_of_all _ fun y t _ => ?_)).2
  --> y : ↑Sp;  t : ℝ;  x✝ : t ∈ Metric.closedBall r 1
  --> ⊢ HasDerivAt (fun x => ev p ↑y * F (x • ↑y)) (ev p ↑y * ∑ i, (↑y).ofLp i * dd i F (t • ↑y)) t
  refine (((h.differentiable_one _).hasFDerivAt.comp_hasDerivAt t ((hasDerivAt_id' t).smul_const y.1)).congr_deriv ?_).const_mul _
  --> ⊢ (fderiv ℝ F (t • ↑y)) (1 • ↑y) = ∑ i, (↑y).ofLp i * dd i F (t • ↑y)
  have : (1:ℝ) • y.1 = ∑ i, y.1 i • ee i := by ext i; /-> i : Fin 3  ⊢ (1 • ↑y).ofLp i = (∑ i, (↑y).ofLp i • ee i).ofLp i -/ simp [Pi.single_apply]
  rw [this]; /-> ⊢ (fderiv ℝ F (t • ↑y)) (∑ i, (↑y).ofLp i • ee i) = ∑ i, (↑y).ofLp i * dd i F (t • ↑y) -/ simp [dd]
def hden (u : ℝ → ℝ) (F : Space → ℝ) (x : Space) : ℝ := (∑ i, dd i F x^2 / 2 + (u ‖x‖ - 10/‖x‖) * F x^2) * bl x
def RadOK (w : ℝ → ℝ) (k : ℕ → ℕ → ℝ) (f : ℕ → ℝ → ℝ) : Prop := ∀ g d, C1 g d →
  ∑ n ∈ range 10, ∑ m ∈ range 10, k n m * ((∫ r, r^2 * f n r * g r ∂IR) * ∫ r, r^2 * f m r * g r ∂IR) ≤ ∫ r, r^2/2 * d r^2 + w r * g r^2 ∂IR
lemma one_body {Y l} (H : Harm Y l) {u : ℝ → ℝ} (cu : Continuous u) (hu : ∀ r : ℝ, 0 < r → r ≤ 2.95 → -6 ≤ r^2 * u r - 10*r) (k : ℕ → ℕ → ℕ → ℝ) (f : ℕ → ℕ → ℝ → ℝ) (cf : ∀ a n, Continuous (f a n))
    (hr : ∀ a < 64, RadOK (fun r => r^2 * u r - 10*r + l a*(l a+1)/2) (k a) (f a)) {F} (h : ContDiff ℝ 1 F) :
    ∑ a ∈ range 64, ∑ n ∈ range 10, ∑ m ∈ range 10, k a n m * ((∫ x, nb (f a n) (Y a) x * F x) * ∫ x, nb (f a m) (Y a) x * F x) ≤ ∫ x, hden u F x := by
  have c := h.continuous; have c' := dd_cont h; have kp := kap_pos
  --> c : Continuous F;  c' : ∀ (i : Fin 3), Continuous (dd i F);  kp : 0 < kap
  have e (a n) : ∫ x, nb (f a n) (Y a) x * F x = kap * ((√kap)⁻¹ * ∫ r, r^2 * f a n r * av (fun y => ev (Y a) y * F (r • y)) ∂IR) := by
    rw [← integral_const_mul]
    --> ⊢ … = kap * ∫ (a_1 : ℝ), (√kap)⁻¹ * (a_1 ^ 2 * f a n a_1 * av fun y => ev (Y a) y * F (a_1 • y)) ∂IR
    refine (polarB ((nb_nice (cf a n) (Y a)).mulc c).int (fun x hx => by simp [nb, ob_out hx]) fun r a b => ?_).eq fun _ => mul_comm _ _
    --> r : ℝ;  a : 0 < r;  b : r ≤ 2.95
    --> ⊢ (r ^ 2 * av fun y => F (r • y) * nb (f a✝ n) (Y a✝) (r • y)) = (√kap)⁻¹ * (r ^ 2 * f a✝ n r * av fun y => ev (Y a✝) y * F (r • y))
    simp only [← av_cm]; /-> ⊢ (av fun y => r ^ 2 * (F (r • y) * nb (f a✝ n) (Y a✝) (r • y))) = av fun y => (√kap)⁻¹ * (r ^ 2 * f a✝ n r * (ev (Y a✝) y * F (r • y))) -/ exact av_cg fun y hy => by rw [nb, ob_in a b hy]; /-> y : Space;  hy : ‖y‖ = 1  ⊢ r ^ 2 * (F (r • y) * ((√kap)⁻¹ * (f a✝ n r * ev (Y a✝) y))) = … -/ ring
  have i : Integrable (hden u F) := ((bl_nice.mulc (g := fun x => ∑ i, dd i F x^2 / 2 + u ‖x‖ * F x^2) (by fun_prop)).int.sub (bl_nice.mulc (g := fun x => 10 * F x^2) (by fun_prop)).coul0).congr (ae_of_all _ fun x => by simp only [hden, Pi.sub_apply]; /-> x : Space  ⊢ (∑ i, dd i F x ^ 2 / 2 + u ‖x‖ * F x ^ 2) * bl x - 1 / ‖x‖ * (10 * F x ^ 2 * bl x) = (∑ i, dd i F x ^ 2 / 2 + (u ‖x‖ - 10 / ‖x‖) * F x ^ 2) * bl x -/ ring)
  rw [(polarB i (fun x hx => by simp [hden, hx]) (H := fun r => av fun y => r^2 * ∑ i, dd i F (r • y)^2 / 2 + (r^2 * u r - 10*r) * F (r • y)^2) fun r a b => by
    --> r : ℝ;  a : 0 < r;  b : r ≤ 2.95
    --> ⊢ (r ^ 2 * av fun y => hden u F (r • y)) = av fun y => r ^ 2 * ∑ i, dd i F (r • y) ^ 2 / 2 + (r ^ 2 * u r - 10 * r) * F (r • y) ^ 2
    rw [← av_cm]; exact av_cg fun y hy => by rw [hden, bl_in a b hy, nsm a hy]; field_simp).e]
  --> ⊢ … ≤ kap * ∫ (r : ℝ), av fun y => r ^ 2 * ∑ i, dd i F (r • y) ^ 2 / 2 + (r ^ 2 * u r - 10 * r) * F (r • y) ^ 2 ∂IR
  have := sum_le_sum fun a ha => hr a (mem_range.1 ha) _ _ (av_der h (Y a))
  --> this : ∑ i ∈ range 64, ∑ n ∈ range 10, ∑ m ∈ range 10, k i n m * ((∫ (r : ℝ), r ^ 2 * f i n r * av fun y => ev (Y i) y * F (r • y) ∂IR) * ∫ (r : ℝ), r ^ 2 * f i m r * av fun y => ev (Y i) y * F (r • y) ∂IR) ≤ ∑ i ∈ range 64, ∫ (r : ℝ), r ^ 2 / 2 * (av fun y => ev (Y i) y * ∑ i, y.ofLp i * dd i F (r • y)) ^ 2 + (fun r => r ^ 2 * u r - 10 * r + ↑(l i) * (↑(l i) + 1) / 2) r * (av fun y => ev (Y i) y * F (r • y)) ^ 2 ∂IR
  refine le_trans (le_of_eq ?_) (mul_le_mul_of_nonneg_left (this.trans ((HI.sum _ fun a _ => iv_hi _ _ _).le (iv_hi _ _ _) (iv_ae fun r r0 r1 => ?_))) kp.le)
  --> ⊢ … = kap * ∑ i ∈ range 64, ∑ n ∈ range 10, ∑ m ∈ range 10, k i n m * ((∫ (r : ℝ), r ^ 2 * f i n r * av fun y => ev (Y i) y * F (r • y) ∂IR) * ∫ (r : ℝ), r ^ 2 * f i m r * av fun y => ev (Y i) y * F (r • y) ∂IR)
  · simp only [e]; ms; sc a n m; field_simp; /-> a : ℕ;  a✝² : a ∈ range 64;  n : ℕ;  a✝¹ : n ∈ range 10;  m : ℕ;  a✝ : m ∈ range 10  ⊢ (k a n m * kap * ∫ (r : ℝ), r ^ 2 * f a n r * av fun y => ev (Y a) y * F (r • y) ∂IR) * ∫ (r : ℝ), r ^ 2 * f a m r * av fun y => ev (Y a) y * F (r • y) ∂IR = (k a n m * √kap ^ 2 * ∫ (r : ℝ), r ^ 2 * f a n r * av fun y => ev (Y a) y * F (r • y) ∂IR) * ∫ (r : ℝ), r ^ 2 * f a m r * av fun y => ev (Y a) y * F (r • y) ∂IR -/ rw [Real.sq_sqrt kp.le]
  --> r : ℝ;  r0 : 0 < r;  r1 : r ≤ 2.95
  --> ⊢ ∑ i ∈ range 64, (r ^ 2 / 2 * (av fun y => ev (Y i) y * ∑ i, y.ofLp i * dd i F (r • y)) ^ 2 + (fun r => r ^ 2 * u r - 10 * r + ↑(l i) * (↑(l i) + 1) / 2) r * (av fun y => ev (Y i) y * F (r • y)) ^ 2) ≤ …
  have s : ContDiff ℝ 1 fun y => F (r • y) := by fun_prop
  have a := H.low s (hu r r0 r1)
  --> a : ∑ a ∈ range 64, (r ^ 2 * u r - 10 * r + ↑(l a) * (↑(l a) + 1) / 2) * (AL (fun y => F (r • y)) ⋯) (Y a) ^ 2 ≤ av (tg (fun y => F (r • y)) fun y => F (r • y)) / 2 + (r ^ 2 * u r - 10 * r) * av fun x => F (r • x) ^ 2
  have b := sub_nonneg.1 ((H.bes (F := fun y => ∑ i, y i * dd i F (r • y)) (by fun_prop)).nn fun _ => sq_nonneg _)
  --> b : ∑ a ∈ range 64, (AL (fun y => ∑ i, y.ofLp i * dd i F (r • y)) ⋯) (Y a) ^ 2 ≤ av fun x => (∑ i, x.ofLp i * dd i F (r • x)) ^ 2
  rw [sum_add_distrib, ← mul_sum]
  --> ⊢ r ^ 2 / 2 * ∑ i ∈ range 64, … + ∑ x ∈ range 64, (fun r => r ^ 2 * u r - 10 * r + ↑(l x) * (↑(l x) + 1) / 2) r * (av fun y => ev (Y x) y * F (r • y)) ^ 2 ≤ …
  refine (add_le_add (mul_le_mul_of_nonneg_left b (by positivity)) a).trans (le_of_eq (Eq.symm ?_))
  --> ⊢ (av …) = (r ^ 2 / 2 * av fun x => (∑ i, x.ofLp i * dd i F (r • x)) ^ 2) + (av (tg (fun y => F (r • y)) fun y => F (r • y)) / 2 + (r ^ 2 * u r - 10 * r) * av fun x => F (r • x) ^ 2)
  refine ((((av_hi fun y => (∑ i, y i * dd i F (r • y))^2).cm (r^2/2)).add (((tg_hi2 s).cm (1/2)).add ((av_hi fun y => F (r • y)^2).cm (r^2 * u r - 10*r)))).av fun y => ?_).trans (by ring)
  --> y : ↑Sp
  --> ⊢ r ^ 2 * ∑ i, dd i F (r • ↑y) ^ 2 / 2 + (r ^ 2 * u r - 10 * r) * F (r • ↑y) ^ 2 = r ^ 2 / 2 * (∑ i, (↑y).ofLp i * dd i F (r • ↑y)) ^ 2 + (1 / 2 * tg (fun y => F (r • y)) (fun y => F (r • y)) ↑y + (r ^ 2 * u r - 10 * r) * F (r • ↑y) ^ 2)
  simp [tg, Eu, dd, fderiv_comp_smul, Fin.sum_univ_three]; ring
section
open Polynomial
lemma c1p (p : ℝ[X]) : C1 (p.eval ·) (p.derivative.eval ·) := ⟨p.hasDerivAt, Polynomial.continuous _⟩
def RL (g : ℝ → ℝ) (h : Continuous g) : ℝ[X] →ₗ[ℝ] ℝ where
  toFun p := ∫ r, p.eval r * (r^2 * g r) ∂IR
  map_add' p q := ((iv_hi _ _ fun r => p.eval r * (r^2 * g r)).add (iv_hi _ _ fun r => q.eval r * (r^2 * g r))).eq (by simp [add_mul])
  map_smul' c p := ((iv_hi _ _ fun r => p.eval r * (r^2 * g r)).cm c).eq (by simp [mul_assoc])
lemma RL_hi {g} (h : Continuous g) (p : ℝ[X]) : HI IR (fun r => p.eval r * (r^2 * g r)) (RL g h p) := iv_hi _ _ _
lemma rad_poinc {g d} (h : C1 g d) : ∃ q : ℕ → ℝ, (∀ i < 30, ∫ r, r^(i+2) * g r ∂IR = ∑ j ∈ range 30, q j * rI (i+j+2)) ∧
    990 * (∫ r, r^2 * g r^2 ∂IR - ∑ i ∈ range 30, q i * ∫ r, r^(i+2) * g r ∂IR) ≤ ∫ r, r^3 * (2.95-r) * d r^2 ∂IR := by
  have c := h.c; have c' := h.2
  --> c : Continuous g;  c' : Continuous d
  let L : ℝ[X] →ₗ[ℝ] ℝ[X] := (4 * X - 3 * C 2.95 : ℝ[X]) • derivative + (X * (X - C 2.95) : ℝ[X]) • derivative ∘ₗ derivative
  let B := (LinearMap.mul ℝ ℝ[X]).compr₂ (RL (fun _ => 1) continuous_const)
  have Bh (p q : ℝ[X]) : HI IR (fun r => r^2 * (p.eval r * q.eval r)) (B p q) := (RL_hi (g := fun _ => 1) continuous_const (p*q)).cg (fun r => by simp; ring) rfl
  have ib {g d} (h : C1 g d) (p : ℝ[X]) : HI IR (fun r => r^3 * (2.95-r) * (d r * p.derivative.eval r)) (RL g h.c (L p)) :=
    (((c1p (X^3 * (C 2.95 - X) * p.derivative)).mul h).hi.add (RL_hi h.c (L p))).cg (fun r => by simp [L]; ring) (by simp)
  have ip (p q : ℝ[X]) := (ib (c1p p) q).cg (b := B p (L q)) (fun _ => rfl) ((Bh _ _).eq fun _ => by ring).symm
  --> ip : ∀ (p q : ℝ[X]), HI IR (fun x => x ^ 3 * (2.95 - x) * (eval x (derivative p) * eval x (derivative q))) ((B p) (L q))
  have sq (p : ℝ[X]) := ((iv_hi _ _ fun r => r^2 * g r^2).sub (((RL_hi c p).cm 2).sub (Bh p p))).cg (g := fun r => r^2 * (p.eval r - g r)^2) (fun _ => by ring) rfl
  --> sq : ∀ (p : ℝ[X]), HI (iv 0 2.95) (fun r => r ^ 2 * (eval r p - g r) ^ 2) (∫ (x : ℝ), x ^ 2 * g x ^ 2 ∂iv 0 2.95 - (2 * (RL g c) p - (B p) p))
  have me {i n : ℕ} (h : i < n) : X^i ∈ degreeLT ℝ n := by simpa [mem_degreeLT]
  obtain ⟨q, q1, q2, q3⟩ := poinc B (by simp [B, mul_comm]) (fun p => (Bh p p).nn fun r => mul_nonneg (sq_nonneg _) (mul_self_nonneg _)) (degreeLT ℝ)
    (fun n => ⟨_, degreeLT_eq_span_X_pow.symm⟩) (fun _ _ => degreeLT_mono) L (fun n => n*(n+3)) (RL g c) (∫ r, r^2 * g r^2 ∂IR) (∫ r, r^3 * (2.95-r) * d r^2 ∂IR) 30
    (by simp [degreeLT_eq_span_X_pow]) (fun n p hp => by
      --> n : ℕ;  p : ℝ[X];  hp : p ∈ ℝ[X]_(n + 1)  ⊢ L p - (↑n * (↑n + 3)) • p ∈ ℝ[X]_n
      rw [mem_degreeLT, degree_lt_iff_coeff_zero] at hp ⊢
      --> hp : ∀ (m : ℕ), n + 1 ≤ m → p.coeff m = 0
      --> ⊢ ∀ (m : ℕ), n ≤ m → (L p - (↑n * (↑n + 3)) • p).coeff m = 0
      intro m l
      --> m : ℕ;  l : n ≤ m
      have e : L p = (4:ℝ) • (X * p.derivative) - (3*2.95:ℝ) • p.derivative + X * (X * p.derivative.derivative) - (2.95:ℝ) • (X * p.derivative.derivative) := by
        simp [L, smul_eq_C_mul, C_ofNat]; /-> ⊢ (4 * X - 3 * C 2.95) * derivative p + X * (X - C 2.95) * derivative (derivative p) = 4 * (X * derivative p) - 3 * C 2.95 * derivative p + X * (X * derivative (derivative p)) - C 2.95 * (X * derivative (derivative p)) -/ ring
      have z := hp (m+1) (by omega)
      --> z : p.coeff (m + 1) = 0
      have : (L p).coeff m = m*(m+3) * p.coeff m := by
        rcases m with _|_|m <;> simp [e, coeff_derivative, z, -mul_eq_mul_right_iff] <;> ring
      rcases l.eq_or_lt with rfl | l
      --> l : n ≤ n;  z : p.coeff (n + 1) = 0;  this : (L p).coeff n = ↑n * (↑n + 3) * p.coeff n
      --> ⊢ (L p - (↑n * (↑n + 3)) • p).coeff n = 0
      · simp [this]
      --> l : n < m
      · simp [this, hp m l])
    (fun n l => by gcongr) (by norm_num) (fun p q => (ip p q).e.symm.trans ((ip q p).eq fun _ => by ring))
    (fun p => (ip p p).e ▸ integral_nonneg_of_ae (iv_ae fun r a b => mul_nonneg (mul_nonneg (by positivity) (by linarith)) (mul_self_nonneg _)))
    (fun p => sub_nonneg.1 ((sq p).nn fun _ => by positivity))
    (fun p => (((ib h p).cm 2).sub (ip p p)).le (iv_hi _ _ _) (iv_ae fun r a b => by linarith [mul_nonneg (mul_nonneg (pow_pos a 3).le (sub_nonneg.2 b)) (sq_nonneg (d r - p.derivative.eval r))]))
    (fun p => ⟨p.natDegree+1, mem_degreeLT.2 ((degree_lt_iff_coeff_zero _ _).2 fun _ => coeff_eq_zero_of_natDegree_lt)⟩)
    (fun e he => by
      --> e : ℝ;  he : e > 0  ⊢ ∃ p, ∫ (r : ℝ), r ^ 2 * g r ^ 2 ∂IR - (2 * (RL g c) p - (B p) p) ≤ e
      obtain ⟨p, hp⟩ := exists_polynomial_near_of_continuousOn 0 2.95 g c.continuousOn √(e/100) (by positivity)
      --> p : ℝ[X];  hp : ∀ x ∈ Set.Icc 0 2.95, |eval x p - g x| < √(e / 100)
      exact ⟨p, ((sq p).lec (2.95^2 * (e/100)) (iv_ae fun r a b => by gcongr; exact (Real.sq_lt.2 (abs_lt.1 (hp r ⟨a.le, b⟩))).le)).trans (by norm_num; /-> ⊢ 59 / 20 * (3481 / 400 * (e / 100)) ≤ e -/ linarith)⟩)
  --> q : ℝ[X];  q1 : q ∈ ℝ[X]_30;  q2 : ∀ v ∈ ℝ[X]_30, (B q) v = (RL g c) v
  --> q3 : ↑30 * (↑30 + 3) * (∫ (r : ℝ), r ^ 2 * g r ^ 2 ∂IR - (B q) q) ≤ ∫ (r : ℝ), r ^ 3 * (2.95 - r) * d r ^ 2 ∂IR
  have e (r) : q.eval r = po 30 q.coeff r := eval_eq_sum_range' (by
    --> r : ℝ  ⊢ q.natDegree < 30
    by_cases z : q = 0
    --> z : q = 0
    · simp [z]
    --> z : ¬q = 0
    · exact (natDegree_lt_iff_degree_lt z).2 (mem_degreeLT.1 q1)) r
  refine ⟨q.coeff, fun i hi => ?_, ?_⟩
  --> i : ℕ;  hi : i < 30  ⊢ ∫ (r : ℝ), r ^ (i + 2) * g r ∂IR = ∑ j ∈ range 30, q.coeff j * rI (i + j + 2)
  · rw [(RL_hi c (X^i)).eq fun r => by simp; ring, ← q2 _ (me hi), ← (Bh _ _).e]
    --> ⊢ ∫ (x : ℝ), x ^ 2 * (eval x q * eval x (X ^ i)) ∂IR = ∑ j ∈ range 30, q.coeff j * rI (i + j + 2)
    exact (po_hi 30 _ (g := (·^(i+2))) fun j => (rI_hi _).cg (fun _ => by ring) rfl).eq fun r => by simp [e]; /-> r : ℝ  ⊢ r ^ 2 * (po 30 q.coeff r * r ^ i) = po 30 q.coeff r * r ^ (i + 2) -/ ring
  --> ⊢ 990 * (∫ (r : ℝ), r ^ 2 * g r ^ 2 ∂IR - ∑ i ∈ range 30, q.coeff i * ∫ (r : ℝ), r ^ (i + 2) * g r ∂IR) ≤ …
  · rw [q2 q q1, ← (RL_hi c q).e, (po_hi 30 q.coeff (g := fun r => r^2 * g r) fun i => (iv_hi 0 2.95 fun r => r^(i+2) * g r).cg (fun _ => by ring) rfl).eq (g := fun r => q.eval r * (r^2 * g r)) fun r => by rw [e]] at q3
    --> q3 : ↑30 * (↑30 + 3) * (∫ (r : ℝ), r ^ 2 * g r ^ 2 ∂IR - ∑ d ∈ range 30, q.coeff d * ∫ (x : ℝ), x ^ (d + 2) * g x ∂iv 0 2.95) ≤ …
    exact le_trans (le_of_eq (congrArg (· * _) (by norm_num))) q3
lemma crude {g d w} (h : C1 g d) (cw : Continuous w) (hw : ∀ r : ℝ, 0 < r → r ≤ 2.95 → -0.001 - 10*r ≤ w r) :
    113/990 * ∫ r, r^3 * (2.95-r) * d r^2 ∂IR - 113 * ∫ r, r^2 * g r^2 ∂IR ≤ ∫ r, r^2/2 * d r^2 + w r * g r^2 ∂IR := by
  have c := h.c; have c' := h.2
  --> c : Continuous g;  c' : Continuous d
  refine le_trans (by simp) (((((iv_hi 0 2.95 fun r => r^3 * (2.95-r) * d r^2).cm (113/990)).sub ((iv_hi _ _ fun r => r^2 * g r^2).cm 113)).sub
    ((c1p (C (1/2.95) * (X * (C 2.95 - X) * (C 5 * X + C 0.01)))).mul (h.mul h)).hi).le (iv_hi _ _ _) (iv_ae fun r a b => ?_))
  --> r : ℝ;  a : 0 < r;  b : r ≤ 2.95
  --> ⊢ 113 / 990 * (r ^ 3 * (2.95 - r) * d r ^ 2) - 113 * (r ^ 2 * g r ^ 2) - (eval r (derivative (C (1 / 2.95) * (X * (C 2.95 - X) * (C 5 * X + C 1e-2)))) * (g r * g r) + eval r (C (1 / 2.95) * (X * (C 2.95 - X) * (C 5 * X + C 1e-2))) * (d r * g r + g r * d r)) ≤ r ^ 2 / 2 * d r ^ 2 + w r * g r ^ 2
  simp only [derivative_mul, derivative_add, derivative_sub, derivative_C, derivative_X, eval_mul, eval_add, eval_sub, eval_C, eval_X, eval_one, eval_zero]
  --> ⊢ … - ((0 * (r * (2.95 - r) * (5 * r + 1e-2)) + 1 / 2.95 * ((1 * (2.95 - r) + r * (0 - 1)) * (5 * r + 1e-2) + r * (2.95 - r) * (0 * r + 5 * 1 + 0))) * (g r * g r) + 1 / 2.95 * (r * (2.95 - r) * (5 * r + 1e-2)) * (d r * g r + g r * d r)) ≤ r ^ 2 / 2 * d r ^ 2 + w r * g r ^ 2
  have k := mul_nonneg (sub_nonneg.2 (hw r a b)) (sq_nonneg (g r))
  --> k : 0 ≤ (w r - (-1e-3 - 10 * r)) * g r ^ 2
  have m : 0 ≤ r * (5.9-r) * ((5*r+0.01) * g r)^2 := mul_nonneg (mul_nonneg a.le (by linarith)) (sq_nonneg _)
  rw [show (2.95:ℝ) = 59/20 by norm_num]
  --> ⊢ 113 / 990 * (r ^ 3 * (59 / 20 - r) * d r ^ 2) - 113 * (r ^ 2 * g r ^ 2) - ((0 * (r * (59 / 20 - r) * (5 * r + 1e-2)) + 1 / (59 / 20) * ((1 * (59 / 20 - r) + r * (0 - 1)) * (5 * r + 1e-2) + r * (59 / 20 - r) * (0 * r + 5 * 1 + 0))) * (g r * g r) + 1 / (59 / 20) * (r * (59 / 20 - r) * (5 * r + 1e-2)) * (d r * g r + g r * d r)) ≤ r ^ 2 / 2 * d r ^ 2 + w r * g r ^ 2
  linarith [sq_nonneg (r * d r/2 + 2*(1-r*(20/59))*(5*r+0.01)*g r), sq_nonneg (r * d r * (r-1.475)), sq_nonneg (r * d r), mul_nonneg (by nlinarith [sq_nonneg (r-0.03)] : 0 ≤ (13-300/59)*r^2 - (0.4+2/295)*r + 0.0086) (sq_nonneg (g r))]
end
section
variable {ι κ : Type} {s : Finset ι} {z : ι → ℝ}
def lc (s : Finset ι) (z a : ι → ℝ) : ℝ := ∑ k ∈ s, z k * a k
def qf (s : Finset ι) (z : ι → ℝ) (a : ι → ι → ℝ) : ℝ := ∑ k ∈ s, ∑ j ∈ s, z k * a k j * z j
lemma lc_mul (a b) : lc s z a * lc s z b = qf s z fun k j => a k * b j := by unfold lc qf; rw [sum_mul_sum]; /-> ⊢ ∑ i ∈ s, ∑ j ∈ s, z i * a i * (z j * b j) = ∑ k ∈ s, ∑ j ∈ s, z k * (fun k j => a k * b j) k j * z j -/ sr
lemma lc_cm (c a) : c * lc s z a = lc s z fun k => c * a k := by unfold lc; ms; /-> ⊢ ∑ i ∈ s, c * (z i * a i) = ∑ x ∈ s, z x * (c * a x) -/ sr
lemma lc_sub (a b) : lc s z a - lc s z b = lc s z fun k => a k - b k := by simp [lc, mul_sub]
lemma lc_sum (t : Finset κ) (a : κ → ι → ℝ) : ∑ i ∈ t, lc s z (a i) = lc s z fun k => ∑ i ∈ t, a i k := by unfold lc; ms; /-> ⊢ ∑ i ∈ t, ∑ k ∈ s, z k * a i k = ∑ x ∈ s, ∑ i ∈ t, z x * a i x -/ rw [sum_comm]
lemma qf_cm (c a) : c * qf s z a = qf s z fun k j => c * a k j := by unfold qf; ms; /-> ⊢ ∑ x ∈ s, ∑ i ∈ s, c * (z x * a x i * z i) = ∑ x ∈ s, ∑ x_1 ∈ s, z x * (c * a x x_1) * z x_1 -/ sr
lemma qf_add (a b) : qf s z a + qf s z b = qf s z fun k j => a k j + b k j := by simp [qf, mul_add, add_mul, sum_add_distrib]
lemma qf_sub (a b) : qf s z a - qf s z b = qf s z fun k j => a k j - b k j := by simp [qf, mul_sub, sub_mul]
lemma qf_sum (t : Finset κ) (a : κ → ι → ι → ℝ) : ∑ i ∈ t, qf s z (a i) = qf s z fun k j => ∑ i ∈ t, a i k j := by unfold qf; ms; /-> ⊢ ∑ i ∈ t, ∑ k ∈ s, ∑ j ∈ s, z k * a i k j * z j = ∑ x ∈ s, ∑ x_1 ∈ s, ∑ i ∈ t, z x * a i x x_1 * z x_1 -/ rw [← c3]
end
macro "lcs" : tactic => `(tactic| simp only [lc_mul, lc_cm, lc_sub, lc_sum, qf_cm, qf_add, qf_sub, qf_sum])
lemma qf_cg {ι : Type} {s : Finset ι} {z a b} (h : ∀ i ∈ s, ∀ j ∈ s, a i j = b i j) : qf s z a = qf s z b := sum_congr rfl fun i hi => sum_congr rfl fun j hj => by rw [h i hi j hj]
def Psd (n : ℕ) (m : ℕ → ℕ → ℝ) : Prop := ∀ z, 0 ≤ qf (range n) z m
lemma po_mom {g} (n c) (h : Continuous g) : HI IR (fun r => po n c r * g r) (∑ d ∈ range n, c d * ∫ r, r^d * g r ∂IR) := po_hi n c fun d => iv_hi _ _ _
lemma po_mo (n c i) : HI IR (fun r => r^i * po n c r) (∑ d ∈ range n, rI (i+d) * c d) :=
  (HI.sum (range n) fun d _ => (rI_hi (i+d)).cm (c d)).cg (fun r => by unfold po; ms; sr) (by sr)
def dpo (n : ℕ) (c : ℕ → ℝ) (r : ℝ) : ℝ := ∑ d ∈ range n, c d * (d * r^(d-1))
lemma c1po (n c) : C1 (po n c) (dpo n c) := ⟨fun r => HasDerivAt.fun_sum fun d _ => (hasDerivAt_pow d r).const_mul _, by unfold dpo; /-> ⊢ Continuous fun r => ∑ d ∈ range n, c d * (↑d * r ^ (d - 1)) -/ fun_prop⟩
lemma goer {ε : ℝ} (e0 : 0 ≤ ε) (w : ℕ → ℝ) (B T Pc Q k f : ℕ → ℕ → ℝ) (hw : ∀ r : ℝ, 0 < r → r ≤ 2.95 → -0.001 - 10*r ≤ po 13 w r)
    (hB : Psd 30 fun a b => ∑ i ∈ range 30, rI (i+a+2) * ∑ j ∈ range 30, B i j * rI (j+b+2) - 113 * rI (a+b+2))
    (hT : ∀ i < 54, T i i ≠ 0) (hT' : ∀ i j, i < j → T i j = 0) (hP : ∀ j, dpo 41 (Pc · j) 2.95 = 0)
    (E : ℕ → ℕ → ℝ) (hE : ∀ i j, E i j = T i j - ∑ d ∈ range 41, rI (i+d) * Pc d j)
    (hM : Psd 54 fun a b => ∑ d ∈ range 41, Pc d a * (∑ e ∈ range 13, w e * (T (d+e) b + E (d+e) b) - d*(d+1)/2 * (T d b + E d b))
      - ∑ i ∈ range 30, E (i+2) a * ∑ j ∈ range 30, B i j * E (j+2) b + ε * ∑ i ∈ range 54, Q i a * (2 * T i b - ∑ d ∈ range 54, rI (i+d) * Q d b)
      - ∑ n ∈ range 10, (∑ d ∈ range 24, f n d * T (d+2) a) * ∑ m ∈ range 10, k n m * ∑ d ∈ range 24, f m d * T (d+2) b) :
    RadOK (fun r => po 13 w r + ε) k (fun n => po 24 (f n)) := by
  intro g d h
  --> g d : ℝ → ℝ;  h : C1 g d
  --> ⊢ ∑ n ∈ range 10, ∑ m ∈ range 10, k n m * ((∫ (r : ℝ), r ^ 2 * (fun n => po 24 (f n)) n r * g r ∂IR) * ∫ (r : ℝ), r ^ 2 * (fun n => po 24 (f n)) m r * g r ∂IR) ≤ ∫ (r : ℝ), r ^ 2 / 2 * d r ^ 2 + (fun r => po 13 w r + ε) r * g r ^ 2 ∂IR
  have c := h.c; have c' := h.2
  --> c : Continuous g;  c' : Continuous d
  obtain ⟨z, hz⟩ : ∃ z, ∀ i < 54, ∫ r, r^i * g r ∂IR = lc (range 54) z (T i) := by
    obtain ⟨z, hz⟩ := (Matrix.mulVec_surjective_iff_isUnit (A := Matrix.of fun i j : Fin 54 => T i j)).2 (by
      --> ⊢ IsUnit (Matrix.of fun i j => T ↑i ↑j)
      rw [Matrix.isUnit_iff_isUnit_det, Matrix.det_of_lowerTriangular (Matrix.of fun i j : Fin 54 => T i j) (fun i j h => hT' i j h)]
      --> ⊢ IsUnit (∏ i, Matrix.of (fun i j => T ↑i ↑j) i i)
      exact (prod_ne_zero_iff.2 fun i _ => hT _ i.2).isUnit) fun i => ∫ r, r^i.1 * g r ∂IR
    --> z : Fin 54 → ℝ;  hz : (Matrix.of fun i j => T ↑i ↑j).mulVec z = fun i => ∫ (r : ℝ), r ^ ↑i * g r ∂IR
    refine ⟨fun j => z (Fin.ofNat 54 j), fun i hi => (congrFun hz ⟨i, hi⟩).symm.trans ?_⟩
    --> i : ℕ;  hi : i < 54
    --> ⊢ (Matrix.of fun i j => T ↑i ↑j).mulVec z ⟨i, hi⟩ = lc (range 54) (fun j => z (Fin.ofNat 54 j)) (T i)
    simp [lc, sum_range, Matrix.mulVec, dotProduct, mul_comm]
  have gm (i) (hi : i < 54) := (iv_hi 0 2.95 fun r => r^i * g r).cg (fun _ => rfl) (hz i hi).symm
  --> gm : ∀ i < 54, HI (iv 0 2.95) (fun x => x ^ i * g x) (lc (range 54) z (T i))
  let p := fun d => lc (range 54) z (Pc d)
  let q := fun d => lc (range 54) z (Q d)
  have cp := (c1po 41 p).2
  --> cp : Continuous (dpo 41 p)
  have he : C1 (fun r => g r - po 41 p r) (fun r => d r - dpo 41 p r) := ⟨fun r => (h.1 r).sub ((c1po 41 p).1 r), by fun_prop⟩
  have hs : C1 (fun r => g r + (g r - po 41 p r)) (fun r => d r + (d r - dpo 41 p r)) := ⟨fun r => (h.1 r).add (he.1 r), by fun_prop⟩
  have em (i) (hi : i < 54) : HI IR (fun r => r^i * (g r - po 41 p r)) (lc (range 54) z (E i)) :=
    ((gm i hi).sub (po_mo 41 p i)).cg (fun _ => by ring) (by simp only [p]; lcs; /-> i : ℕ;  hi : i < 54  ⊢ lc (range 54) z (E i) = lc (range 54) z fun k => T i k - ∑ i_1 ∈ range 41, rI (i + i_1) * Pc i_1 k -/ simp only [← hE])
  have sm (i) (hi : i < 54) : HI IR (fun r => r^i * (g r + (g r - po 41 p r))) (lc (range 54) z fun b => T i b + E i b) :=
    ((gm i hi).add (em i hi)).cg (fun _ => by ring) (by simp [lc, mul_add, sum_add_distrib])
  have b1 : -qf (range 54) z (fun a b => ∑ i ∈ range 30, E (i+2) a * ∑ j ∈ range 30, B i j * E (j+2) b) ≤ ∫ r, r^2/2 * (d r - dpo 41 p r)^2 + po 13 w r * (g r - po 41 p r)^2 ∂IR := by
    obtain ⟨v, v1, v2⟩ := rad_poinc he
    --> v : ℕ → ℝ
    --> v1 : ∀ i < 30, ∫ (r : ℝ), r ^ (i + 2) * (g r - po 41 p r) ∂IR = ∑ j ∈ range 30, v j * rI (i + j + 2)
    --> v2 : 990 * (∫ (r : ℝ), r ^ 2 * (g r - po 41 p r) ^ 2 ∂IR - ∑ i ∈ range 30, v i * ∫ (r : ℝ), r ^ (i + 2) * (g r - po 41 p r) ∂IR) ≤ ∫ (r : ℝ), r ^ 3 * (2.95 - r) * (d r - dpo 41 p r) ^ 2 ∂IR
    have a := crude he (po_cont _ _) hw
    --> a : 113 / 990 * ∫ (r : ℝ), r ^ 3 * (2.95 - r) * (d r - dpo 41 p r) ^ 2 ∂IR - 113 * ∫ (r : ℝ), r ^ 2 * (g r - po 41 p r) ^ 2 ∂IR ≤ ∫ (r : ℝ), r ^ 2 / 2 * (d r - dpo 41 p r) ^ 2 + po 13 w r * (g r - po 41 p r) ^ 2 ∂IR
    have b := hB v
    --> b : 0 ≤ qf (range 30) v fun a b => ∑ i ∈ range 30, rI (i + a + 2) * ∑ j ∈ range 30, B i j * rI (j + b + 2) - 113 * rI (a + b + 2)
    have e1 : ∑ i ∈ range 30, v i * ∫ r, r^(i+2) * (g r - po 41 p r) ∂IR = qf (range 30) v fun a b => rI (a+b+2) :=
      sum_congr rfl fun i hi => by rw [v1 i (mem_range.1 hi)]; ms; /-> i : ℕ;  hi : i ∈ range 30  ⊢ ∑ i_1 ∈ range 30, v i * (v i_1 * rI (i + i_1 + 2)) = ∑ x ∈ range 30, v i * rI (i + x + 2) * v x -/ sr
    have e (i) (hi : i ∈ range 30) : lc (range 54) z (E (i+2)) = lc (range 30) v fun a => rI (i+a+2) := (em _ (by simp at hi; omega)).e.symm.trans (v1 i (mem_range.1 hi))
    have e2 := sum_congr rfl fun i hi => congrArg₂ (· * ·) (e i hi) (sum_congr rfl fun j hj => congrArg (B i j * ·) (e j hj))
    --> e2 : ∑ i ∈ range 30, lc (range 54) z (E (i + 2)) * ∑ j ∈ range 30, B i j * lc (range 54) z (E (j + 2)) = ∑ i ∈ range 30, (lc (range 30) v fun a => rI (i + a + 2)) * ∑ j ∈ range 30, B i j * lc (range 30) v fun a => rI (j + a + 2)
    simp only [lc_cm (B _ _), lc_sum, lc_mul, qf_sum] at e2
    --> e2 : (qf (range 54) z fun k j => ∑ i ∈ range 30, E (i + 2) k * ∑ i_1 ∈ range 30, B i i_1 * E (i_1 + 2) j) = qf (range 30) v fun k j => ∑ i ∈ range 30, rI (i + k + 2) * ∑ i_1 ∈ range 30, B i i_1 * rI (i_1 + j + 2)
    rw [← qf_sub, ← qf_cm] at b; /-> b : 0 ≤ (qf (range 30) v fun a b => …) - 113 * qf (range 30) v fun a b => rI (a + b + 2) -/ linarith
  have pw (n : ℕ) : C1 (·^n) (fun r => n * r^(n-1)) := ⟨hasDerivAt_pow n, by fun_prop⟩
  have b2 := HI.sum (range 41) fun n hn => ((HI.sum (range 13) fun e he => (sm (n+e) (by simp at hn he; omega)).cm (w e)).sub ((sm n (by simp at hn; omega)).cm (n*(n+1)/2))).cm (p n)
  --> b2 : HI IR (fun x => ∑ i ∈ range 41, p i * (∑ i_1 ∈ range 13, w i_1 * (x ^ (i + i_1) * (g x + (g x - po 41 p x))) - ↑i * (↑i + 1) / 2 * (x ^ i * (g x + (g x - po 41 p x))))) (∑ i ∈ range 41, p i * ((∑ i_1 ∈ range 13, w i_1 * lc (range 54) z fun b => T (i + i_1) b + E (i + i_1) b) - ↑i * (↑i + 1) / 2 * lc (range 54) z fun b => T i b + E i b))
  have b3 := (HI.sum (range 41) fun n _ => ((pw (n+1)).mul hs).hi.cm (p n * n/2)).cg (b := 0) (fun _ => rfl) (by
    --> ⊢ 0 = ∑ i ∈ range 41, p i * ↑i / 2 * (2.95 ^ (i + 1) * (g 2.95 + (g 2.95 - po 41 p 2.95)) - 0 ^ (i + 1) * (g 0 + (g 0 - po 41 p 0)))
    have : dpo 41 p 2.95 = lc (range 54) z fun j => dpo 41 (Pc · j) 2.95 := by simp only [dpo, p, lc]; ms; rw [sum_comm]; /-> ⊢ ∑ y ∈ range 54, ∑ x ∈ range 41, z y * Pc x y * (↑x * 2.95 ^ (x - 1)) = ∑ x ∈ range 54, ∑ i ∈ range 41, z x * (Pc i x * (↑i * 2.95 ^ (i - 1))) -/ sr
    simp only [hP, lc, mul_zero, sum_const_zero] at this
    --> this : dpo 41 p 2.95 = 0
    refine (mul_eq_zero_of_left this (2.95^2/2 * (g 2.95 + (g 2.95 - po 41 p 2.95)))).symm.trans ?_
    --> ⊢ dpo 41 p 2.95 * (2.95 ^ 2 / 2 * (g 2.95 + (g 2.95 - po 41 p 2.95))) = …
    rw [dpo, sum_mul]; sc n; cases n <;> simp; /-> n✝ : ℕ;  a✝ : n✝ + 1 ∈ range 41  ⊢ p (n✝ + 1) * ((↑n✝ + 1) * 2.95 ^ n✝) * … = p (n✝ + 1) * (↑n✝ + 1) / 2 * (2.95 ^ (n✝ + 1 + 1) * (g 2.95 + (g 2.95 - po 41 p 2.95))) -/ ring)
  --> b3 : HI IR (fun x => ∑ i ∈ range 41, p i * ↑i / 2 * (↑(i + 1) * x ^ (i + 1 - 1) * (g x + (g x - po 41 p x)) + x ^ (i + 1) * (d x + (d x - dpo 41 p x)))) 0
  have b4 := (b2.add b3).cg (g := fun r => r^2/2 * dpo 41 p r * (d r + (d r - dpo 41 p r)) + po 41 p r * (po 13 w r * (g r + (g r - po 41 p r)))) (fun r => by
    --> r : ℝ
    --> ⊢ r ^ 2 / 2 * dpo 41 p r * (d r + (d r - dpo 41 p r)) + po 41 p r * (po 13 w r * (g r + (g r - po 41 p r))) = ∑ i ∈ range 41, p i * (∑ i_1 ∈ range 13, w i_1 * (r ^ (i + i_1) * (g r + (g r - po 41 p r))) - ↑i * (↑i + 1) / 2 * (r ^ i * (g r + (g r - po 41 p r)))) + ∑ i ∈ range 41, p i * ↑i / 2 * (↑(i + 1) * r ^ (i + 1 - 1) * (g r + (g r - po 41 p r)) + r ^ (i + 1) * (d r + (d r - dpo 41 p r)))
    generalize d r + _ = x; generalize g r + _ = y
    --> x y : ℝ
    --> ⊢ r ^ 2 / 2 * dpo 41 p r * x + po 41 p r * (po 13 w r * y) = ∑ i ∈ range 41, p i * (∑ i_1 ∈ range 13, w i_1 * (r ^ (i + i_1) * y) - ↑i * (↑i + 1) / 2 * (r ^ i * y)) + ∑ i ∈ range 41, p i * ↑i / 2 * (↑(i + 1) * r ^ (i + 1 - 1) * y + r ^ (i + 1) * x)
    rw [dpo, po, mul_sum, sum_mul, sum_mul, ← sum_add_distrib, ← sum_add_distrib]; sc n
    --> n : ℕ;  a✝ : n ∈ range 41
    --> ⊢ r ^ 2 / 2 * (p n * (↑n * r ^ (n - 1))) * x + p n * r ^ n * (po 13 w r * y) = p n * (∑ i ∈ range 13, w i * (r ^ (n + i) * y) - ↑n * (↑n + 1) / 2 * (r ^ n * y)) + p n * ↑n / 2 * (↑(n + 1) * r ^ (n + 1 - 1) * y + r ^ (n + 1) * x)
    rw [show ∑ e ∈ range 13, w e * (r^(n+e) * y) = r^n * y * po 13 w r by unfold po; ms; /-> ⊢ ∑ e ∈ range 13, w e * (r ^ (n + e) * y) = ∑ i ∈ range 13, r ^ n * y * (w i * r ^ i) -/ sr]
    --> ⊢ … = p n * (r ^ n * y * po 13 w r - ↑n * (↑n + 1) / 2 * (r ^ n * y)) + …
    cases n <;> simp only [Nat.add_sub_cancel] <;> push_cast <;> ring) rfl
  --> b4 : HI IR (fun r => r ^ 2 / 2 * dpo 41 p r * (d r + (d r - dpo 41 p r)) + po 41 p r * (po 13 w r * (g r + (g r - po 41 p r)))) (∑ i ∈ range 41, p i * ((∑ i_1 ∈ range 13, w i_1 * lc (range 54) z fun b => T (i + i_1) b + E (i + i_1) b) - ↑i * (↑i + 1) / 2 * lc (range 54) z fun b => T i b + E i b) + 0)
  have b5 := (HI.sum (range 54) fun i hi => (((gm i (mem_range.1 hi)).cm 2).sub (po_mo 54 q i)).cm (q i)).cg (g := fun r => po 54 q r * (2 * g r - po 54 q r)) (fun r => by
    --> r : ℝ
    --> ⊢ po 54 q r * (2 * g r - po 54 q r) = ∑ i ∈ range 54, q i * (2 * (r ^ i * g r) - r ^ i * po 54 q r)
    nth_rw 1 [po]; rw [sum_mul]; sr) rfl
  --> b5 : HI (iv 0 2.95) (fun r => po 54 q r * (2 * g r - po 54 q r)) (∑ i ∈ range 54, q i * (2 * lc (range 54) z (T i) - ∑ d ∈ range 54, rI (i + d) * q d))
  have b6 := (((iv_hi _ _ fun r => r^2/2 * (d r - dpo 41 p r)^2 + po 13 w r * (g r - po 41 p r)^2).add b4).add (b5.cm ε)).le (iv_hi _ _ fun r => r^2/2 * d r^2 + (po 13 w r + ε) * g r^2)
    (ae_of_all _ fun r => by linarith [mul_nonneg e0 (sq_nonneg (g r - po 54 q r))])
  have b7 (n) : ∫ r, r^2 * po 24 (f n) r * g r ∂IR = _ := (HI.sum (range 24) fun d hd => (gm (d+2) (by simp at hd; omega)).cm (f n d)).eq fun r => by unfold po; ms; /-> n : ℕ;  r : ℝ  ⊢ ∑ i ∈ range 24, r ^ 2 * (f n i * r ^ i) * g r = ∑ i ∈ range 24, f n i * (r ^ (i + 2) * g r) -/ sr
  --> b7 : ∀ (n : ℕ), ∫ (r : ℝ), r ^ 2 * po 24 (f n) r * g r ∂IR = ∑ i ∈ range 24, f n i * lc (range 54) z (T (i + 2))
  refine le_trans ?_ b6
  --> ⊢ … ≤ ∫ (x : ℝ), x ^ 2 / 2 * (d x - dpo 41 p x) ^ 2 + po 13 w x * (g x - po 41 p x) ^ 2 ∂iv 0 2.95 + (∑ i ∈ range 41, p i * ((∑ i_1 ∈ range 13, w i_1 * lc (range 54) z fun b => T (i + i_1) b + E (i + i_1) b) - ↑i * (↑i + 1) / 2 * lc (range 54) z fun b => T i b + E i b) + 0) + ε * ∑ i ∈ range 54, q i * (2 * lc (range 54) z (T i) - ∑ d ∈ range 54, rI (i + d) * q d)
  grw [← b1]
  --> ⊢ … ≤ (-qf (range 54) z fun a b => ∑ i ∈ range 30, E (i + 2) a * ∑ j ∈ range 30, B i j * E (j + 2) b) + … + …
  rw [← sub_nonneg, add_zero, neg_add_eq_sub]
  --> ⊢ 0 ≤ (… - qf (range 54) z fun a b => ∑ i ∈ range 30, E (i + 2) a * ∑ j ∈ range 30, B i j * E (j + 2) b) + … - ∑ n ∈ range 10, ∑ m ∈ range 10, k n m * ((∫ (r : ℝ), r ^ 2 * (fun n => po 24 (f n)) n r * g r ∂IR) * ∫ (r : ℝ), r ^ 2 * (fun n => po 24 (f n)) m r * g r ∂IR)
  simp only [b7, mul_left_comm (k _ _), ← mul_sum, p, q]
  simp only [lc_cm (k _ _), lc_cm (f _ _), lc_cm (w _), lc_cm (rI _), lc_cm 2, lc_cm (_/2), lc_sum, lc_sub, lc_mul, qf_sum, qf_sub, qf_add, qf_cm ε]
  exact hM z
end
end PartD
section PartE
open MeasureTheory Finset
noncomputable section
section
variable {ι : Type} [Fintype ι]
def pr (K D : ι → ι → ℝ) : ℝ := ∑ p, ∑ q, K p q * D p q
lemma pr_gram {κ : Type} [Fintype κ] {D : ι → ι → ℝ} {v : κ → ι → ℝ} (h : ∀ p q, D p q = ∑ r, v r p * v r q) (K) : pr K D = ∑ r, qf univ (v r) K := by
  simp only [pr, h, qf]; ms; rw [c3]; /-> ⊢ ∑ c, ∑ a, ∑ b, K a b * (v c a * v c b) = ∑ r, ∑ k, ∑ j, v r k * K k j * v r j -/ sr
lemma pr_sum {κ : Type} (s : Finset κ) (K) (D : κ → ι → ι → ℝ) : pr K (fun p q => ∑ r ∈ s, D r p q) = ∑ r ∈ s, pr K (D r) := by
  simp only [pr]; ms; /-> ⊢ ∑ x, ∑ x_1, ∑ i ∈ s, K x x_1 * D i x x_1 = ∑ r ∈ s, ∑ p, ∑ q, K p q * D r p q -/ rw [c3]
lemma gram {D : ι → ι → ℝ} (s : ∀ p q, D p q = D q p) (h : ∀ z, 0 ≤ qf univ z D) : ∃ (m : ℕ) (v : Fin m → ι → ℝ), ∀ p q, D p q = ∑ r, v r p * v r q := by
  obtain ⟨m, v, e⟩ := (Matrix.posSemidef_iff_eq_sum_vecMulVec (M := Matrix.of D)).1 (.of_dotProduct_mulVec_nonneg (by ext p q; exact s q p) fun z => by
    --> z : ι → ℝ  ⊢ 0 ≤ star z ⬝ᵥ (Matrix.of D).mulVec z
    simpa [qf, dotProduct, Matrix.mulVec, mul_sum, mul_assoc] using h z)
  --> m : ℕ;  v : Fin m → ι → ℝ;  e : Matrix.of D = ∑ i, Matrix.vecMulVec (v i) (star (v i))
  exact ⟨m, v, fun p q => by simpa [Matrix.sum_apply, Matrix.vecMulVec_apply] using congrFun₂ e p q⟩
def G2 (x : ι → ι → ℝ) (p q : ι × ι) : ℝ := x q.1 p.1 * x p.2 q.2
def G1 (x : ι → ι → ℝ) (a c : ι) : ℝ := ∑ b, x b a * x b c
variable [DecidableEq ι]
def X2 (x : ι → ι → ℝ) (p q : ι × ι) : ℝ := if p.2 = q.2 then x p.1 q.1 else 0
def Good (k : ι → ι → ℝ) (K : ι × ι → ι × ι → ℝ) (E : ℝ) (N : ℕ) : Prop :=
  ∃ (T : Finset (ℕ × ℕ × ℕ)) (x y : ℕ × ℕ × ℕ → ι → ι → ℝ) (c : ℕ × ℕ × ℕ → ℝ) (X : ι → ι → ℝ),
  (∀ s : ℝ, s = 1 ∨ s = -1 → ∀ φ : ι × ι → ℝ, (∀ p, φ p.swap = s * φ p) →
    ∑ t ∈ T, (qf univ φ (G2 (x t)) - (2*s+1) * qf univ φ (G2 (y t))) ≤ qf univ φ K + qf univ φ (X2 X)) ∧
  ∀ v, ∑ t ∈ T, (qf univ v (G1 (x t)) + 3 * qf univ v (G1 (y t)) - 2 * c t * qf univ v (x t)) + (N-1) * qf univ v X + (E + ∑ t ∈ T, c t^2)/N * ∑ a, v a^2 ≤ qf univ v k
structure Rpr (ι V : Type) [DecidableEq ι] [AddCommGroup V] [Module ℝ V] (n : ℕ) where
  B : V →ₗ[ℝ] V →ₗ[ℝ] ℝ
  e : Fin n → ι → ι → V →ₗ[ℝ] V
  P : Fin n → Fin n → V →ₗ[ℝ] V
  sy : ∀ u v, B u v = B v u
  ps : ∀ u, 0 ≤ B u u
  ad : ∀ i a c u v, B (e i a c u) v = B u (e i c a v)
  mu : ∀ i a b c d u, e i a b (e i c d u) = if b = c then e i a d u else 0
  cm : ∀ i j, i ≠ j → ∀ a b c d u, e i a b (e j c d u) = e j c d (e i a b u)
  pa : ∀ i j u v, B (P i j u) v = B u (P i j v)
  pp : ∀ i j u, P i j (P i j u) = u
  p3 : ∀ i j k, i ≠ j → i ≠ k → j ≠ k → ∀ u, P i j (P i k u) = P i k (P j k u)
  pe : ∀ i j k a b u, P i j (e k a b u) = e (Equiv.swap i j k) a b (P i j u)
  ex : ∀ i j, i ≠ j → ∀ a b c d u, e i a c (e j b d (P i j u)) = e i a d (e j b c u)
lemma off_comm {n : ℕ} (f : Fin n → Fin n → ℝ) : ∑ i, ∑ j ∈ univ.erase i, f i j = ∑ i, ∑ j ∈ univ.erase i, f j i := sum_comm' (by simp [eq_comm])
namespace Rpr
variable {V : Type} [AddCommGroup V] [Module ℝ V] {n : ℕ} (R : Rpr ι V n)
def pi (i : Fin n) : V →ₗ[ℝ] V := ∑ a, R.e i a a
def Nu : V →ₗ[ℝ] V := ∑ i, R.pi i
def ga (u v : V) (a c : ι) : ℝ := ∑ i, R.B u (R.e i a c v)
def D (u v : V) (p q : ι × ι) : ℝ := ∑ i, ∑ j ∈ univ.erase i, R.B u (R.e i p.1 q.1 (R.e j p.2 q.2 v))
def Pa (s : Fin n → Prop) (u : V) : Prop := ∀ i j, i ≠ j → (s i ↔ s j) → R.P i j u = -u
lemma g1 (o i a c u) : R.B u (R.e i a c u) = R.B (R.e i o a u) (R.e i o c u) := by simp [R.ad, R.mu]
lemma g2 (o) {i j} (h : j ∈ univ.erase i) (a b c d u) : R.B u (R.e i a c (R.e j b d u)) = R.B (R.e i o a (R.e j o b u)) (R.e i o c (R.e j o d u)) := by
  simp [R.ad, R.mu, R.cm j i (ne_of_mem_erase h)]
lemma gp {κ : Type} [Fintype κ] (w : κ → V) (z) : 0 ≤ qf univ z fun p q => R.B (w p) (w q) := by
  refine (R.ps (∑ p, z p • w p)).trans_eq ?_
  --> ⊢ (R.B (∑ p, z p • w p)) (∑ p, z p • w p) = qf univ z fun p q => (R.B (w p)) (w q)
  simp [qf, mul_sum]; rw [sum_comm]; /-> ⊢ ∑ y, ∑ x, z x * (z y * (R.B (w y)) (w x)) = ∑ x, ∑ x_1, z x * (R.B (w x)) (w x_1) * z x_1 -/ sr
lemma pie (i j a c u) : R.pi i (R.e j a c u) = R.e j a c (R.pi i u) := by
  by_cases h : i = j
  --> h : i = j
  · simp [pi, h, R.mu]
  --> h : ¬i = j
  · simp [pi, R.cm i j h]
lemma nue (j a c u) : R.Nu (R.e j a c u) = R.e j a c (R.Nu u) := by simp [Nu, pie]
lemma garn (i) (S : Finset (Fin n)) (hi : i ∉ S) (u) (h : ∀ j ∈ S, ∀ k ∈ S, j ≠ k → R.P j k u = -u) : ∑ j ∈ S, R.B u (R.P i j u) ≤ R.B u u := by
  have a (j) (hj : j ∈ S) : ∑ k ∈ S, R.B u (R.P i j (R.P i k u)) = R.B u u - ∑ k ∈ S, R.B u (R.P i k u) + R.B u (R.P i j u) := by
    rw [← add_sum_erase _ _ hj, R.pp, sum_congr rfl fun k hk => by rw [R.p3 i j k (by grind) (by grind) (by grind), h j hj k (by grind) (by grind)]]
    --> ⊢ (R.B u) u + ∑ k ∈ S.erase j, (R.B u) ((R.P i k) (-u)) = …
    simp [hj]; /-> ⊢ (R.B u) u + ((R.B u) ((R.P i j) u) - ∑ x ∈ S, (R.B u) ((R.P i x) u)) = (R.B u) u - ∑ x ∈ S, (R.B u) ((R.P i x) u) + (R.B u) ((R.P i j) u) -/ ring
  have b := R.ps (u - ∑ j ∈ S, R.P i j u)
  --> b : 0 ≤ (R.B (u - ∑ j ∈ S, (R.P i j) u)) (u - ∑ j ∈ S, (R.P i j) u)
  rw [LinearMap.map_sub₂, LinearMap.map_sum₂] at b
  --> b : 0 ≤ (R.B u) (u - ∑ j ∈ S, (R.P i j) u) - ∑ i_1 ∈ S, (R.B ((R.P i i_1) u)) (u - ∑ j ∈ S, (R.P i j) u)
  simp only [R.pa, map_sub, map_sum, sum_sub_distrib] at b
  --> b : 0 ≤ (R.B u) u - ∑ x ∈ S, (R.B u) ((R.P i x) u) - (∑ x ∈ S, (R.B u) ((R.P i x) u) - ∑ x ∈ S, ∑ x_1 ∈ S, (R.B u) ((R.P i x) ((R.P i x_1) u)))
  rw [sum_congr rfl a] at b
  --> b : 0 ≤ … - (∑ x ∈ S, (R.B u) ((R.P i x) u) - ∑ x ∈ S, ((R.B u) u - ∑ k ∈ S, (R.B u) ((R.P i k) u) + (R.B u) ((R.P i x) u)))
  simp [sum_add_distrib] at b
  --> b : ↑(#S) * ∑ x ∈ S, (R.B u) ((R.P i x) u) ≤ (R.B u) u - ∑ x ∈ S, (R.B u) ((R.P i x) u) + ↑(#S) * (R.B u) u
  nlinarith [Nat.cast_nonneg (α := ℝ) S.card]
lemma sector (o : ι) {k K E} {N : ℕ} (g : 0 < N → Good k K E N) (E0 : E ≤ 0) (K0 : ∀ φ, 0 ≤ qf univ φ K) {s u} (pa : R.Pa s u) (hN : R.Nu u = (N:ℝ) • u) :
    E * R.B u u ≤ pr k (R.ga u u) + pr K (R.D u u) := by
  classical
  have eg : R.ga u u = _ := funext₂ fun a c => sum_congr rfl fun i _ => R.g1 o i a c u
  --> eg : R.ga u u = fun a c => ∑ i, (R.B ((R.e i o a) u)) ((R.e i o c) u)
  have eD : R.D u u = _ := funext₂ fun p q => sum_congr rfl fun i _ => sum_congr rfl fun j h => R.g2 o h _ _ _ _ u
  --> eD : R.D u u = fun p q => ∑ i, ∑ j ∈ univ.erase i, (R.B ((R.e i o p.1) ((R.e j o p.2) u))) ((R.e i o q.1) ((R.e j o q.2) u))
  obtain ⟨m, v, hv⟩ := gram (D := R.ga u u) (fun p q => by rw [eg]; sc i; exact R.sy _ _) (fun z => by rw [eg, ← qf_sum]; /-> z : ι → ℝ  ⊢ 0 ≤ ∑ i, qf univ z fun a c => (R.B ((R.e i o a) u)) ((R.e i o c) u) -/ exact sum_nonneg fun _ _ => R.gp _ _)
  --> m : ℕ;  v : Fin m → ι → ℝ;  hv : ∀ (p q : ι), R.ga u u p q = ∑ r, v r p * v r q
  obtain ⟨m', w, hw⟩ := gram (D := R.D u u) (fun p q => by rw [eD]; sc i j; exact R.sy _ _) (fun z => by
    --> z : ι × ι → ℝ  ⊢ 0 ≤ qf univ z (R.D u u)
    rw [eD, ← qf_sum]; refine sum_nonneg fun _ _ => ?_; rw [← qf_sum]; /-> x✝¹ : Fin n;  x✝ : x✝¹ ∈ univ  ⊢ 0 ≤ ∑ i ∈ univ.erase x✝¹, qf univ z fun p q => (R.B ((R.e x✝¹ o p.1) ((R.e i o p.2) u))) ((R.e x✝¹ o q.1) ((R.e i o q.2) u)) -/ exact sum_nonneg fun _ _ => R.gp _ _)
  --> m' : ℕ;  w : Fin m' → ι × ι → ℝ;  hw : ∀ (p q : ι × ι), R.D u u p q = ∑ r, w r p * w r q
  clear eg eD
  have tr : ∑ r, ∑ a, v r a^2 = N * R.B u u := by
    rw [sum_comm]; simp only [pow_two, ← hv, ga]; rw [sum_comm]; /-> ⊢ ∑ y, ∑ x, (R.B u) ((R.e y x x) u) = ↑N * (R.B u) u -/ simpa [Nu, pi] using congrArg (R.B u) hN
  rcases N.eq_zero_or_pos with rfl | N0
  --> g : 0 < 0 → Good k K E 0;  hN : R.Nu u = ↑0 • u;  tr : ∑ r, ∑ a, v r a ^ 2 = ↑0 * (R.B u) u
  · have z (r a) : v r a = 0 := by
      rw [Nat.cast_zero, zero_mul, ← Fintype.sum_prod_type', sum_eq_zero_iff_of_nonneg (fun _ _ => sq_nonneg _)] at tr
      --> tr : ∀ i ∈ univ, v i.1 i.2 ^ 2 = 0
      simpa using tr (r,a)
    rw [pr_gram hw]; simp only [pr, hv, z, mul_zero, sum_const_zero, zero_add]
    --> ⊢ E * (R.B u) u ≤ ∑ r, qf univ (w r) K
    exact (mul_nonpos_of_nonpos_of_nonneg E0 (R.ps _)).trans (sum_nonneg fun _ _ => K0 _)
  --> N0 : N > 0
  obtain ⟨T, x, y, c, X, h2, h1⟩ := g N0
  --> T : Finset (ℕ × ℕ × ℕ);  x y : ℕ × ℕ × ℕ → ι → ι → ℝ;  c : ℕ × ℕ × ℕ → ℝ;  X : ι → ι → ℝ
  --> h2 : ∀ (s : ℝ), s = 1 ∨ s = -1 → ∀ (φ : ι × ι → ℝ), (∀ (p : ι × ι), φ p.swap = s * φ p) → ∑ t ∈ T, (qf univ φ (G2 (x t)) - (2 * s + 1) * qf univ φ (G2 (y t))) ≤ qf univ φ K + qf univ φ (X2 X)
  --> h1 : ∀ (v : ι → ℝ), ∑ t ∈ T, (qf univ v (G1 (x t)) + 3 * qf univ v (G1 (y t)) - 2 * c t * qf univ v (x t)) + (↑N - 1) * qf univ v X + (E + ∑ t ∈ T, c t ^ 2) / ↑N * ∑ a, v a ^ 2 ≤ qf univ v k
  have sw (p q : ι × ι) : R.D u u p.swap q.swap = R.D u u p q := by
    rw [D, off_comm]; sc i; /-> i : Fin n;  a✝ : i ∈ univ  ⊢ ∑ j ∈ univ.erase i, (R.B u) ((R.e j p.swap.1 q.swap.1) ((R.e i p.swap.2 q.swap.2) u)) = ∑ j ∈ univ.erase i, (R.B u) ((R.e i p.1 q.1) ((R.e j p.2 q.2) u)) -/ exact sum_congr rfl fun j h => congrArg _ (R.cm _ _ (ne_of_mem_erase h) ..)
  let σ (r : Fin m' × Bool) : ℝ := if r.2 then 1 else -1
  let φ (r : Fin m' × Bool) (p : ι × ι) := (w r.1 p + σ r * w r.1 p.swap)/2
  have sφ (r p) : φ r p.swap = σ r * φ r p := by simp only [φ, σ, Prod.swap_swap]; /-> ⊢ (w r.1 p.swap + (if r.2 = true then 1 else -1) * w r.1 p) / 2 = (if r.2 = true then 1 else -1) * ((w r.1 p + (if r.2 = true then 1 else -1) * w r.1 p.swap) / 2) -/ split <;> ring
  have hφ (p q) : R.D u u p q = ∑ r, φ r p * φ r q := by
    trans (R.D u u p q + R.D u u p.swap q.swap)/2
    --> ⊢ R.D u u p q = (R.D u u p q + R.D u u p.swap q.swap) / 2
    · rw [sw]; /-> ⊢ R.D u u p q = (R.D u u p q + R.D u u p q) / 2 -/ ring
    --> ⊢ (R.D u u p q + R.D u u p.swap q.swap) / 2 = ∑ r, φ r p * φ r q
    rw [hw, hw, ← sum_add_distrib, sum_div, Fintype.sum_prod_type]; sc r; simp [φ, σ]; /-> r : Fin m';  a✝ : r ∈ univ  ⊢ (w r p * w r q + w r p.swap * w r q.swap) / 2 = (w r p + w r p.swap) / 2 * ((w r q + w r q.swap) / 2) + (w r p + -w r p.swap) / 2 * ((w r q + -w r q.swap) / 2) -/ ring
  have ct : pr (X2 X) (R.D u u) = (N-1) * pr X (R.ga u u) := by
    have (a c : ι) : ∑ b, R.D u u (a,b) (c,b) = (N-1) * R.ga u u a c := by
      simp only [D, ga]; rw [sum_comm, mul_sum]; sc i; rw [sum_comm]
      --> i : Fin n;  a✝ : i ∈ univ
      --> ⊢ ∑ y ∈ univ.erase i, ∑ x, (R.B u) ((R.e i a c) ((R.e y x x) u)) = (↑N - 1) * (R.B u) ((R.e i a c) u)
      have := congrArg (fun v => R.B u (R.e i a c v)) hN
      --> this : (R.B u) ((R.e i a c) (R.Nu u)) = (R.B u) ((R.e i a c) (↑N • u))
      simp [Nu, pi] at this
      --> this : ∑ x, ∑ x_1, (R.B u) ((R.e i a c) ((R.e x x_1 x_1) u)) = ↑N * (R.B u) ((R.e i a c) u)
      rw [sum_erase_eq_sub (mem_univ _), this]; simp [R.mu, apply_ite (R.B u)]; /-> ⊢ ↑N * (R.B u) ((R.e i a c) u) - (R.B u) ((R.e i a c) u) = (↑N - 1) * (R.B u) ((R.e i a c) u) -/ ring
    simp only [pr, X2, Fintype.sum_prod_type, ite_mul, zero_mul, sum_ite_eq, mem_univ, if_true]
    --> ⊢ ∑ x, ∑ x_1, ∑ x_2, X x x_2 * R.D u u (x, x_1) (x_2, x_1) = (↑N - 1) * ∑ p, ∑ q, X p q * R.ga u u p q
    ms; sc a; rw [sum_comm]; sc c; rw [← mul_sum, this]; /-> h1 : ∀ (v : ι → ℝ), ∑ t ∈ T, (… - 2 * c✝ t * qf univ v (x t)) + (↑N - 1) * qf univ v X + (E + ∑ t ∈ T, c✝ t ^ 2) / ↑N * ∑ a, v a ^ 2 ≤ qf univ v k;  a : ι;  a✝¹ : a ∈ univ;  c : ι;  a✝ : c ∈ univ  ⊢ X a c * ((↑N - 1) * R.ga u u a c) = (↑N - 1) * (X a c * R.ga u u a c) -/ ring
  let O (x : ι → ι → ℝ) (i) (u : V) := ∑ a, ∑ c, x a c • R.e i a c u
  have oo (x i j v) : R.B (O x i u) (O x j v) = ∑ c, ∑ a, ∑ b, ∑ d, x c a * x b d * R.B u (R.e i a c (R.e j b d v)) := by
    simp only [O, LinearMap.map_sum₂, LinearMap.map_smul₂, R.ad]
    --> ⊢ ∑ x_1, ∑ x_2, x x_1 x_2 • (R.B u) ((R.e i x_2 x_1) (∑ a, ∑ c, x a c • (R.e j a c) v)) = …
    simp only [map_sum, map_smul, smul_eq_mul]; ms; /-> ⊢ ∑ x_1, ∑ x_2, ∑ x_3, ∑ i_1, x x_1 x_2 * (x x_3 i_1 * (R.B u) ((R.e i x_2 x_1) ((R.e j x_3 i_1) v))) = … -/ sr
  have o0 (x) : pr x (R.ga u u) = ∑ i, R.B u (O x i u) := by unfold ga; rw [pr_sum]; /-> ⊢ (∑ r, pr x fun a c => (R.B u) ((R.e r a c) u)) = ∑ i, (R.B u) (O x i u) -/ simp [O, pr]
  have o1 (x) : pr (G1 x) (R.ga u u) = ∑ i, R.B (O x i u) (O x i u) := by
    unfold ga; rw [pr_sum]; sc i; simp [oo, R.mu, apply_ite (R.B u), pr, G1, sum_mul]; /-> i : Fin n;  a✝ : i ∈ univ  ⊢ ∑ x_1, ∑ q, ∑ i_1, x i_1 x_1 * x i_1 q * (R.B u) ((R.e i x_1 q) u) = ∑ x_1, ∑ x_2, ∑ x_3, x x_1 x_2 * x x_1 x_3 * (R.B u) ((R.e i x_2 x_3) u) -/ rw [c3]
  have o2 (x i j v) : pr (G2 x) (fun p q => R.B u (R.e i p.1 q.1 (R.e j p.2 q.2 v))) = R.B (O x i u) (O x j v) := by
    simp only [oo, pr, G2, Fintype.sum_prod_type]; /-> ⊢ ∑ x_1, ∑ x_2, ∑ x_3, ∑ x_4, x x_3 x_1 * x x_2 x_4 * (R.B u) ((R.e i x_1 x_3) ((R.e j x_2 x_4) v)) = ∑ c, ∑ a, ∑ b, ∑ d, x c a * x b d * (R.B u) ((R.e i a c) ((R.e j b d) v)) -/ rw [c3]
  have o3 (x) : pr (G2 x) (R.D u u) = ∑ i, ∑ j, R.B (O x i u) (O x j u) - ∑ i, R.B (O x i u) (O x i u) := by
    unfold D; simp only [pr_sum, o2]; /-> ⊢ ∑ x_1, ∑ x_2 ∈ univ.erase x_1, (R.B (O x x_1 u)) (O x x_2 u) = … -/ simp
  have o4 (x) : ∑ r, σ r * qf univ (φ r) (G2 x) = ∑ i, ∑ j ∈ univ.erase i, R.B (O x i u) (O x j (R.P i j u)) := by
    trans pr (G2 x) fun p q => R.D u u p q.swap
    --> ⊢ ∑ r, σ r * qf univ (φ r) (G2 x) = pr (G2 x) fun p q => R.D u u p q.swap
    · simp only [pr, hφ, sφ, qf]; ms; rw [← c3]; /-> ⊢ ∑ a, ∑ b, ∑ c, σ c * (φ c a * G2 x a b * φ c b) = ∑ x_1, ∑ x_2, ∑ i, G2 x x_1 x_2 * (φ i x_1 * (σ i * φ i x_2)) -/ sr
    --> ⊢ (pr (G2 x) fun p q => R.D u u p q.swap) = ∑ i, ∑ j ∈ univ.erase i, (R.B (O x i u)) (O x j ((R.P i j) u))
    unfold D; simp only [pr_sum, ← o2]; sc i; /-> i : Fin n;  a✝ : i ∈ univ  ⊢ (∑ r ∈ univ.erase i, pr (G2 x) fun p q => (R.B u) ((R.e i p.1 q.swap.1) ((R.e r p.2 q.swap.2) u))) = ∑ x_1 ∈ univ.erase i, pr (G2 x) fun p q => (R.B u) ((R.e i p.1 q.1) ((R.e x_1 p.2 q.2) ((R.P i x_1) u))) -/ exact sum_congr rfl fun j h => by simp [R.ex i j (ne_of_mem_erase h).symm]
  have po (x i j k) : R.P i j (O x k u) = O x (Equiv.swap i j k) (R.P i j u) := by simp [O, R.pe]
  have orn (x i) : O x i (-u) = -O x i u := by simp [O]
  have sgl (x) (c : ℝ) : 0 ≤ pr (G2 x) (R.D u u) + pr (G1 x) (R.ga u u) - 2 * c * pr x (R.ga u u) + c^2 * R.B u u := by
    have := R.ps (∑ i, O x i u - c • u)
    --> this : 0 ≤ (R.B (∑ i, O x i u - c • u)) (∑ i, O x i u - c • u)
    rw [LinearMap.map_sub₂, LinearMap.map_sum₂] at this
    --> this : 0 ≤ ∑ i, (R.B (O x i u)) (∑ i, O x i u - c • u) - (R.B (c • u)) (∑ i, O x i u - c • u)
    simp [R.sy _ u, ← mul_sum] at this
    --> this : c * (∑ x_1, (R.B u) (O x x_1 u) - c * (R.B u) u) ≤ ∑ x_1, ∑ x_2, (R.B (O x x_1 u)) (O x x_2 u) - c * ∑ i, (R.B u) (O x i u)
    rw [o3, o1, o0]; /-> ⊢ 0 ≤ ∑ i, ∑ j, (R.B (O x i u)) (O x j u) - ∑ i, (R.B (O x i u)) (O x i u) + ∑ i, (R.B (O x i u)) (O x i u) - 2 * c * ∑ i, (R.B u) (O x i u) + c ^ 2 * (R.B u) u -/ linarith
  have trp (x) : 2 * ∑ r, σ r * qf univ (φ r) (G2 x) + pr (G2 x) (R.D u u) ≤ 3 * pr (G1 x) (R.ga u u) := by
    let z (i) : ℝ := if s i then 1 else -1
    have a := R.ps (∑ i, z i • O x i u)
    --> a : 0 ≤ (R.B (∑ i, z i • O x i u)) (∑ i, z i • O x i u)
    rw [LinearMap.map_sum₂] at a
    --> a : 0 ≤ ∑ i, (R.B (z i • O x i u)) (∑ i, z i • O x i u)
    have b (i) := R.garn i {j | ¬(s i ↔ s j)} (by simp) (O x i u) fun j hj k hk ne => by
      --> g : 0 < N → Good k✝ K E N;  h1 : ∀ (v : ι → ℝ), … ≤ qf univ v k✝;  i j : Fin n
      --> hj : j ∈ {j | ¬(s i ↔ s j)};  k : Fin n;  hk : k ∈ {j | ¬(s i ↔ s j)};  ne : j ≠ k
      --> ⊢ (R.P j k) (O x i u) = -O x i u
      simp at hj hk
      --> hj : ¬(s i ↔ s j);  hk : ¬(s i ↔ s k)
      rw [po, Equiv.swap_apply_of_ne_of_ne (by rintro rfl; tauto) (by rintro rfl; tauto), pa j k ne (by tauto), orn]
    --> b : ∀ (i : Fin n), ∑ j with ¬(s i ↔ s j), (R.B (O x i u)) ((R.P i j) (O x i u)) ≤ (R.B (O x i u)) (O x i u)
    refine (le_add_of_nonneg_right a).trans ?_
    --> ⊢ … + ∑ i, (R.B (z i • O x i u)) (∑ i, z i • O x i u) ≤ 3 * pr (G1 x) (R.ga u u)
    rw [o4, o3, o1, mul_sum, mul_sum, ← sum_sub_distrib, ← sum_add_distrib, ← sum_add_distrib]
    --> ⊢ ∑ x_1, (2 * ∑ j ∈ univ.erase x_1, (R.B (O x x_1 u)) (O x j ((R.P x_1 j) u)) + (∑ j, (R.B (O x x_1 u)) (O x j u) - (R.B (O x x_1 u)) (O x x_1 u)) + (R.B (z x_1 • O x x_1 u)) (∑ i, z i • O x i u)) ≤ ∑ i, 3 * (R.B (O x i u)) (O x i u)
    refine sum_le_sum fun i _ => le_trans (le_of_eq ?_) (show 2 * ∑ j ∈ {j | ¬(s i ↔ s j)}, R.B (O x i u) (R.P i j (O x i u)) + R.B (O x i u) (O x i u) ≤ _ by linarith [b i])
    --> h2 : ∀ (s : ℝ), s = 1 ∨ s = -1 → ∀ (φ : ι × ι → ℝ), (∀ (p : ι × ι), φ p.swap = s * φ p) → ∑ t ∈ T, (qf univ φ (G2 (x✝¹ t)) - (2 * s + 1) * qf univ φ (G2 (y t))) ≤ qf univ φ K + qf univ φ (X2 X)
    --> h1 : ∀ (v : ι → ℝ), ∑ t ∈ T, (qf univ v (G1 (x✝¹ t)) + 3 * qf univ v (G1 (y t)) - 2 * c t * qf univ v (x✝¹ t)) + (↑N - 1) * qf univ v X + … ≤ qf univ v k
    --> i : Fin n;  x✝ : i ∈ univ
    --> ⊢ 2 * ∑ j ∈ univ.erase i, (R.B (O x i u)) (O x j ((R.P i j) u)) + (∑ j, (R.B (O x i u)) (O x j u) - (R.B (O x i u)) (O x i u)) + (R.B (z i • O x i u)) (∑ i, z i • O x i u) = 2 * ∑ j with ¬(s i ↔ s j), (R.B (O x i u)) ((R.P i j) (O x i u)) + (R.B (O x i u)) (O x i u)
    have := sum_congr (s₁ := univ.erase i) (f := fun j => 2 * R.B (O x i u) (O x j (R.P i j u)) + R.B (O x i u) (O x j u) + R.B (z i • O x i u) (z j • O x j u))
      (g := fun j => 2 * if ¬(s i ↔ s j) then R.B (O x i u) (R.P i j (O x i u)) else 0) rfl fun j h => by
        --> j : Fin n;  h : j ∈ univ.erase i
        --> ⊢ 2 * … + (R.B (O x i u)) (O x j u) + (R.B (z i • O x i u)) (z j • O x j u) = 2 * if ¬(s i ↔ s j) then … else 0
        have := pa i j (ne_of_mem_erase h).symm
        --> this : (s i ↔ s j) → (R.P i j) u = -u
        by_cases a : s i <;> by_cases b : s j <;> simp [a, b] at this <;> simp [z, a, b, po, this, orn] <;> ring
    --> this : ∑ j ∈ univ.erase i, (2 * (R.B (O x i u)) (O x j ((R.P i j) u)) + (R.B (O x i u)) (O x j u) + (R.B (z i • O x i u)) (z j • O x j u)) = ∑ j ∈ univ.erase i, 2 * if ¬(s i ↔ s j) then (R.B (O x i u)) ((R.P i j) (O x i u)) else 0
    have zz : R.B (z i • O x i u) (z i • O x i u) = R.B (O x i u) (O x i u) := by by_cases a : s i <;> simp [z, a]
    simp only [sum_add_distrib, ← mul_sum, sum_erase_eq_sub (mem_univ i), zz, iff_self, not_true, if_false, sum_filter, map_sum] at this ⊢
    --> this : 2 * ∑ i_1, (R.B (O x i u)) (O x i_1 ((R.P i i_1) u)) + ∑ x_1, (R.B (O x i u)) (O x x_1 u) + ∑ x_1, (R.B (z i • O x i u)) (z x_1 • O x x_1 u) - (2 * (R.B (O x i u)) (O x i ((R.P i i) u)) + (R.B (O x i u)) (O x i u) + (R.B (O x i u)) (O x i u)) = (2 * ∑ i_1, if ¬(s i ↔ s i_1) then (R.B (O x i u)) ((R.P i i_1) (O x i u)) else 0) - 2 * 0
    --> ⊢ 2 * (∑ j, … - (R.B (O x i u)) (O x i ((R.P i i) u))) + … + ∑ x_1, (R.B (z i • O x i u)) (z x_1 • O x x_1 u) = (2 * ∑ a, if ¬(s i ↔ s a) then (R.B (O x i u)) ((R.P i a) (O x i u)) else 0) + (R.B (O x i u)) (O x i u)
    linarith
  have a2 := sum_le_sum (s := univ) fun r _ => h2 (σ r) (by simp only [σ]; split <;> simp) (φ r) (sφ r)
  --> a2 : ∑ i, ∑ t ∈ T, (qf univ (φ i) (G2 (x t)) - (2 * σ i + 1) * qf univ (φ i) (G2 (y t))) ≤ ∑ i, (qf univ (φ i) K + qf univ (φ i) (X2 X))
  have a1 := sum_le_sum (s := univ) fun r _ => h1 (v r)
  --> a1 : ∑ i, (∑ t ∈ T, (qf univ (v i) (G1 (x t)) + 3 * qf univ (v i) (G1 (y t)) - 2 * c t * qf univ (v i) (x t)) + (↑N - 1) * qf univ (v i) X + (E + ∑ t ∈ T, c t ^ 2) / ↑N * ∑ a, v i a ^ 2) ≤ ∑ i, qf univ (v i) k
  rw [sum_comm] at a2; rw [sum_add_distrib, sum_add_distrib, sum_comm] at a1
  --> a2 : ∑ y_1 ∈ T, ∑ x_1, (qf univ (φ x_1) (G2 (x y_1)) - (2 * σ x_1 + 1) * qf univ (φ x_1) (G2 (y y_1))) ≤ …
  --> a1 : ∑ y_1 ∈ T, ∑ x_1, (qf univ (v x_1) (G1 (x y_1)) + 3 * qf univ (v x_1) (G1 (y y_1)) - 2 * c y_1 * qf univ (v x_1) (x y_1)) + ∑ x, (↑N - 1) * qf univ (v x) X + ∑ x, (E + ∑ t ∈ T, c t ^ 2) / ↑N * ∑ a, v x a ^ 2 ≤ ∑ i, qf univ (v i) k
  have a3 := sum_nonneg (s := T) fun t _ => sgl (x t) (c t)
  --> a3 : 0 ≤ ∑ i ∈ T, (pr (G2 (x i)) (R.D u u) + pr (G1 (x i)) (R.ga u u) - 2 * c i * pr (x i) (R.ga u u) + c i ^ 2 * (R.B u) u)
  have a4 := sum_le_sum (s := T) fun t _ => trp (y t)
  --> a4 : ∑ i ∈ T, (2 * ∑ r, σ r * qf univ (φ r) (G2 (y i)) + pr (G2 (y i)) (R.D u u)) ≤ ∑ i ∈ T, 3 * pr (G1 (y i)) (R.ga u u)
  simp only [add_mul, one_mul, mul_assoc, sum_add_distrib, sum_sub_distrib, ← mul_sum, ← sum_mul, ← pr_gram hv, ← pr_gram hφ, tr] at a1 a2 a3 a4
  --> a1 : ∑ x_1 ∈ T, pr (G1 (x x_1)) (R.ga u u) + 3 * ∑ i ∈ T, pr (G1 (y i)) (R.ga u u) - 2 * ∑ i ∈ T, c i * pr (x i) (R.ga u u) + (↑N - 1) * pr X (R.ga u u) + (E + ∑ t ∈ T, c t ^ 2) / ↑N * (↑N * (R.B u) u) ≤ pr k (R.ga u u)
  --> a2 : ∑ x_1 ∈ T, pr (G2 (x x_1)) (R.D u u) - (2 * ∑ i ∈ T, ∑ i_1, σ i_1 * qf univ (φ i_1) (G2 (y i)) + ∑ x ∈ T, pr (G2 (y x)) (R.D u u)) ≤ pr K (R.D u u) + pr (X2 X) (R.D u u)
  --> a3 : 0 ≤ ∑ x_1 ∈ T, pr (G2 (x x_1)) (R.D u u) + ∑ x_1 ∈ T, pr (G1 (x x_1)) (R.ga u u) - 2 * ∑ i ∈ T, c i * pr (x i) (R.ga u u) + (∑ i ∈ T, c i ^ 2) * (R.B u) u
  --> a4 : 2 * ∑ i ∈ T, ∑ r, σ r * qf univ (φ r) (G2 (y i)) + ∑ x ∈ T, pr (G2 (y x)) (R.D u u) ≤ 3 * ∑ i ∈ T, pr (G1 (y i)) (R.ga u u)
  rw [← mul_assoc _ (N:ℝ), div_mul_cancel₀ _ (by positivity)] at a1
  --> a1 : … + (E + ∑ t ∈ T, c t ^ 2) * (R.B u) u ≤ pr k (R.ga u u)
  linarith
lemma all (o : ι) {k K E} (g : ∀ N ≤ n, 0 < N → Good k K E N) (E0 : E ≤ 0) (K0 : ∀ φ, 0 ≤ qf univ φ K) {s u} (pa : R.Pa s u) :
    E * R.B u u ≤ pr k (R.ga u u) + pr K (R.D u u) := by
  have pc (i j v) : R.pi i (R.pi j v) = R.pi j (R.pi i v) := by rw [pi.eq_1 R j]; /-> ⊢ (R.pi i) ((∑ a, R.e j a a) v) = (∑ a, R.e j a a) ((R.pi i) v) -/ simp [pie]
  have p2 (i v) : R.pi i (R.pi i v) = R.pi i v := by simp [pi, R.mu]
  have de (S : Finset (Fin n)) : ∃ w : ℕ → V, (∀ N, S.card < N → w N = 0) ∧ ∑ N ∈ range (S.card+1), w N = u ∧ ∀ N, ∑ i ∈ S, R.pi i (w N) = (N:ℝ) • w N := by
    induction S using Finset.cons_induction with
    --> ⊢ ∃ w, (∀ (N : ℕ), #∅ < N → w N = 0) ∧ ∑ N ∈ range (#∅ + 1), w N = u ∧ ∀ (N : ℕ), ∑ i ∈ ∅, (R.pi i) (w N) = ↑N • w N
    | empty => exact ⟨fun N => if N = 0 then u else 0, by simp; omega, by simp, fun N => by cases N <;> simp⟩
    | cons i S h ih =>
      --> i : Fin n;  h : i ∉ S
      --> ih : ∃ w, (∀ (N : ℕ), #S < N → w N = 0) ∧ ∑ N ∈ range (#S + 1), w N = u ∧ ∀ (N : ℕ), ∑ i ∈ S, (R.pi i) (w N) = ↑N • w N
      --> ⊢ ∃ w, (∀ (N : ℕ), #(cons i S h) < N → w N = 0) ∧ ∑ N ∈ range (#(cons i S h) + 1), w N = u ∧ ∀ (N : ℕ), ∑ i ∈ cons i S h, (R.pi i) (w N) = ↑N • w N
      obtain ⟨w, a, b, c⟩ := ih
      --> w : ℕ → V;  a : ∀ (N : ℕ), #S < N → w N = 0;  b : ∑ N ∈ range (#S + 1), w N = u
      --> c : ∀ (N : ℕ), ∑ i ∈ S, (R.pi i) (w N) = ↑N • w N
      simp only [card_cons, sum_cons]
      --> ⊢ ∃ w, (∀ (N : ℕ), #S + 1 < N → w N = 0) ∧ ∑ x ∈ range (#S + 1 + 1), w x = u ∧ ∀ (N : ℕ), (R.pi i) (w N) + ∑ i ∈ S, (R.pi i) (w N) = ↑N • w N
      refine ⟨fun N => (w N - R.pi i (w N)) + if N = 0 then 0 else R.pi i (w (N-1)), fun N l => by simp [a N (by omega), a (N-1) (by omega)], ?_, fun N => ?_⟩
      --> ⊢ ∑ x ∈ range (#S + 1 + 1), (fun N => w N - (R.pi i) (w N) + if N = 0 then 0 else (R.pi i) (w (N - 1))) x = u
      · rw [sum_add_distrib, sum_range_succ, sum_range_succ' _ (_+1)]; /-> ⊢ ∑ x ∈ range (#S + 1), (w x - (R.pi i) (w x)) + (w (#S + 1) - (R.pi i) (w (#S + 1))) + ((∑ k ∈ range (#S + 1), if k + 1 = 0 then 0 else (R.pi i) (w (k + 1 - 1))) + if 0 = 0 then 0 else (R.pi i) (w (0 - 1))) = u -/ simp [a, b]
      --> N : ℕ
      --> ⊢ (R.pi i) ((fun N => w N - (R.pi i) (w N) + if N = 0 then 0 else (R.pi i) (w (N - 1))) N) + ∑ i_1 ∈ S, (R.pi i_1) ((fun N => w N - (R.pi i) (w N) + if N = 0 then 0 else (R.pi i) (w (N - 1))) N) = ↑N • (fun N => w N - (R.pi i) (w N) + if N = 0 then 0 else (R.pi i) (w (N - 1))) N
      · cases N <;> simp [pc _ i, p2, sum_add_distrib, ← map_sum, c]; /-> ⊢ (R.pi i) (w n✝) + ((↑n✝ + 1) • w (n✝ + 1) - (↑n✝ + 1) • (R.pi i) (w (n✝ + 1)) + ↑n✝ • (R.pi i) (w n✝)) = (↑n✝ + 1) • (w (n✝ + 1) - (R.pi i) (w (n✝ + 1))) + (↑n✝ + 1) • (R.pi i) (w n✝) -/ module
  obtain ⟨w, -, b, c⟩ := de univ
  --> w : ℕ → V;  b : ∑ N ∈ range (#univ + 1), w N = u;  c : ∀ (N : ℕ), ∑ i, (R.pi i) (w N) = ↑N • w N
  replace c (N) : R.Nu (w N) = (N:ℝ) • w N := by simpa [Nu] using c N
  simp only [card_univ, Fintype.card_fin] at b
  --> b : ∑ x ∈ range (n + 1), w x = u
  have dg (f : V →ₗ[ℝ] V) (h : ∀ v, R.Nu (f v) = f (R.Nu v)) : R.B u (f u) = ∑ N ∈ range (n+1), R.B (w N) (f (w N)) := by
    rw [← b, LinearMap.map_sum₂]; refine sum_congr rfl fun N hN => ?_
    --> N : ℕ;  hN : N ∈ range (n + 1)  ⊢ (R.B (w N)) (f (∑ x ∈ range (n + 1), w x)) = (R.B (w N)) (f (w N))
    rw [map_sum, map_sum]; refine sum_eq_single_of_mem N hN fun M _ ne => ?_
    --> M : ℕ;  x✝ : M ∈ range (n + 1);  ne : M ≠ N  ⊢ (R.B (w N)) (f (w M)) = 0
    have : R.B (R.Nu (w N)) (f (w M)) = R.B (w N) (R.Nu (f (w M))) := by simp [Nu, pi, R.ad]
    simpa [h, c, ne.symm] using this
  have e1 : R.ga u u = fun a c => ∑ N ∈ range (n+1), R.ga (w N) (w N) a c := by
    ext a c; unfold ga; rw [sum_comm]; sc i; /-> a c : ι;  i : Fin n;  a✝ : i ∈ univ  ⊢ (R.B u) ((R.e i a c) u) = ∑ x ∈ range (n + 1), (R.B (w x)) ((R.e i a c) (w x)) -/ exact dg _ (by simp [nue])
  have e2 : R.D u u = fun a c => ∑ N ∈ range (n+1), R.D (w N) (w N) a c := by
    ext a c; unfold D; rw [sum_comm]; sc i; rw [sum_comm]; sc j; /-> a c : ι × ι;  i : Fin n;  a✝¹ : i ∈ univ;  j : Fin n;  a✝ : j ∈ univ.erase i  ⊢ (R.B u) ((R.e i a.1 c.1) ((R.e j a.2 c.2) u)) = ∑ x ∈ range (n + 1), (R.B (w x)) ((R.e i a.1 c.1) ((R.e j a.2 c.2) (w x))) -/ exact dg (R.e _ _ _ ∘ₗ R.e _ _ _) (by simp [nue])
  rw [e1, e2, pr_sum, pr_sum, show R.B u u = _ from dg .id (by simp), mul_sum, ← sum_add_distrib]
  --> ⊢ ∑ i ∈ range (n + 1), E * (R.B (w i)) (LinearMap.id (w i)) ≤ ∑ x ∈ range (n + 1), (pr k (R.ga (w x) (w x)) + pr K (R.D (w x) (w x)))
  refine sum_le_sum fun N hN => R.sector o (g N (by simp at hN; omega)) E0 K0 (s := s) (fun i j ne h => eq_neg_of_add_eq_zero_left ?_) (c N)
  --> N : ℕ;  hN : N ∈ range (n + 1);  i j : Fin n;  ne : i ≠ j;  h : s i ↔ s j
  --> ⊢ (R.P i j) (w N) + w N = 0
  have pn (v) : R.Nu (R.P i j v) = R.P i j (R.Nu v) := by
    simp [Nu, pi, R.pe]; /-> ⊢ ∑ x, ∑ c, (R.e x c c) ((R.P i j) v) = ∑ x, ∑ x_1, (R.e ((Equiv.swap i j) x) x_1 x_1) ((R.P i j) v) -/ exact (Equiv.sum_comp (Equiv.swap i j) _).symm
  exact (iSupIndep_iff_finset_sum_eq_zero_imp_eq_zero _).1 ((Module.End.eigenspaces_iSupIndep R.Nu).comp (Nat.cast_injective (R := ℝ))) (range (n+1)) (fun N => R.P i j (w N) + w N)
    (fun N _ => by simp [pn, c]) (by simp [sum_add_distrib, ← map_sum, b, pa i j ne h]) N hN
end Rpr
end
open Function
section
variable {n : ℕ} {F : Cf n → ℝ} {h : Space → ℝ}
lemma Nice.sl (k : Nice F) (x i) : Nice fun y => F (update x i y) := k.comp (measurable_update x) fun y => by simpa using norm_le_pi_norm (update x i y) i
lemma Nice.sl2 (k : Nice F) (x) {i j} (ne : i ≠ j) : Nice fun p : Space × Space => F (update (update x i p.1) j p.2) := k.comp (by fun_prop) fun p =>
  norm_prod_le_iff.2 ⟨by simpa [ne] using norm_le_pi_norm (update (update x i p.1) j p.2) i, by simpa using norm_le_pi_norm (update (update x i p.1) j p.2) j⟩
lemma Nice.at {X : Type} [NormedAddCommGroup X] [MeasurableSpace X] {h : X → ℝ} (k : Nice F) (l : Nice h) (T : Cf n → X) (m : Measurable T := by fun_prop) : Nice fun x => h (T x) * F x :=
  l.2.1.elim fun C c => k.mulb (l.1.comp m) C fun _ _ => c _
def mg (i : Fin n) (h : Space → ℝ) (F : Cf n → ℝ) (x : Cf n) : ℝ := h (x i) * ∫ y, F (update x i y)
lemma Nice.mg (k : Nice F) (l : Nice h) (i) : Nice (mg i h F) := by
  obtain ⟨a, ⟨C, b⟩, R, c⟩ := k
  --> a : Measurable F;  C : ℝ;  b : ∀ (x : Cf n), |F x| ≤ C;  R : ℝ;  c : ∀ (x : Cf n), F x ≠ 0 → ‖x‖ ≤ R
  obtain ⟨a', ⟨C', b'⟩, R', c'⟩ := l
  --> a' : Measurable h;  C' : ℝ;  b' : ∀ (x : Space), |h x| ≤ C';  R' : ℝ
  --> c' : ∀ (x : Space), h x ≠ 0 → ‖x‖ ≤ R'
  refine ⟨(a'.comp (measurable_pi_apply i)).mul (a.comp measurable_update').stronglyMeasurable.integral_prod_right'.measurable,
    ⟨C' * ∫ y : Space, C * if ‖y‖ ≤ R then 1 else 0, fun x => norm_mul_le_of_le (α := ℝ) (b' _) (norm_integral_le_of_norm_le ((nice_ball R).cm C).int (ae_of_all _ fun y => ?_))⟩, max R R', fun x hx => ?_⟩
  --> x : Cf n;  y : Space  ⊢ ‖F (update x i y)‖ ≤ C * if ‖y‖ ≤ R then 1 else 0
  · split_ifs with l
    --> l : ‖y‖ ≤ R  ⊢ ‖F (update x i y)‖ ≤ C * 1
    · simpa using b _
    --> l : ¬‖y‖ ≤ R  ⊢ ‖F (update x i y)‖ ≤ C * 0
    · simp; by_contra z; /-> z : ¬F (update x i y) = 0  ⊢ False -/ exact l (by simpa using (norm_le_pi_norm _ i).trans (c _ z))
  --> x : Cf n;  hx : _root_.mg i h F x ≠ 0  ⊢ ‖x‖ ≤ max R R'
  obtain ⟨y, hy⟩ := exists_ne_zero_of_integral_ne_zero (right_ne_zero_of_mul hx)
  --> y : Space;  hy : F (update x i y) ≠ 0
  have : Nonempty (Fin n) := ⟨i⟩
  refine (pi_norm_le_iff_of_nonempty _).2 fun j => ?_
  --> j : Fin n  ⊢ ‖x j‖ ≤ max R R'
  by_cases e : j = i
  --> e : j = i
  · exact e ▸ le_max_of_le_right (c' _ (left_ne_zero_of_mul hx))
  --> e : ¬j = i
  · exact le_max_of_le_left (by simpa [e] using (norm_le_pi_norm _ j).trans (c _ hy))
lemma mg_int (k : Nice F) (l : Nice h) (o : ∫ y, h y = 1) (i) : ∫ x, mg i h F x = ∫ x, F x :=
  slice_eq i (k.mg l i).int k.int fun x => by simp [mg, integral_mul_const, o]
lemma perm_mp {α β : Type} [Fintype α] [Fintype β] (σ : α ≃ β) : MeasurePreserving (fun x : β → Space => x ∘ σ) volume volume :=
  (volume_measurePreserving_piCongrLeft (fun _ => Space) σ).symm
lemma perm_int {α β : Type} [Fintype α] [Fintype β] (σ : α ≃ β) (F : (α → Space) → ℝ) : ∫ x : β → Space, F (x ∘ σ) = ∫ x, F x :=
  (volume_measurePreserving_piCongrLeft (fun _ => Space) σ).symm.integral_comp' F
lemma Nice.perm (k : Nice F) (σ : Equiv.Perm (Fin n)) : Nice fun x : Cf n => F (x ∘ σ) := k.comp (perm_mp σ).measurable fun x =>
  (pi_norm_le_iff_of_nonneg (norm_nonneg _)).2 fun j => by simpa using norm_le_pi_norm (x ∘ σ) (σ.symm j)
def NS (n : ℕ) : Submodule ℝ (Cf n → ℝ) where
  carrier := {F | Nice F}
  add_mem' := Nice.add
  zero_mem' := Nice.zero
  smul_mem' c _ h := Nice.cm h c
lemma ni (u : NS n) : Nice u.1 := u.2
variable {ι : Type} [Fintype ι] [DecidableEq ι] {f : ι → Space → ℝ} (nf : ∀ a, Nice (f a)) (orn : ∀ a b, ∫ y, f a y * f b y = if a = b then 1 else 0)
def eo (i : Fin n) (a c : ι) : NS n →ₗ[ℝ] NS n where
  toFun u := ⟨mg i (f a) fun x => f c (x i) * u.1 x, ((ni u).at (nf c) (· i)).mg (nf a) i⟩
  map_add' u v := by ext x; /-> x : Cf n  ⊢ ↑⟨mg i (f a) fun x => f c (x i) * ↑(u + v) x, ⋯⟩ x = ↑(⟨mg i (f a) fun x => f c (x i) * ↑u x, ⋯⟩ + ⟨mg i (f a) fun x => f c (x i) * ↑v x, ⋯⟩) x -/ simp [mg, mul_add, integral_add ((nf c).mul ((ni u).sl x i)).int ((nf c).mul ((ni v).sl x i)).int]
  map_smul' t u := by ext x; /-> x : Cf n  ⊢ ↑⟨mg i (f a) fun x => f c (x i) * ↑(t • u) x, ⋯⟩ x = ↑((RingHom.id ℝ) t • ⟨mg i (f a) fun x => f c (x i) * ↑u x, ⋯⟩) x -/ simp [mg, mul_left_comm _ t, integral_const_mul]
lemma eo_ap (i : Fin n) (a c u x) : (eo nf i a c u).1 x = f a (x i) * ∫ y, f c y * u.1 (update x i y) := by simp [eo, mg]
lemma eo2 {i j : Fin n} (ne : i ≠ j) (a b c d u x) : (eo nf i a c (eo nf j b d u)).1 x = f a (x i) * f b (x j) * ∫ p : Space × Space, f c p.1 * f d p.2 * u.1 (update (update x i p.1) j p.2) ∂volume.prod volume := by
  rw [integral_prod _ (((nf c).tens (nf d)).mul ((ni u).sl2 x ne)).int]
  --> ⊢ … = f a (x i) * f b (x j) * ∫ (x_1 : Space), ∫ (y : Space), f c (x_1, y).1 * f d (x_1, y).2 * ↑u (update (update x i (x_1, y).1) j (x_1, y).2) ∂volume ∂volume
  simp [eo_ap, ne.symm, mul_assoc, integral_const_mul, mul_left_comm _ (f b (x j))]
def rep (n : ℕ) : Rpr ι (NS n) n where
  B := LinearMap.mk₂ ℝ (fun u v => ∫ x, u.1 x * v.1 x) (fun u w v => (((ni u).mul (ni v)).int.hi.add ((ni w).mul (ni v)).int.hi).eq (by simp [add_mul]))
    (by simp [mul_assoc, integral_const_mul]) (fun u w v => (((ni u).mul (ni w)).int.hi.add ((ni u).mul (ni v)).int.hi).eq (by simp [mul_add])) (fun c u v => by simp [mul_left_comm _ c, integral_const_mul])
  e := eo nf
  P i j := ⟨⟨fun u => ⟨fun x => u.1 (x ∘ Equiv.swap i j), (ni u).perm _⟩, fun _ _ => rfl⟩, fun _ _ => rfl⟩
  sy := by simp [mul_comm]
  ps u := integral_nonneg fun _ => mul_self_nonneg _
  ad i a c u v := slice_eq i ((ni _).mul (ni _)).int ((ni _).mul (ni _)).int fun x => by
    --> ⊢ ∫ (y : Space), ↑((eo nf i a c) u) (update x i y) * ↑v (update x i y) = ∫ (y : Space), ↑u (update x i y) * ↑((eo nf i c a) v) (update x i y)
    simp only [eo_ap, update_self, update_idem, mul_right_comm (f a _), ← mul_assoc, integral_mul_const]; /-> ⊢ (∫ (a_1 : Space), f a a_1 * ↑v (update x i a_1)) * ∫ (y : Space), f c y * ↑u (update x i y) = (∫ (a : Space), ↑u (update x i a) * f c a) * ∫ (y : Space), f a y * ↑v (update x i y) -/ simp only [mul_comm]
  mu i a b c d u := by ext x; /-> x : Cf n  ⊢ ↑((eo nf i a b) ((eo nf i c d) u)) x = ↑(if b = c then (eo nf i a d) u else 0) x -/ split_ifs with h <;> simp [eo_ap, ← mul_assoc, integral_mul_const, orn, h]
  cm i j ne a b c d u := by ext x; rw [eo2 nf ne, eo2 nf ne.symm, ← integral_prod_swap]; /-> x : Cf n  ⊢ f a (x i) * f c (x j) * ∫ (z : Space × Space), f b z.swap.1 * f d z.swap.2 * ↑u (update (update x i z.swap.1) j z.swap.2) ∂volume.prod volume = f c (x j) * f a (x i) * ∫ (p : Space × Space), f d p.1 * f b p.2 * ↑u (update (update x j p.1) i p.2) ∂volume.prod volume -/ simp [update_comm ne, mul_comm]
  pa i j u v := by refine Eq.trans ?_ (perm_int (Equiv.swap i j) _); /-> ⊢ ((LinearMap.mk₂ ℝ (fun u v => ∫ (x : Cf n), ↑u x * ↑v x) ⋯ ⋯ ⋯ ⋯) ({ toFun := fun u => ⟨fun x => ↑u (x ∘ ⇑(Equiv.swap i j)), ⋯⟩, map_add' := ⋯, map_smul' := ⋯ } u)) v = ∫ (x : Fin n → Space), ↑u (x ∘ ⇑(Equiv.swap i j)) * ↑({ toFun := fun u => ⟨fun x => ↑u (x ∘ ⇑(Equiv.swap i j)), ⋯⟩, map_add' := ⋯, map_smul' := ⋯ } v) (x ∘ ⇑(Equiv.swap i j)) -/ simp [comp_def]
  pp i j u := by ext x; /-> x : Cf n  ⊢ ↑({ toFun := fun u => ⟨fun x => ↑u (x ∘ ⇑(Equiv.swap i j)), ⋯⟩, map_add' := ⋯, map_smul' := ⋯ } ({ toFun := fun u => ⟨fun x => ↑u (x ∘ ⇑(Equiv.swap i j)), ⋯⟩, map_add' := ⋯, map_smul' := ⋯ } u)) x = ↑u x -/ simp [comp_def]
  p3 i j k a b c u := by ext x; refine congrArg u.1 (funext fun l => congrArg x ?_); simp only [Equiv.swap_apply_def]; /-> x : Cf n;  l : Fin n  ⊢ (if (if l = i then k else if l = k then i else l) = i then j else if (if l = i then k else if l = k then i else l) = j then i else if l = i then k else if l = k then i else l) = if (if l = j then k else if l = k then j else l) = i then k else if (if l = j then k else if l = k then j else l) = k then i else if l = j then k else if l = k then j else l -/ grind
  pe i j k a b u := by ext x; /-> x : Cf n  ⊢ ↑({ toFun := fun u => ⟨fun x => ↑u (x ∘ ⇑(Equiv.swap i j)), ⋯⟩, map_add' := ⋯, map_smul' := ⋯ } ((eo nf k a b) u)) x = ↑((eo nf ((Equiv.swap i j) k) a b) ({ toFun := fun u => ⟨fun x => ↑u (x ∘ ⇑(Equiv.swap i j)), ⋯⟩, map_add' := ⋯, map_smul' := ⋯ } u)) x -/ simp [eo_ap, update_comp_equiv]
  ex i j ne a b c d u := by
    --> ⊢ (eo nf i a c) ((eo nf j b d) ({ toFun := fun u => ⟨fun x => ↑u (x ∘ ⇑(Equiv.swap i j)), ⋯⟩, map_add' := ⋯, map_smul' := ⋯ } u)) = (eo nf i a d) ((eo nf j b c) u)
    ext x; rw [eo2 nf ne, eo2 nf ne, ← integral_prod_swap]; congr 2; ext p
    --> x : Cf n;  p : Space × Space
    --> ⊢ f c p.swap.1 * f d p.swap.2 * ↑… (update (update x i p.swap.1) j p.swap.2) = f d p.1 * f c p.2 * ↑u (update (update x i p.1) j p.2)
    refine congrArg₂ _ (mul_comm _ _) (congrArg u.1 (funext fun l => ?_))
    --> l : Fin n
    --> ⊢ (update (update x i p.swap.1) j p.swap.2 ∘ ⇑(Equiv.swap i j)) l = update (update x i p.1) j p.2 l
    simp only [comp, update_apply, Equiv.swap_apply_def, Prod.swap]; /-> ⊢ (if (if l = i then j else if l = j then i else l) = j then p.1 else if (if l = i then j else if l = j then i else l) = i then p.2 else x (if l = i then j else if l = j then i else l)) = if l = j then p.2 else if l = i then p.1 else x l -/ grind
include nf orn in
lemma many (o : ι) {k K E} (g : ∀ N ≤ n, 0 < N → Good k K E N) (E0 : E ≤ 0) (K0 : ∀ φ, 0 ≤ qf univ φ K) {up} (nF : Nice F) (pa : Pauli up F)
    {H : Fin n → Cf n → ℝ} (iH : ∀ i, Integrable (H i)) (h1 : ∀ i x, qf univ (fun a => ∫ y, f a y * F (update x i y)) k ≤ ∫ y, H i (update x i y))
    {V : Space × Space → ℝ} (nV : Nice V) (h2 : ∀ G : Space × Space → ℝ, Nice G → qf univ (fun a : ι × ι => ∫ p, f a.1 p.1 * f a.2 p.2 * G p ∂volume.prod volume) K ≤ ∫ p, V p * G p^2 ∂volume.prod volume) :
    E * ∫ x, F x^2 ≤ ∑ i, ((∫ x, H i x) + ∑ j ∈ univ.erase i, ∫ x, V (x i, x j) * F x^2) := by
  let u : NS n := ⟨F, nF⟩
  let R := rep nf orn n
  have a := R.all o g E0 K0 (s := fun i => i.1 < up) (u := u) fun i j a b => Subtype.ext (funext (pa i j a b))
  --> a : E * (R.B u) u ≤ pr k (R.ga u u) + pr K (R.D u u)
  have q {κ : Type} [Fintype κ] (K) (w : κ → NS n) (c : Cf n → ℝ) (z : Cf n → κ → ℝ) (h : ∀ p x, (w p).1 x = c x * z x p) : HI volume (fun x => c x * c x * qf univ (z x) K) (pr K fun p q => R.B (w p) (w q)) :=
    (HI.su fun p => HI.su fun q => ((ni (w p)).mul (ni (w q))).int.hi.cm (K p q)).cg (fun x => by simp only [h, qf]; ms; sr) rfl
  have o1 : ∫ y, f o y * f o y = 1 := by simp [orn]
  have no := (nf o).mul (nf o)
  --> no : Nice fun x => f o x * f o x
  unfold Rpr.ga Rpr.D at a; simp only [pr_sum] at a
  --> a : E * (R.B u) u ≤ (∑ r, pr k fun p q => (R.B u) ((R.e r p q) u)) + ∑ x, ∑ r ∈ univ.erase x, pr K fun p q => (R.B u) ((R.e x p.1 q.1) ((R.e r p.2 q.2) u))
  rw [sum_add_distrib]
  --> ⊢ E * ∫ (x : Cf n), F x ^ 2 ≤ (∑ x, ∫ (x_1 : Cf n), H x x_1) + ∑ x, ∑ j ∈ univ.erase x, ∫ (x_1 : Cf n), V (x_1 x, x_1 j) * F x_1 ^ 2
  refine le_trans (by simp [R, rep, u, pow_two]) (a.trans (add_le_add (sum_le_sum fun i _ => ?_) (sum_le_sum fun i _ => sum_le_sum fun j h => ?_)))
  --> i : Fin n;  x✝ : i ∈ univ  ⊢ (pr k fun p q => (R.B u) ((R.e i p q) u)) ≤ ∫ (x : Cf n), H i x
  · have b := q k (fun a => R.e i o a u) _ _ fun a x => eo_ap nf i o a u x
    --> b : HI volume (fun x => f o (x i) * f o (x i) * qf univ (fun a => ∫ (y : Space), f a y * ↑u (update x i y)) k) (pr k fun p q => (R.B ((R.e i o p) u)) ((R.e i o q) u))
    simp only [R.g1 o i _ _ u]; rw [← b.e]
    --> ⊢ ∫ (x : Cf n), f o (x i) * f o (x i) * qf univ (fun a => ∫ (y : Space), f a y * ↑u (update x i y)) k ≤ ∫ (x : Cf n), H i x
    exact slice_le i b.i (iH i) fun x => by simpa [integral_mul_const, o1] using h1 i x
  --> i : Fin n;  x✝ : i ∈ univ;  j : Fin n;  h : j ∈ univ.erase i
  --> ⊢ (pr K fun p q => (R.B u) ((R.e i p.1 q.1) ((R.e j p.2 q.2) u))) ≤ ∫ (x : Cf n), V (x i, x j) * F x ^ 2
  · have ne := (ne_of_mem_erase h).symm
    --> ne : i ≠ j
    have b := q K (fun a => R.e i o a.1 (R.e j o a.2 u)) _ _ fun a x => eo2 nf ne o o a.1 a.2 u x
    --> b : HI volume (fun x => f o (x i) * f o (x j) * (f o (x i) * f o (x j)) * qf univ (fun a => ∫ (p : Space × Space), f a.1 p.1 * f a.2 p.2 * ↑u (update (update x i p.1) j p.2) ∂volume.prod volume) K) (pr K fun p q => (R.B ((R.e i o p.1) ((R.e j o p.2) u))) ((R.e i o q.1) ((R.e j o q.2) u)))
    have c := nF.sq.at nV fun x => (x i, x j)
    --> c : Nice fun x => V (x i, x j) * F x ^ 2
    simp only [R.g2 o h _ _ _ _ u]; rw [← mg_int c no o1 j, ← mg_int (c.mg no j) no o1 i]
    --> ⊢ (pr K fun p q => (R.B ((R.e i o p.1) ((R.e j o p.2) u))) ((R.e i o q.1) ((R.e j o q.2) u))) ≤ ∫ (x : Cf n), mg i (fun x => f o x * f o x) (mg j (fun x => f o x * f o x) fun x => V (x i, x j) * F x ^ 2) x
    refine b.le ((c.mg no j).mg no i).int.hi (ae_of_all _ fun x => (mul_le_mul_of_nonneg_left (h2 _ (nF.sl2 x ne)) (mul_self_nonneg _)).trans_eq ?_)
    --> x : Cf n
    --> ⊢ f o (x i) * f o (x j) * (f o (x i) * f o (x j)) * ∫ (p : Space × Space), V p * F (update (update x i p.1) j p.2) ^ 2 ∂volume.prod volume = …
    rw [integral_prod _ (nV.mul (nF.sl2 x ne).sq).int]; simp [mg, ne, ne.symm, integral_const_mul]; /-> ⊢ … * ∫ (x_1 : Space), ∫ (y : Space), V (x_1, y) * F (update (update x i x_1) j y) ^ 2 ∂volume ∂volume = f o (x i) * f o (x i) * (f o (x j) * f o (x j) * ∫ (a : Space) (y : Space), V (a, y) * F (update (update x i a) j y) ^ 2) -/ ring
end
end
end PartE
section PartF
open MeasureTheory Finset Function
noncomputable section
def ga (t s : ℝ) : ℝ := Real.exp (-s/t) / (t * √t)
lemma ga_hi {a b : ℝ} (ha : 0 < a) (hb : 0 < b) (x y : Space) : HI volume (fun z => ga a (‖z-x‖^2) * ga b (‖z-y‖^2)) (Real.pi * √Real.pi * ga (a+b) (‖x-y‖^2)) := by
  have e := GaussianFourier.integral_rexp_neg_mul_sq_norm (V := Space) (b := (a+b)/(a*b)) (by positivity)
  --> e : ∫ (v : Space), Real.exp (-((a + b) / (a * b)) * ‖v‖ ^ 2) = (Real.pi / ((a + b) / (a * b))) ^ (↑(Module.finrank ℝ Space) / 2)
  refine (((HI.mk (.of_integral_ne_zero (by rw [e]; positivity)) e).mp (measurePreserving_sub_right volume ((b/(a+b)) • x + (a/(a+b)) • y))).cm (Real.exp (-‖x-y‖^2/(a+b)) / (a*√a*(b*√b)))).cg (fun z => ?_) ?_
  --> z : Space
  --> ⊢ … = Real.exp (-‖x - y‖ ^ 2 / (a + b)) / (a * √a * (b * √b)) * Real.exp (-((a + b) / (a * b)) * ‖z - ((b / (a + b)) • x + (a / (a + b)) • y)‖ ^ 2)
  · rw [ga, ga, div_mul_div_comm, div_mul_eq_mul_div, ← Real.exp_add, ← Real.exp_add]; congr 2
    --> ⊢ -‖z - x‖ ^ 2 / a + -‖z - y‖ ^ 2 / b = -‖x - y‖ ^ 2 / (a + b) + -((a + b) / (a * b)) * …
    simp [n2]; field_simp; ring
  --> ⊢ Real.pi * √Real.pi * ga (a + b) (‖x - y‖ ^ 2) = Real.exp (-‖x - y‖ ^ 2 / (a + b)) / (a * √a * (b * √b)) * (Real.pi / ((a + b) / (a * b))) ^ (↑(Module.finrank ℝ Space) / 2)
  · rw [show (Module.finrank ℝ Space : ℝ)/2 = 1+1/2 by simp; norm_num, Real.rpow_add (by positivity), ← Real.sqrt_eq_rpow, Real.rpow_one, Real.sqrt_div' _ (by positivity), Real.sqrt_div' _ (by positivity), Real.sqrt_mul ha.le, ga]; /-> ⊢ Real.pi * √Real.pi * (Real.exp (-‖x - y‖ ^ 2 / (a + b)) / ((a + b) * √(a + b))) = … * (Real.pi / ((a + b) / (a * b)) * (√Real.pi / (√(a + b) / (√a * √b)))) -/ field_simp
lemma ons {a b : ℝ} (ha : 0 < a) (hb : 0 < b) (q : ℝ) {n m} (x : Cf n) (y : Cf m) :
    0 ≤ ∑ i, ∑ j, ga (a+a) (‖x i-x j‖^2) - 2 * q * ∑ i, ∑ j, ga (a+b) (‖x i-y j‖^2) + q^2 * ∑ i, ∑ j, ga (b+b) (‖y i-y j‖^2) := by
  have := (((HI.su fun i => HI.su fun j => ga_hi ha ha (x i) (x j)).sub ((HI.su fun i => HI.su fun j => ga_hi ha hb (x i) (y j)).cm (2*q))).add ((HI.su fun i => HI.su fun j => ga_hi hb hb (y i) (y j)).cm (q^2))).nn fun z => by
    --> z : Space
    --> ⊢ 0 ≤ ∑ i, ∑ i_1, ga a (‖z - x i‖ ^ 2) * ga a (‖z - x i_1‖ ^ 2) - 2 * q * ∑ i, ∑ i_1, ga a (‖z - x i‖ ^ 2) * ga b (‖z - y i_1‖ ^ 2) + q ^ 2 * ∑ i, ∑ i_1, ga b (‖z - y i‖ ^ 2) * ga b (‖z - y i_1‖ ^ 2)
    simp only [← sum_mul_sum]; /-> ⊢ 0 ≤ (∑ i, ga a (‖z - x i‖ ^ 2)) * ∑ i, ga a (‖z - x i‖ ^ 2) - 2 * q * ((∑ i, ga a (‖z - x i‖ ^ 2)) * ∑ j, ga b (‖z - y j‖ ^ 2)) + q ^ 2 * ((∑ j, ga b (‖z - y j‖ ^ 2)) * ∑ j, ga b (‖z - y j‖ ^ 2)) -/ linarith [sq_nonneg (∑ i, ga a (‖z-x i‖^2) - q * ∑ i, ga b (‖z-y i‖^2))]
  --> this : 0 ≤ ∑ i, ∑ i_1, Real.pi * √Real.pi * ga (a + a) (‖x i - x i_1‖ ^ 2) - 2 * q * ∑ i, ∑ i_1, Real.pi * √Real.pi * ga (a + b) (‖x i - y i_1‖ ^ 2) + q ^ 2 * ∑ i, ∑ i_1, Real.pi * √Real.pi * ga (b + b) (‖y i - y i_1‖ ^ 2)
  simp only [← mul_sum] at this
  --> this : 0 ≤ Real.pi * √Real.pi * ∑ i, ∑ i_1, ga (a + a) (‖x i - x i_1‖ ^ 2) - 2 * q * (Real.pi * √Real.pi * ∑ i, ∑ i_1, ga (a + b) (‖x i - y i_1‖ ^ 2)) + q ^ 2 * (Real.pi * √Real.pi * ∑ i, ∑ i_1, ga (b + b) (‖y i - y i_1‖ ^ 2))
  exact nonneg_of_mul_nonneg_right (a := Real.pi * √Real.pi) (by linarith) (by positivity)
def px (A : ℕ) (k : ℕ) : ℕ := (if k = 0 then 569545 else if k = 1 then 81323 else 1388811) / 3^A % 3
def Rn (A : Fin 13) : Space := WithLp.toLp 2 fun k : Fin 3 => 4.172 * ((px A k : ℝ) - 1)
lemma nuc_eq : nuclei = List.ofFn fun A => (10, Rn A) := by
  simp only [nuclei, List.ofFn_succ, List.ofFn_zero, List.cons.injEq, Prod.mk.injEq, true_and, and_true]
  and_intros <;> (ext k; fin_cases k <;> norm_num [Rn, px])
def ds (A B : ℕ) : ℝ := 4.172^2 * ∑ k ∈ range 3, ((px A k : ℝ) - px B k)^2
lemma ds_eq (A B) : ‖Rn A - Rn B‖^2 = ds A B := by simp [n2, Rn, ds, sum_range_succ]; /-> ⊢ (4.172 * (↑(px (↑A) 0) - 1) - 4.172 * (↑(px (↑B) 0) - 1)) ^ 2 + (4.172 * (↑(px (↑A) 1) - 1) - 4.172 * (↑(px (↑B) 1) - 1)) ^ 2 + (4.172 * (↑(px (↑A) 2) - 1) - 4.172 * (↑(px (↑B) 2) - 1)) ^ 2 = 4.172 ^ 2 * ((↑(px (↑A) 0) - ↑(px (↑B) 0)) ^ 2 + (↑(px (↑A) 1) - ↑(px (↑B) 1)) ^ 2 + (↑(px (↑A) 2) - ↑(px (↑B) 2)) ^ 2) -/ ring
lemma Rn_far {A B} (h : A ≠ B) : 5.90005 ≤ ‖Rn A - Rn B‖ := by
  have : 2 ≤ ∑ k ∈ range 3, ((px A k : ℤ) - px B k)^2 := by revert A B; /-> ⊢ ∀ {A B : Fin 13}, A ≠ B → 2 ≤ ∑ k ∈ range 3, (↑(px (↑A) k) - ↑(px (↑B) k)) ^ 2 -/ decide +kernel
  have : 2 ≤ ∑ k ∈ range 3, ((px A k : ℝ) - px B k)^2 := by exact_mod_cast this
  exact le_of_sq_le_sq (by rw [ds_eq, ds]; linarith) (norm_nonneg _)
lemma Rn_near (A B) : ‖Rn A - Rn B‖ ≤ 12 := by
  have : ∑ k ∈ range 3, ((px A k : ℤ) - px B k)^2 ≤ 8 := by revert A B; /-> ⊢ ∀ (A B : Fin 13), ∑ k ∈ range 3, (↑(px (↑A) k) - ↑(px (↑B) k)) ^ 2 ≤ 8 -/ decide +kernel
  have : ∑ k ∈ range 3, ((px A k : ℝ) - px B k)^2 ≤ 8 := by exact_mod_cast this
  exact le_of_sq_le_sq (by rw [ds_eq, ds]; linarith) (by norm_num)
lemma Rn_one {A B} {x : Space} (h : ‖x - Rn A‖ ≤ 2.95) (k : ‖x - Rn B‖ ≤ 2.95) : A = B := by
  by_contra e; /-> e : ¬A = B  ⊢ False -/ linarith [Rn_far e, norm_sub_le_norm_sub_add_norm_sub (Rn A) x (Rn B), norm_sub_rev x (Rn A)]
lemma nuc_rep {n} (R : Cf n) : nuclearRepulsion (List.ofFn fun A => (10, R A)) = ∑ A, ∑ B, 50/‖R A - R B‖ := by
  induction n with
  --> R : Cf 0
  | zero => simp [nuclearRepulsion]
  | succ n ih =>
    --> ih : ∀ (R : Cf n), nuclearRepulsion (List.ofFn fun A => (10, R A)) = ∑ A, ∑ B, 50 / ‖R A - R B‖
    --> R : Cf (n + 1)
    rw [List.ofFn_succ, nuclearRepulsion, ih]
    --> ⊢ (List.map (fun m => (10, R 0).1 * m.1 / ‖(10, R 0).2 - m.2‖) (List.ofFn fun i => (10, R i.succ))).sum + ∑ A, ∑ B, 50 / ‖R A.succ - R B.succ‖ = ∑ A, ∑ B, 50 / ‖R A - R B‖
    simp [Fin.sum_univ_succ, List.sum_ofFn, sum_add_distrib, norm_sub_rev _ (R 0), div_eq_mul_inv, ← mul_sum]; /-> ⊢ 10 * 10 * ∑ i, ‖R 0 - R i.succ‖⁻¹ + 50 * ∑ i, ∑ i_1, ‖R i.succ - R i_1.succ‖⁻¹ = 50 * (∑ i, ‖R 0 - R i.succ‖⁻¹ + (∑ i, ‖R 0 - R i.succ‖⁻¹ + ∑ i, ∑ i_1, ‖R i.succ - R i_1.succ‖⁻¹)) -/ ring
def pot {α : Type} [Fintype α] (x : α → Space) : ℝ := ∑ i, ∑ j, 1/2 * (1/‖x i - x j‖) - ∑ i, ∑ A, 10 * (1/‖x i - Rn A‖) + ∑ A, ∑ B, 50/‖Rn A - Rn B‖
lemma pot_eq {n} (x : Cf n) : coulomb nuclei x + nuclearRepulsion nuclei = pot x := by
  rw [nuc_eq, nuc_rep, coulomb, pot, sum_sub_distrib]; congr 2
  --> ⊢ ∑ x_1, ∑ j < x_1, 1 / ‖x x_1 - x j‖ = ∑ i, ∑ j, 1 / 2 * (1 / ‖x i - x j‖)
  · have a : ∑ i, ∑ j ∈ Iio i, 1/‖x i - x j‖ = ∑ i, ∑ j ∈ Ioi i, 1/‖x j - x i‖ := sum_comm' (by simp)
    have b := sum_sum_Ioi_add_eq_sum_sum_off_diag fun i j => 1/‖x i - x j‖
    --> b : ∑ i, ∑ j > i, (1 / ‖x j - x i‖ + 1 / ‖x i - x j‖) = ∑ i, ∑ j ∈ {i}ᶜ, 1 / ‖x j - x i‖
    have c (i) : ∑ j ∈ {i}ᶜ, 1/‖x i - x j‖ = ∑ j, 1/‖x i - x j‖ := sum_subset (subset_univ _) (by simp)
    have d : ∑ i, ∑ j ∈ Iio i, 1/‖x i - x j‖ = ∑ i, ∑ j ∈ Ioi i, 1/‖x i - x j‖ := by rw [a]; sc i j; /-> i : Fin n;  a✝¹ : i ∈ univ;  j : Fin n;  a✝ : j ∈ Ioi i  ⊢ 1 / ‖x j - x i‖ = 1 / ‖x i - x j‖ -/ rw [norm_sub_rev]
    have e : ∑ i, ∑ j ∈ {i}ᶜ, 1/‖x j - x i‖ = ∑ i, ∑ j, 1/‖x i - x j‖ := by sc i; rw [← c]; sc j; /-> i : Fin n;  a✝¹ : i ∈ univ;  j : Fin n;  a✝ : j ∈ {i}ᶜ  ⊢ 1 / ‖x j - x i‖ = 1 / ‖x i - x j‖ -/ rw [norm_sub_rev]
    simp only [sum_add_distrib, ← mul_sum] at b ⊢; /-> b : ∑ x_1, ∑ x_2 > x_1, 1 / ‖x x_2 - x x_1‖ + ∑ x_1, ∑ x_2 > x_1, 1 / ‖x x_1 - x x_2‖ = ∑ i, ∑ j ∈ {i}ᶜ, 1 / ‖x j - x i‖  ⊢ ∑ x_1, ∑ j < x_1, 1 / ‖x x_1 - x j‖ = 1 / 2 * ∑ i, ∑ i_1, 1 / ‖x i - x i_1‖ -/ linarith
  --> ⊢ ∑ x_1, (List.map (fun n => n.1 / ‖x x_1 - n.2‖) (List.ofFn fun A => (10, Rn A))).sum = ∑ i, ∑ A, 10 * (1 / ‖x i - Rn A‖)
  · simp only [List.map_ofFn, List.sum_ofFn, comp]; /-> ⊢ ∑ x_1, ∑ x_2, 10 / ‖x x_1 - Rn x_2‖ = ∑ i, ∑ A, 10 * (1 / ‖x i - Rn A‖) -/ sr
def pd {α : Type} [Fintype α] [DecidableEq α] (i : α) (k : Fin 3) (F : (α → Space) → ℝ) (x : α → Space) : ℝ := fderiv ℝ F x (Pi.single i (ee k))
lemma pd_upd {α : Type} [Fintype α] [DecidableEq α] {F : (α → Space) → ℝ} (h : Differentiable ℝ F) (x i k y) : dd k (fun y => F (update x i y)) y = pd i k F (update x i y) := by
  refine (congrArg (· (ee k)) ((h _).hasFDerivAt.comp y (hasFDerivAt_update x y)).fderiv).trans (congrArg (fderiv ℝ F _) (funext fun j => ?_))
  --> j : α
  --> ⊢ ↑(ContinuousLinearMap.pi (Pi.single i (ContinuousLinearMap.id ℝ Space))) (ee k) j = Pi.single i (ee k) j
  by_cases e : j = i
  --> e : j = i
  · subst e; /-> ⊢ ↑(ContinuousLinearMap.pi (Pi.single j (ContinuousLinearMap.id ℝ Space))) (ee k) j = Pi.single j (ee k) j -/ simp
  --> e : ¬j = i
  · simp [e]
lemma pd_nice {n} {F : Cf n → ℝ} (h : ContDiff ℝ 1 F) (c : HasCompactSupport F) (i k) : Nice (pd i k F) :=
  .of ((h.continuous_fderiv one_ne_zero).clm_apply continuous_const) (c.fderiv_apply ℝ _)
lemma Nice.pot {n} {F : Cf n → ℝ} (h : Nice F) : Integrable fun x => pot x * F x :=
  ((((HI.su fun i => HI.su fun j => (h.coul2 i j).hi.cm (1/2)).sub (HI.su fun i => HI.su fun A => (h.coul1 i (Rn A)).hi.cm 10)).add (h.int.hi.cm (∑ A, ∑ B, 50/‖Rn A - Rn B‖))).cg (fun x => by
    --> ⊢ _root_.pot x * F x = ∑ i, ∑ i_1, 1 / 2 * (1 / ‖x i - x i_1‖ * F x) - ∑ i, ∑ i_1, 10 * (1 / ‖x i - Rn i_1‖ * F x) + (∑ A, ∑ B, 50 / ‖Rn A - Rn B‖) * F x
    simp only [_root_.pot, add_mul, sub_mul, sum_mul, mul_assoc]) rfl).i
lemma en_eq (F) : (molecule 130 65 nuclei).energy F = ∫ x, ∑ i, ∑ k, pd i k F x^2 / 2 + pot x * F x^2 := by
  simp only [Particles.energy, kinetic, molecule, pot_eq, mul_one, pd]
lemma bl_nn (x) : 0 ≤ bl x := by unfold bl; /-> ⊢ 0 ≤ if ‖x‖ ≤ 2.95 then 1 else 0 -/ positivity
lemma bl_sum {x A} (h : ‖x - Rn A‖ ≤ 2.95) (f : Fin 13 → ℝ) : ∑ B, f B * bl (x - Rn B) = f A := by
  rw [Fintype.sum_eq_single A fun B ne => by rw [bl, if_neg fun k => ne (Rn_one k h), mul_zero]]; /-> ⊢ f A * bl (x - Rn A) = f A -/ simp [bl, h]
lemma bl_le (x) {c : ℝ} (h : 0 ≤ c) : ∑ B, c * bl (x - Rn B) ≤ c := by
  by_cases e : ∃ A, ‖x - Rn A‖ ≤ 2.95
  --> e : ∃ A, ‖x - Rn A‖ ≤ 2.95
  · exact (bl_sum e.choose_spec _).le
  --> e : ¬∃ A, ‖x - Rn A‖ ≤ 2.95
  · simpa [bl, not_exists.1 e]
lemma lower {ι : Type} [Fintype ι] [DecidableEq ι] {f : ι → Space → ℝ} (nf : ∀ a, Nice (f a)) (orn : ∀ a b, ∫ y, f a y * f b y = if a = b then 1 else 0)
    (o : ι) {k K E} (g : ∀ N ≤ 130, 0 < N → Good k K E N) (E0 : E ≤ 0) (K0 : ∀ φ, 0 ≤ qf univ φ K) {u : ℝ → ℝ} (cu : Continuous u)
    (h1 : ∀ G, ContDiff ℝ 1 G → qf univ (fun a => ∫ y, f a y * G y) k ≤ ∫ y, hden u G y)
    {V : Space × Space → ℝ} (nV : Nice V) (h2 : ∀ G : Space × Space → ℝ, Nice G → qf univ (fun a : ι × ι => ∫ p, f a.1 p.1 * f a.2 p.2 * G p ∂volume.prod volume) K ≤ ∫ p, V p * G p^2 ∂volume.prod volume)
    (W P : ℝ → ℝ) (C mu : ℝ) (on2 : ∀ x : Cf 130, 2 * ∑ i, ∑ A, P ‖x i - Rn A‖ - C ≤ ∑ i, ∑ j, W ‖x i - x j‖)
    (hV : ∀ x y, x ≠ y → ∑ A, V (x - Rn A, y - Rn A) ≤ 1/2 * (1/‖x-y‖) - 1/2 * W ‖x-y‖)
    (hu : ∀ x, ∑ A, (u ‖x - Rn A‖ - 10/‖x - Rn A‖) * bl (x - Rn A) + mu ≤ ∑ A, (P ‖x - Rn A‖ - 10 * (1/‖x - Rn A‖)))
    {F} (st : (molecule 130 65 nuclei).IsState F) : 13 * E + (130 * mu - 65 * W 0 - C/2 + ∑ A, ∑ B, 50/‖Rn A - Rn B‖) ≤ (molecule 130 65 nuclei).energy F := by
  obtain ⟨sm, cs, pa, n1⟩ := st
  --> sm : ContDiff ℝ (↑⊤) F;  cs : HasCompactSupport F;  pa : (molecule 130 65 nuclei).Allowed F
  --> n1 : ∫ (x : Fin 130 → Space), F x ^ 2 = 1
  have c1 : ContDiff ℝ 1 F := sm.of_le (by simp)
  have nF := Nice.of c1.continuous cs
  --> nF : Nice F
  have nk (i) : Nice fun x => ∑ k, pd i k F x^2 / 2 := Nice.sum _ fun k => by simpa [div_eq_inv_mul] using (pd_nice c1 cs i k).sq.cm 2⁻¹
  let H (A i) (x : Cf 130) := (∑ k, pd i k F x^2 / 2 + (u ‖x i - Rn A‖ - 10/‖x i - Rn A‖) * F x^2) * bl (x i - Rn A)
  have iH (A i) : Integrable (H A i) := ((((nk i).add (nF.sq.mulc (g := fun x => u ‖x i - Rn A‖) (by fun_prop))).at bl_nice (· i - Rn A)).int.sub
    (((nF.sq.cm 10).at bl_nice (· i - Rn A)).coul1 i (Rn A))).congr (ae_of_all _ fun x => by simp only [H, Pi.sub_apply]; /-> A : Fin 13;  i : Fin 130;  x : Cf 130  ⊢ bl (x i - Rn A) * (∑ k, pd i k F x ^ 2 / 2 + u ‖x i - Rn A‖ * F x ^ 2) - 1 / ‖x i - Rn A‖ * (bl (x i - Rn A) * (10 * F x ^ 2)) = (∑ k, pd i k F x ^ 2 / 2 + (u ‖x i - Rn A‖ - 10 / ‖x i - Rn A‖) * F x ^ 2) * bl (x i - Rn A) -/ ring)
  have a (A) := many (f := fun a y => f a (y - Rn A)) (fun a => (nf a).shift _) (fun a b => (integral_sub_right_eq_self (fun y => f a y * f b y) _).trans (orn a b)) o g E0 K0 nF pa (iH A)
    (fun i x => by
      --> A : Fin 13;  i : Fin 130;  x : Fin 130 → Space
      --> ⊢ qf univ (fun a => ∫ (y : Space), f a (y - Rn A) * F (update x i y)) k ≤ ∫ (y : Space), H A i (update x i y)
      convert h1 (fun y => F (update x i (y + Rn A))) (c1.comp ((contDiff_update 1 x i).comp (by fun_prop))) using 1
      --> ⊢ … = qf univ (fun a => ∫ (y : Space), f a y * F (update x i (y + Rn A))) k
      · congr 1; ext a; rw [← integral_add_right_eq_self _ (Rn A)]; /-> a : ι  ⊢ ∫ (x_1 : Space), f a (x_1 + Rn A - Rn A) * F (update x i (x_1 + Rn A)) ∂volume = … -/ simp
      --> ⊢ ∫ (y : Space), H A i (update x i y) = ∫ (y : Space), hden u (fun y => F (update x i (y + Rn A))) y
      · rw [← integral_add_right_eq_self _ (Rn A)]
        --> ⊢ ∫ (x_1 : Space), H A i (update x i (x_1 + Rn A)) ∂volume = …
        simp only [H, hden, ← pd_upd c1.differentiable_one, dd, fderiv_comp_add_right (f := fun y => F (update x i y)), update_self, add_sub_cancel_right])
    (nV.shift (Rn A, Rn A)) (fun G nG => by
      --> A : Fin 13;  G : Space × Space → ℝ;  nG : Nice G
      --> ⊢ qf univ (fun a => ∫ (p : Space × Space), f a.1 (p.1 - Rn A) * f a.2 (p.2 - Rn A) * G p ∂volume.prod volume) K ≤ ∫ (p : Space × Space), V (p - (Rn A, Rn A)) * G p ^ 2 ∂volume.prod volume
      convert h2 _ (nG.shift (-(Rn A, Rn A))) using 1
      --> ⊢ … = qf univ (fun a => ∫ (p : Space × Space), f a.1 p.1 * f a.2 p.2 * G (p - -(Rn A, Rn A)) ∂volume.prod volume) K
      · congr 1; ext a; rw [← integral_add_right_eq_self _ (Rn A, Rn A)]; simp only [sub_neg_eq_add]; /-> a : ι × ι  ⊢ ∫ (x : Space × Space), f a.1 ((x + (Rn A, Rn A)).1 - Rn A) * f a.2 ((x + (Rn A, Rn A)).2 - Rn A) * G (x + (Rn A, Rn A)) ∂volume.prod volume = ∫ (p : Space × Space), f a.1 p.1 * f a.2 p.2 * G (p + (Rn A, Rn A)) ∂volume.prod volume -/ simp
      --> ⊢ … = ∫ (p : Space × Space), V p * G (p - -(Rn A, Rn A)) ^ 2 ∂volume.prod volume
      · rw [← integral_add_right_eq_self _ (Rn A, Rn A)]; simp only [sub_neg_eq_add]; /-> ⊢ ∫ (x : Space × Space), V (x + (Rn A, Rn A) - (Rn A, Rn A)) * G (x + (Rn A, Rn A)) ^ 2 ∂volume.prod volume = ∫ (p : Space × Space), V p * G (p + (Rn A, Rn A)) ^ 2 ∂volume.prod volume -/ simp)
  --> a : ∀ (A : Fin 13), E * ∫ (x : Cf 130), F x ^ 2 ≤ ∑ i, ((∫ (x : Cf 130), H A i x) + ∑ j ∈ univ.erase i, ∫ (x : Cf 130), V ((x i, x j) - (Rn A, Rn A)) * F x ^ 2)
  have b := sum_le_sum (s := univ) fun A _ => a A
  --> b : ∑ i, E * ∫ (x : Cf 130), F x ^ 2 ≤ ∑ i, ∑ i_1, ((∫ (x : Cf 130), H i i_1 x) + ∑ j ∈ univ.erase i_1, ∫ (x : Cf 130), V ((x i_1, x j) - (Rn i, Rn i)) * F x ^ 2)
  rw [en_eq]
  --> ⊢ … ≤ ∫ (x : Fin 130 → Space), ∑ i, ∑ k, pd i k F x ^ 2 / 2 + pot x * F x ^ 2
  refine le_trans ?_ (((HI.su fun A => HI.su fun i => (iH A i).hi.add (HI.sum (univ.erase i) fun j _ => (nF.sq.at nV fun x => (x i, x j) - (Rn A, Rn A)).int.hi)).add
    (nF.sq.int.hi.cm (130 * mu - 65 * W 0 - C/2 + ∑ A, ∑ B, 50/‖Rn A - Rn B‖))).le ((Nice.sum univ nk).int.add nF.sq.pot).hi ?_)
  --> ⊢ … ≤ ∑ i, ∑ i_1, ((∫ (x : Cf 130), H i i_1 x) + ∑ i_2 ∈ univ.erase i_1, ∫ (x : Cf 130), V ((x i_1, x i_2) - (Rn i, Rn i)) * F x ^ 2 ∂volume) + (130 * mu - 65 * W 0 - C / 2 + ∑ A, ∑ B, 50 / ‖Rn A - Rn B‖) * ∫ (x : Fin 130 → Space), F x ^ 2 ∂volume
  · grw [← b]; /-> ⊢ … ≤ (∑ i, E * ∫ (x : Cf 130), F x ^ 2) + … -/ simp [n1]
  --> ⊢ ∀ᵐ (x : Cf 130), ∑ i, ∑ i_1, (H i i_1 x + ∑ i_2 ∈ univ.erase i_1, V ((x i_1, x i_2) - (Rn i, Rn i)) * F x ^ 2) + … * F x ^ 2 ≤ ((fun x => ∑ i, ∑ k, pd i k F x ^ 2 / 2) + fun x => pot x * F x ^ 2) x
  have ae (i j : Fin 130) : ∀ᵐ x : Cf 130, j ≠ i → x i ≠ x j := by
    by_cases e : j = i
    --> e : j = i
    · simp [e]
    --> e : ¬j = i
    refine (measure_eq_zero_iff_ae_notMem.1 (Measure.addHaar_submodule volume (LinearMap.eqLocus (LinearMap.proj i : Cf 130 →ₗ[ℝ] Space) (LinearMap.proj j)) fun h => ?_)).mono fun x h _ => h
    --> h : (LinearMap.proj i).eqLocus (LinearMap.proj j) = ⊤  ⊢ False
    simpa [e] using Submodule.eq_top_iff'.1 h (Pi.single i (ee 0))
  filter_upwards [ae_all_iff.2 fun i => ae_all_iff.2 (ae i)] with x hx
  --> x : Cf 130;  hx : ∀ (i i_1 : Fin 130), i_1 ≠ i → x i ≠ x i_1
  have p1 := sum_le_sum (s := univ) fun i _ => bl_le (x i) (c := ∑ k, pd i k F x^2 / 2) (by positivity)
  --> p1 : ∑ i, ∑ B, (∑ k, pd i k F x ^ 2 / 2) * bl (x i - Rn B) ≤ ∑ i, ∑ k, pd i k F x ^ 2 / 2
  have p2 := sum_le_sum (s := univ) fun i _ => hu (x i)
  --> p2 : ∑ i, (∑ A, (u ‖x i - Rn A‖ - 10 / ‖x i - Rn A‖) * bl (x i - Rn A) + mu) ≤ ∑ i, ∑ A, (P ‖x i - Rn A‖ - 10 * (1 / ‖x i - Rn A‖))
  have p3 := sum_le_sum (s := univ) fun i _ => (sum_le_sum (s := univ.erase i) fun j h => hV _ _ (hx i j (ne_of_mem_erase h))).trans_eq (sum_erase_eq_sub (mem_univ i))
  --> p3 : ∑ i, ∑ i_1 ∈ univ.erase i, ∑ A, V (x i - Rn A, x i_1 - Rn A) ≤ ∑ i, (∑ x_1, (1 / 2 * (1 / ‖x i - x x_1‖) - 1 / 2 * W ‖x i - x x_1‖) - (1 / 2 * (1 / ‖x i - x i‖) - 1 / 2 * W ‖x i - x i‖))
  have p4 : ∑ i, ∑ A, (u ‖x i - Rn A‖ - 10/‖x i - Rn A‖) * bl (x i - Rn A) + ∑ i, ∑ j ∈ univ.erase i, ∑ A, V (x i - Rn A, x j - Rn A) + (130 * mu - 65 * W 0 - C/2 + ∑ A, ∑ B, 50/‖Rn A - Rn B‖) ≤ pot x := by
    simp only [pot, sub_self, norm_zero, sum_add_distrib, sum_sub_distrib, ← mul_sum, sum_const, card_univ, Fintype.card_fin, nsmul_eq_mul] at p2 p3 ⊢
    --> p2 : ∑ x_1, ∑ A, (u ‖x x_1 - Rn A‖ - 10 / ‖x x_1 - Rn A‖) * bl (x x_1 - Rn A) + ↑130 * mu ≤ ∑ x_1, ∑ x_2, P ‖x x_1 - Rn x_2‖ - 10 * ∑ i, ∑ i_1, 1 / ‖x i - Rn i_1‖
    --> p3 : … ≤ 1 / 2 * ∑ i, ∑ i_1, 1 / ‖x i - x i_1‖ - 1 / 2 * ∑ i, ∑ i_1, W ‖x i - x i_1‖ - (1 / 2 * (↑130 * (1 / 0)) - 1 / 2 * (↑130 * W 0))
    --> ⊢ … ≤ 1 / 2 * ∑ i, ∑ i_1, 1 / ‖x i - x i_1‖ - 10 * ∑ i, ∑ i_1, 1 / ‖x i - Rn i_1‖ + ∑ A, ∑ B, 50 / ‖Rn A - Rn B‖
    push_cast at p2 p3; /-> p2 : … + 130 * mu ≤ …;  p3 : … ≤ … - (1 / 2 * (130 * (1 / 0)) - 1 / 2 * (130 * W 0)) -/ linarith [on2 x]
  refine le_trans (le_of_eq ?_) (add_le_add p1 (mul_le_mul_of_nonneg_right p4 (sq_nonneg (F x))))
  --> ⊢ … = ∑ i, ∑ B, (∑ k, pd i k F x ^ 2 / 2) * bl (x i - Rn B) + (∑ i, ∑ A, (u ‖x i - Rn A‖ - 10 / ‖x i - Rn A‖) * bl (x i - Rn A) + ∑ i, ∑ j ∈ univ.erase i, ∑ A, V (x i - Rn A, x j - Rn A) + (130 * mu - 65 * W 0 - C / 2 + ∑ A, ∑ B, 50 / ‖Rn A - Rn B‖)) * F x ^ 2
  rw [add_mul _ (_ + _), ← add_assoc]; congr 1
  --> ⊢ … = … + (… + …) * F x ^ 2
  rw [sum_comm, ← sum_add_distrib, sum_mul, ← sum_add_distrib]; sc i
  --> i : Fin 130;  a✝ : i ∈ univ
  --> ⊢ ∑ x_1, (H x_1 i x + ∑ i_1 ∈ univ.erase i, V ((x i, x i_1) - (Rn x_1, Rn x_1)) * F x ^ 2) = … + (… + …) * F x ^ 2
  rw [sum_comm, ← sum_add_distrib, sum_mul, ← sum_add_distrib]; sc A
  --> A : Fin 13;  a✝ : A ∈ univ
  --> ⊢ H A i x + ∑ i_1 ∈ univ.erase i, V ((x i, x i_1) - (Rn A, Rn A)) * F x ^ 2 = (∑ k, pd i k F x ^ 2 / 2) * bl (x i - Rn A) + (… + ∑ x_1 ∈ univ.erase i, V (x i - Rn A, x x_1 - Rn A)) * F x ^ 2
  simp only [H, ← sum_mul, Prod.mk_sub_mk]; /-> ⊢ (∑ k, pd i k F x ^ 2 / 2 + … * F x ^ 2) * bl (x i - Rn A) + (∑ i_1 ∈ univ.erase i, V (x i - Rn A, x i_1 - Rn A)) * F x ^ 2 = (∑ k, pd i k F x ^ 2 / 2) * bl (x i - Rn A) + ((u ‖x i - Rn A‖ - 10 / ‖x i - Rn A‖) * bl (x i - Rn A) + ∑ i_1 ∈ univ.erase i, V (x i - Rn A, x i_1 - Rn A)) * F x ^ 2 -/ ring
def gd (i p : ℕ) : ℕ := (i - (163+224*p)) + ((163+224*p) - (i+1))
def gm (i j k A : ℕ) : ℕ := gd i (px A 0)^2 + gd j (px A 1)^2 + gd k (px A 2)^2
lemma grid (x : Space) : ∃ i < 774, ∃ j < 774, ∃ k < 774, ∀ A : Fin 13, gm i j k A < 1200000 ∧ 0.018625^2 * (gm i j k A : ℝ) ≤ ‖x - Rn A‖^2 := by
  have h (t : ℝ) : ∃ i < 774, ∀ A k, gd i (px A k)^2 ≤ 611^2 ∧ (0.018625 * (gd i (px A k) : ℝ))^2 ≤ (t - 4.172 * ((px A k : ℝ) - 1))^2 := by
    refine ⟨min ⌊t*(8000/149)+387⌋₊ 773, by omega, fun A k => ?_⟩
    --> A k : ℕ
    --> ⊢ gd (min ⌊t * (8000 / 149) + 387⌋₊ 773) (px A k) ^ 2 ≤ 611 ^ 2 ∧ (18625e-6 * ↑(gd (min ⌊t * (8000 / 149) + 387⌋₊ 773) (px A k))) ^ 2 ≤ (t - 4.172 * (↑(px A k) - 1)) ^ 2
    have : px A k < 3 := Nat.mod_lt _ (by omega)
    generalize px A k = p at *
    --> p : ℕ;  this : p < 3
    --> ⊢ gd (min ⌊t * (8000 / 149) + 387⌋₊ 773) p ^ 2 ≤ 611 ^ 2 ∧ (18625e-6 * ↑(gd (min ⌊t * (8000 / 149) + 387⌋₊ 773) p)) ^ 2 ≤ (t - 4.172 * (↑p - 1)) ^ 2
    refine ⟨Nat.pow_le_pow_left (by unfold gd; omega) 2, ?_⟩
    --> ⊢ (18625e-6 * ↑(gd (min ⌊t * (8000 / 149) + 387⌋₊ 773) p)) ^ 2 ≤ (t - 4.172 * (↑p - 1)) ^ 2
    rw [← sq_abs (t - _)]; refine pow_le_pow_left₀ (by positivity) ?_ 2
    --> ⊢ 18625e-6 * ↑(gd (min ⌊t * (8000 / 149) + 387⌋₊ 773) p) ≤ |t - 4.172 * (↑p - 1)|
    generalize e : gd _ p = m; unfold gd at e; rw [le_abs]
    --> m : ℕ
    --> e : min ⌊t * (8000 / 149) + 387⌋₊ 773 - (163 + 224 * p) + (163 + 224 * p - (min ⌊t * (8000 / 149) + 387⌋₊ 773 + 1)) = m
    --> ⊢ 18625e-6 * ↑m ≤ t - 4.172 * (↑p - 1) ∨ 18625e-6 * ↑m ≤ -(t - 4.172 * (↑p - 1))
    obtain h | h : m + (163+224*p) ≤ ⌊t*(8000/149)+387⌋₊ ∨ ⌊t*(8000/149)+387⌋₊ + 1 + m ≤ 163+224*p := by omega
    · rw [Nat.le_floor_iff' (by omega)] at h; push_cast at h; left; /-> h : ↑m + (163 + 224 * ↑p) ≤ t * (8000 / 149) + 387  ⊢ 18625e-6 * ↑m ≤ t - 4.172 * (↑p - 1) -/ linarith
    · rify at h; right; /-> h : ↑⌊t * (8000 / 149) + 387⌋₊ + 1 + ↑m ≤ 163 + 224 * ↑p  ⊢ 18625e-6 * ↑m ≤ -(t - 4.172 * (↑p - 1)) -/ linarith [Nat.lt_floor_add_one (t*(8000/149)+387)]
  obtain ⟨i, i1, a⟩ := h (x 0); obtain ⟨j, j1, b⟩ := h (x 1); obtain ⟨k, k1, c⟩ := h (x 2)
  --> i : ℕ;  i1 : i < 774
  --> a : ∀ (A k : ℕ), gd i (px A k) ^ 2 ≤ 611 ^ 2 ∧ (18625e-6 * ↑(gd i (px A k))) ^ 2 ≤ (x.ofLp 0 - 4.172 * (↑(px A k) - 1)) ^ 2
  --> j : ℕ;  j1 : j < 774
  --> b : ∀ (A k : ℕ), gd j (px A k) ^ 2 ≤ 611 ^ 2 ∧ (18625e-6 * ↑(gd j (px A k))) ^ 2 ≤ (x.ofLp 1 - 4.172 * (↑(px A k) - 1)) ^ 2
  --> k : ℕ;  k1 : k < 774
  --> c : ∀ (A k_1 : ℕ), gd k (px A k_1) ^ 2 ≤ 611 ^ 2 ∧ (18625e-6 * ↑(gd k (px A k_1))) ^ 2 ≤ (x.ofLp 2 - 4.172 * (↑(px A k_1) - 1)) ^ 2
  refine ⟨i, i1, j, j1, k, k1, fun A => ⟨by unfold gm; linarith [(a A 0).1, (b A 1).1, (c A 2).1], ?_⟩⟩
  --> A : Fin 13  ⊢ 18625e-6 ^ 2 * ↑(gm i j k ↑A) ≤ ‖x - Rn A‖ ^ 2
  simp [n2, Rn, gm]; /-> ⊢ 18625e-6 ^ 2 * (↑(gd i (px (↑A) 0)) ^ 2 + ↑(gd j (px (↑A) 1)) ^ 2 + ↑(gd k (px (↑A) 2)) ^ 2) ≤ (x.ofLp 0 - 4.172 * (↑(px (↑A) 0) - 1)) ^ 2 + (x.ofLp 1 - 4.172 * (↑(px (↑A) 1) - 1)) ^ 2 + (x.ofLp 2 - 4.172 * (↑(px (↑A) 2) - 1)) ^ 2 -/ linarith [(a A 0).2, (b A 1).2, (c A 2).2]
lemma geom (u P vf nf : ℝ → ℝ) (mu : ℝ) (vb nn : ℕ → ℕ) (M : ℕ) (av : Antitone vf) (mn : ∀ s t, 0 ≤ s → s ≤ t → nf s ≤ nf t) (m1 : mu ≤ -0.39) (m2 : (M:ℝ) ≤ -1000000000 * mu)
    (t1 : ∀ m : ℕ, m < 1200000 → 1000000000 * vf (0.018625^2 * m) ≤ vb m) (t2 : ∀ m : ℕ, m < 25100 → (nn m : ℝ) ≤ 1000000000 * nf (0.018625^2 * m))
    (gr : ∀ i < 774, ∀ j < 774, ∀ k < 774, ∑ A ∈ range 13, vb (gm i j k A) ≤ M ∧ ∀ A < 13, 25100 ≤ gm i j k A ∨ ∑ A ∈ range 13, vb (gm i j k A) ≤ nn (gm i j k A) + vb (gm i j k A))
    (c1 : ∀ r, 2.95 ≤ r → r ≤ 17 → 10/r - P r ≤ vf (r^2)) (c2 : ∀ r, 5 ≤ r → 10/r - P r ≤ 0.03) (c3 : ∀ r, 0 ≤ r → r ≤ 2.95 → u r + nf (r^2) + mu ≤ P r) (x : Space) :
    ∑ A, (u ‖x - Rn A‖ - 10/‖x - Rn A‖) * bl (x - Rn A) + mu ≤ ∑ A, (P ‖x - Rn A‖ - 10 * (1/‖x - Rn A‖)) := by
  obtain ⟨i, i1, j, j1, k, k1, h⟩ := grid x
  --> i : ℕ;  i1 : i < 774;  j : ℕ;  j1 : j < 774;  k : ℕ;  k1 : k < 774
  --> h : ∀ (A : Fin 13), gm i j k ↑A < 1200000 ∧ 18625e-6 ^ 2 * ↑(gm i j k ↑A) ≤ ‖x - Rn A‖ ^ 2
  obtain ⟨g1, g2⟩ := gr i i1 j j1 k k1
  --> g1 : ∑ A ∈ range 13, vb (gm i j k A) ≤ M
  --> g2 : ∀ A < 13, 25100 ≤ gm i j k A ∨ ∑ A ∈ range 13, vb (gm i j k A) ≤ nn (gm i j k A) + vb (gm i j k A)
  rw [sum_range] at g1 g2
  --> g1 : ∑ i_1, vb (gm i j k ↑i_1) ≤ M
  --> g2 : ∀ A < 13, 25100 ≤ gm i j k A ∨ ∑ i_1, vb (gm i j k ↑i_1) ≤ nn (gm i j k A) + vb (gm i j k A)
  have tr (A B) : ‖x - Rn B‖ ≤ ‖x - Rn A‖ + 12 := by linarith [Rn_near A B, norm_sub_le_norm_sub_add_norm_sub x (Rn A) (Rn B)]
  have v (A : Fin 13) (a : ¬‖x - Rn A‖ ≤ 2.95) (b : ‖x - Rn A‖ ≤ 17) : (-1/1000000000) * (vb (gm i j k A) : ℝ) ≤ P ‖x - Rn A‖ - 10/‖x - Rn A‖ := by
    linarith [c1 _ (not_le.1 a).le b, av (h A).2, t1 _ (h A).1]
  simp only [mul_one_div]
  --> ⊢ ∑ A, (u ‖x - Rn A‖ - 10 / ‖x - Rn A‖) * bl (x - Rn A) + mu ≤ ∑ x_1, (P ‖x - Rn x_1‖ - 10 / ‖x - Rn x_1‖)
  by_cases e : ∃ A, ‖x - Rn A‖ ≤ 2.95
  --> e : ∃ A, ‖x - Rn A‖ ≤ 2.95
  · obtain ⟨A, e⟩ := e
    --> A : Fin 13;  e : ‖x - Rn A‖ ≤ 2.95
    have l : gm i j k A < 25100 := by rify; /-> ⊢ ↑(gm i j k ↑A) < 25100 -/ nlinarith [(h A).2, norm_nonneg (x - Rn A)]
    have a := (g2 A A.2).resolve_left l.not_ge
    --> a : ∑ i_1, vb (gm i j k ↑i_1) ≤ nn (gm i j k ↑A) + vb (gm i j k ↑A)
    have b := sum_le_sum (s := univ.erase A) fun B hB => v B (fun k => ne_of_mem_erase hB (Rn_one k e)) (by linarith [tr A B])
    --> b : ∑ i_1 ∈ univ.erase A, -1 / 1000000000 * ↑(vb (gm i j k ↑i_1)) ≤ ∑ i ∈ univ.erase A, (P ‖x - Rn i‖ - 10 / ‖x - Rn i‖)
    simp only [sum_erase_eq_sub (mem_univ A), ← mul_sum] at b; rify at a
    --> b : -1 / 1000000000 * ∑ i_1, ↑(vb (gm i j k ↑i_1)) - -1 / 1000000000 * ↑(vb (gm i j k ↑A)) ≤ ∑ i, (P ‖x - Rn i‖ - 10 / ‖x - Rn i‖) - (P ‖x - Rn A‖ - 10 / ‖x - Rn A‖)
    --> a : ∑ x, ↑(vb (gm i j k ↑x)) ≤ ↑(nn (gm i j k ↑A)) + ↑(vb (gm i j k ↑A))
    rw [bl_sum e]; /-> ⊢ u ‖x - Rn A‖ - 10 / ‖x - Rn A‖ + mu ≤ ∑ x_1, (P ‖x - Rn x_1‖ - 10 / ‖x - Rn x_1‖) -/ linarith [c3 _ (norm_nonneg _) e, mn _ _ (by positivity) (h A).2, t2 _ l]
  --> e : ¬∃ A, ‖x - Rn A‖ ≤ 2.95
  simp only [bl, not_exists.1 e, if_false, mul_zero, sum_const_zero]
  --> ⊢ 0 + mu ≤ ∑ x_1, (P ‖x - Rn x_1‖ - 10 / ‖x - Rn x_1‖)
  by_cases f : ∃ A, 17 < ‖x - Rn A‖
  --> f : ∃ A, 17 < ‖x - Rn A‖
  · obtain ⟨A, f⟩ := f
    --> A : Fin 13;  f : 17 < ‖x - Rn A‖
    exact le_trans (by simp; linarith) (sum_le_sum (f := fun _ => -0.03) fun B _ => by linarith [c2 ‖x - Rn B‖ (by linarith [tr B A])])
  --> f : ¬∃ A, 17 < ‖x - Rn A‖
  · refine le_trans ?_ (sum_le_sum fun B _ => v B (not_exists.1 e B) (not_lt.1 (not_exists.1 f B)))
    --> ⊢ 0 + mu ≤ ∑ i_1, -1 / 1000000000 * ↑(vb (gm i j k ↑i_1))
    rw [← mul_sum]; rify at g1; /-> g1 : ∑ x, ↑(vb (gm i j k ↑x)) ≤ ↑M  ⊢ 0 + mu ≤ -1 / 1000000000 * ∑ i_1, ↑(vb (gm i j k ↑i_1)) -/ linarith
def pe (n : ℕ) (c : ℕ → ℝ) (a b : ℝ) : ℝ := ∑ k ∈ range n, (b-a)^(k+1) * |∑ d ∈ range n, c d * (d.choose (k+1)) * a^(d-(k+1))|
lemma pe_le (n c) {a b r : ℝ} (h : a ≤ r) (k : r ≤ b) : |po n c r - po n c a| ≤ pe n c a b := by
  have : po n c r = ∑ k ∈ range (n+1), (r-a)^k * ∑ d ∈ range n, c d * (d.choose k) * a^(d-k) := by
    ms; rw [sum_comm]; refine sum_congr rfl fun d hd => ?_
    --> d : ℕ;  hd : d ∈ range n
    --> ⊢ c d * r ^ d = ∑ x ∈ range (n + 1), (r - a) ^ x * (c d * ↑(d.choose x) * a ^ (d - x))
    conv_lhs => rw [← sub_add_cancel r a, add_pow]
    --> ⊢ c d * ∑ m ∈ range (d + 1), (r - a) ^ m * a ^ (d - m) * ↑(d.choose m) = …
    rw [sum_subset (range_mono (show d+1 ≤ n+1 by simp at hd; omega)) fun k _ l => by simp [Nat.choose_eq_zero_of_lt (show d < k by simpa using l)]]; ms; /-> ⊢ ∑ i ∈ range (n + 1), c d * ((r - a) ^ i * a ^ (d - i) * ↑(d.choose i)) = … -/ sr
  rw [this, sum_range_succ']; simp only [po, pow_zero, one_mul, Nat.choose_zero_right, Nat.cast_one, mul_one, Nat.sub_zero, add_sub_cancel_right]
  --> ⊢ |∑ k ∈ range n, (r - a) ^ (k + 1) * ∑ d ∈ range n, c d * ↑(d.choose (k + 1)) * a ^ (d - (k + 1))| ≤ pe n c a b
  refine (abs_sum_le_sum_abs _ _).trans (sum_le_sum fun i _ => ?_)
  --> i : ℕ;  x✝ : i ∈ range n
  --> ⊢ |(r - a) ^ (i + 1) * ∑ d ∈ range n, c d * ↑(d.choose (i + 1)) * a ^ (d - (i + 1))| ≤ (b - a) ^ (i + 1) * |∑ d ∈ range n, c d * ↑(d.choose (i + 1)) * a ^ (d - (i + 1))|
  have := sub_nonneg.2 h
  --> this : 0 ≤ r - a
  rw [abs_mul, abs_pow, abs_of_nonneg this]; /-> ⊢ (r - a) ^ (i + 1) * … ≤ (b - a) ^ (i + 1) * |∑ d ∈ range n, c d * ↑(d.choose (i + 1)) * a ^ (d - (i + 1))| -/ gcongr
lemma cells (f : ℕ → ℝ) (n : ℕ) {r : ℝ} (a : f 0 ≤ r) (b : r < f n) : ∃ i < n, f i ≤ r ∧ r ≤ f (i+1) := by
  induction n with
  | zero => linarith
  | succ n ih =>
    rcases lt_or_ge r (f n) with h | h
    · exact (ih h).imp fun i h => ⟨by omega, h.2⟩
    · exact ⟨n, by omega, h, b.le⟩
end
end PartF
section PartG
open MeasureTheory Finset
noncomputable section
abbrev Orb := Fin 64 × Fin 10
abbrev O2 := Orb × Orb
abbrev S2 : Finset (ℕ × ℕ) := range 80 ×ˢ range 80
lemma qf_nn {ι κ : Type} (s : Finset ι) (t : Finset κ) (z : ι → ℝ) (b : κ → ι → ℝ) : qf s z (fun u v => ∑ r ∈ t, b r u * b r v) = ∑ r ∈ t, lc s z (b r)^2 := by simp only [pow_two, lc_mul, qf_sum]
lemma qf_lc {ι κ : Type} (s : Finset ι) (t : Finset κ) (z : ι → ℝ) (b : κ → ι → ℝ) (K) : qf t (fun p => lc s z (b p)) K = qf s z fun u v => ∑ p ∈ t, b p u * ∑ q ∈ t, b q v * K p q := by
  unfold qf lc; conv_lhs => enter [2, p, 2, q]; rw [mul_right_comm, sum_mul_sum]
  --> ⊢ ∑ p ∈ t, ∑ q ∈ t, (∑ i ∈ s, ∑ j ∈ s, z i * b p i * (z j * b q j)) * K p q = ∑ k ∈ s, ∑ j ∈ s, z k * (fun u v => …) k j * z j
  ms; rw [c4]; /-> ⊢ ∑ c ∈ s, ∑ d ∈ s, ∑ a ∈ t, ∑ b_1 ∈ t, z c * b a c * (z d * b b_1 d) * K a b_1 = ∑ x ∈ s, ∑ x_1 ∈ s, ∑ x_2 ∈ t, ∑ i ∈ t, z x * (b x_2 x * (b i x_1 * K x_2 i)) * z x_1 -/ sr
lemma qf_cz {ι : Type} {s : Finset ι} {z w : ι → ℝ} (h : ∀ i ∈ s, z i = w i) (K) : qf s z K = qf s w K := sum_congr rfl fun i hi => sum_congr rfl fun j hj => by rw [h i hi, h j hj]
structure Cp where
  l : ℕ → ℕ
  C : ℕ → ℕ → ℕ → ℕ → ℝ
  nm : ℕ → ℕ
  sg : ℕ → ℕ
  Nn : ℕ → ℕ → ℕ → ℝ
  n : ℕ → ℕ → ℕ
  p : ℕ → ℕ → ℕ → ℕ
  q : ℕ → ℕ → ℕ → ℕ
  wt : ℕ → ℕ → ℕ → ℝ
  hl : ∀ a < 64, l a < 8
  sy : ∀ j < 30, ∀ M < nm j, ∀ a < 64, ∀ b < 64, C j M b a = (-1)^sg j * C j M a b
  or : ∀ j < 30, ∀ M < nm j, ∀ k < 30, ∀ N < nm k, ∀ x < 8, ∀ y < 8, ∑ a ∈ range 64, ∑ b ∈ range 64, (if l a = x ∧ l b = y then C j M a b * C k N a b else 0) = if j = k ∧ M = N then Nn j x y else 0
  pq : ∀ j < 30, ∀ t < 2, ∀ i < n j t, p j t i < 80 ∧ q j t i < 80
  cv : ∀ j < 30, ∀ t < 2, ∀ x < 80, ∀ y < 80, Nn j (x/10) (y/10) = 0 ∨ (x = y ∧ (t + sg j) % 2 = 1) ∨
    ∑ i ∈ range (n j t), ((if x = p j t i ∧ y = q j t i then wt j t i else 0) + (if x = q j t i ∧ y = p j t i then wt j t i else 0)) = 1
namespace Cp
variable (S : Cp)
def sh (a : Orb) : ℕ := S.l a.1 * 10 + a.2
@[simp] lemma shd (a) : S.sh a / 10 = S.l a.1 := by unfold sh; /-> ⊢ (S.l ↑a.1 * 10 + ↑a.2) / 10 = S.l ↑a.1 -/ omega
@[simp] lemma shm (a) : S.sh a % 10 = a.2 := by unfold sh; /-> ⊢ (S.l ↑a.1 * 10 + ↑a.2) % 10 = ↑a.2 -/ omega
lemma sh2 (u : O2) : (S.sh u.1, S.sh u.2) ∈ S2 := by have := S.hl _ u.1.1.2; have := S.hl _ u.2.1.2; simp [sh]; /-> this✝ : S.l ↑u.1.1 < 8;  this : S.l ↑u.2.1 < 8  ⊢ S.l ↑u.1.1 * 10 + ↑u.1.2 < 80 ∧ S.l ↑u.2.1 * 10 + ↑u.2.2 < 80 -/ omega
def z (φ : O2 → ℝ) (j M : ℕ) (P : ℕ × ℕ) : ℝ := lc univ φ fun u => if (S.sh u.1, S.sh u.2) = P then S.C j M u.1.1 u.2.1 else 0
def Rec (A : ℕ → ℕ → ℕ → ℕ → ℝ) (w : ℕ → ℕ → ℕ → ℕ → ℕ → ℝ) : Prop := ∀ a < 64, ∀ b < 64, ∀ c < 64, ∀ d < 64,
  A a b c d = ∑ j ∈ range 30, w j (S.l a) (S.l b) (S.l c) (S.l d) * ∑ M ∈ range (S.nm j), S.C j M a b * S.C j M c d
def F (φ : O2 → ℝ) (K : ℕ → ℕ × ℕ → ℕ × ℕ → ℝ) : ℝ := ∑ j ∈ range 30, ∑ M ∈ range (S.nm j), qf S2 (S.z φ j M) (K j)
lemma push {A w} (h : S.Rec A w) (R : ℕ → ℕ → ℕ → ℕ → ℝ) (φ : O2 → ℝ) : qf univ φ (fun u v => A u.1.1 u.2.1 v.1.1 v.2.1 * R (S.sh u.1) (S.sh u.2) (S.sh v.1) (S.sh v.2)) =
    S.F φ fun j P Q => w j (P.1/10) (P.2/10) (Q.1/10) (Q.2/10) * R P.1 P.2 Q.1 Q.2 := by
  unfold F z; simp only [qf_lc, qf_sum]; refine qf_cg fun u _ v _ => ?_
  --> u : O2;  x✝¹ : u ∈ univ;  v : O2;  x✝ : v ∈ univ
  --> ⊢ … = ∑ i ∈ range 30, ∑ i_1 ∈ range (S.nm i), ∑ p ∈ S2, (if (S.sh u.1, S.sh u.2) = p then S.C i i_1 ↑u.1.1 ↑u.2.1 else 0) * ∑ q ∈ S2, (if (S.sh v.1, S.sh v.2) = q then S.C i i_1 ↑v.1.1 ↑v.2.1 else 0) * (w i (p.1 / 10) (p.2 / 10) (q.1 / 10) (q.2 / 10) * R p.1 p.2 q.1 q.2)
  simp only [ite_mul, zero_mul, sum_ite_eq, sh2, if_true, shd, h _ u.1.1.2 _ u.2.1.2 _ v.1.1.2 _ v.2.1.2]; ms; /-> ⊢ ∑ x ∈ range 30, ∑ i ∈ range (S.nm x), w x (S.l ↑u.1.1) (S.l ↑u.2.1) (S.l ↑v.1.1) (S.l ↑v.2.1) * (S.C x i ↑u.1.1 ↑u.2.1 * S.C x i ↑v.1.1 ↑v.2.1) * … = ∑ x ∈ range 30, ∑ x_1 ∈ range (S.nm x), S.C x x_1 ↑u.1.1 ↑u.2.1 * (S.C x x_1 ↑v.1.1 ↑v.2.1 * (w x (S.l ↑u.1.1) (S.l ↑u.2.1) (S.l ↑v.1.1) (S.l ↑v.2.1) * R (S.sh u.1) (S.sh u.2) (S.sh v.1) (S.sh v.2))) -/ sr
lemma pushs {n : ℕ} {A : ℕ → _} {w : ℕ → _} (h : ∀ k < n, S.Rec (A k) (w k)) (R : ℕ → ℕ → ℕ → ℕ → ℕ → ℝ) (φ : O2 → ℝ) : qf univ φ (fun u v => ∑ k ∈ range n, A k u.1.1 u.2.1 v.1.1 v.2.1 * R k (S.sh u.1) (S.sh u.2) (S.sh v.1) (S.sh v.2)) =
    S.F φ fun j P Q => ∑ k ∈ range n, w k j (P.1/10) (P.2/10) (Q.1/10) (Q.2/10) * R k P.1 P.2 Q.1 Q.2 := by
  rw [← qf_sum, sum_congr rfl fun k hk => S.push (h k (mem_range.1 hk)) (R k) φ]
  --> ⊢ (∑ k ∈ range n, S.F φ fun j P Q => …) = S.F φ fun j P Q => ∑ k ∈ range n, w k j (P.1 / 10) (P.2 / 10) (Q.1 / 10) (Q.2 / 10) * R k P.1 P.2 Q.1 Q.2
  unfold F; rw [sum_comm]; sc j; rw [sum_comm]; /-> j : ℕ;  a✝ : j ∈ range 30  ⊢ ∑ y ∈ range (S.nm j), ∑ x ∈ range n, qf S2 (S.z φ j y) ((fun j P Q => w x j (P.1 / 10) (P.2 / 10) (Q.1 / 10) (Q.2 / 10) * R x P.1 P.2 Q.1 Q.2) j) = ∑ M ∈ range (S.nm j), qf S2 (S.z φ j M) ((fun j P Q => …) j) -/ simp only [qf_sum]
def Ls (j t i : ℕ) (f : ℕ × ℕ → ℝ) : ℝ := S.wt j t i * (f (S.p j t i, S.q j t i) + (-1)^(t + S.sg j) * f (S.q j t i, S.p j t i))
def Em (j t i : ℕ) (P : ℕ × ℕ) : ℝ := S.Ls j t i fun Q => if P = Q then 1 else 0
def LL (j t : ℕ) (K : ℕ × ℕ → ℕ × ℕ → ℝ) (i k : ℕ) : ℝ := S.Ls j t i fun P => S.Ls j t k (K P)
variable {j t M : ℕ} (hj : j ∈ range 30) (ht : t ∈ range 2) (hM : M ∈ range (S.nm j))
include hj ht in
lemma em {i} (hi : i ∈ range (S.n j t)) (f : ℕ × ℕ → ℝ) : ∑ P ∈ S2, S.Em j t i P * f P = S.Ls j t i f := by
  have := S.pq j (mem_range.1 hj) t (mem_range.1 ht) i (mem_range.1 hi)
  --> this : S.p j t i < 80 ∧ S.q j t i < 80
  simp only [Em, Ls, mul_assoc, add_mul, ← mul_sum, sum_add_distrib, ite_mul, zero_mul, sum_ite_eq']; /-> ⊢ S.wt j t i * ((if (S.p j t i, S.q j t i) ∈ S2 then 1 * f (S.p j t i, S.q j t i) else 0) + (-1) ^ (t + S.sg j) * if (S.q j t i, S.p j t i) ∈ S2 then 1 * f (S.q j t i, S.p j t i) else 0) = S.wt j t i * (f (S.p j t i, S.q j t i) + (-1) ^ (t + S.sg j) * f (S.q j t i, S.p j t i)) -/ simp [this]
include hj ht in
lemma emq (w K) : qf S2 (fun P => lc (range (S.n j t)) w (S.Em j t · P)) K = qf (range (S.n j t)) w (S.LL j t K) := by
  rw [qf_lc]; /-> ⊢ (qf (range (S.n j t)) w fun u v => ∑ p ∈ S2, S.Em j t u p * ∑ q ∈ S2, S.Em j t v q * K p q) = qf (range (S.n j t)) w (S.LL j t K) -/ exact qf_cg fun i hi k hk => by simp only [S.em hj ht hi, S.em hj ht hk, LL]
lemma zs (φ j M) (P : ℕ × ℕ) : S.z φ j M P = ∑ a : Fin 64, ∑ b : Fin 64, if S.l a = P.1/10 ∧ S.l b = P.2/10 then φ ((a, .ofNat 10 P.1), (b, .ofNat 10 P.2)) * S.C j M a b else 0 := by
  have (a : Orb) (p) : S.sh a = p ↔ a.2 = .ofNat 10 p ∧ S.l a.1 = p/10 := by simp [sh, Fin.ext_iff]; /-> ⊢ S.l ↑a.1 * 10 + ↑a.2 = p ↔ ↑a.2 = p % 10 ∧ S.l ↑a.1 = p / 10 -/ omega
  obtain ⟨x, y⟩ := P
  --> x y : ℕ
  --> ⊢ S.z φ j M (x, y) = ∑ a, ∑ b, if S.l ↑a = (x, y).1 / 10 ∧ S.l ↑b = (x, y).2 / 10 then φ ((a, Fin.ofNat 10 (x, y).1), b, Fin.ofNat 10 (x, y).2) * S.C j M ↑a ↑b else 0
  simp only [z, lc, Fintype.sum_prod_type, Prod.mk.injEq, this, ite_and, mul_ite, mul_zero, sum_ite_irrel, sum_const_zero, sum_ite_eq', mem_univ, if_true]
include hj hM in
lemma zsy {φ : O2 → ℝ} (h : ∀ u, φ u.swap = (-1)^t * φ u) (x y) : S.z φ j M (y,x) = (-1)^(t + S.sg j) * S.z φ j M (x,y) := by
  rw [zs, zs, sum_comm]; ms; sc a b
  --> a : Fin 64;  a✝¹ : a ∈ univ;  b : Fin 64;  a✝ : b ∈ univ
  --> ⊢ (if S.l ↑b = y / 10 ∧ S.l ↑a = x / 10 then φ ((b, Fin.ofNat 10 y), a, Fin.ofNat 10 x) * S.C j M ↑b ↑a else 0) = (-1) ^ (t + S.sg j) * if S.l ↑a = x / 10 ∧ S.l ↑b = y / 10 then φ ((a, Fin.ofNat 10 x), b, Fin.ofNat 10 y) * S.C j M ↑a ↑b else 0
  rw [S.sy j (mem_range.1 hj) M (mem_range.1 hM) a a.2 b b.2, ← Prod.swap_prod_mk, h]; simp only [and_comm]; /-> ⊢ (if S.l ↑a = x / 10 ∧ S.l ↑b = y / 10 then (-1) ^ t * … * ((-1) ^ S.sg j * S.C j M ↑a ↑b) else 0) = (-1) ^ (t + S.sg j) * if S.l ↑a = x / 10 ∧ S.l ↑b = y / 10 then φ ((a, Fin.ofNat 10 x), b, Fin.ofNat 10 y) * S.C j M ↑a ↑b else 0 -/ split <;> ring
lemma pm (n : ℕ) : ((-1:ℝ)^n) * (-1)^n = 1 := by simp [← mul_pow]
include hj ht hM in
lemma cover {φ : O2 → ℝ} (h : ∀ u, φ u.swap = (-1)^t * φ u) (P) (hP : P ∈ S2) : S.z φ j M P = lc (range (S.n j t)) (fun i => S.z φ j M (S.p j t i, S.q j t i)) (S.Em j t · P) := by
  obtain ⟨x, y⟩ := P
  --> x y : ℕ;  hP : (x, y) ∈ S2
  --> ⊢ S.z φ j M (x, y) = lc (range (S.n j t)) … fun x_1 => S.Em j t x_1 (x, y)
  have s := S.zsy hj hM h
  --> s : ∀ (x y : ℕ), S.z φ j M (y, x) = (-1) ^ (t + S.sg j) * S.z φ j M (x, y)
  trans S.z φ j M (x,y) * ∑ i ∈ range (S.n j t), ((if x = S.p j t i ∧ y = S.q j t i then S.wt j t i else 0) + (if x = S.q j t i ∧ y = S.p j t i then S.wt j t i else 0))
  --> ⊢ S.z φ j M (x, y) = S.z φ j M (x, y) * ∑ i ∈ range (S.n j t), ((if x = S.p j t i ∧ y = S.q j t i then S.wt j t i else 0) + if x = S.q j t i ∧ y = S.p j t i then S.wt j t i else 0)
  · simp only [mem_product, mem_range] at hP hj ht hM
    --> hP : x < 80 ∧ y < 80;  hj : j < 30;  ht : t < 2;  hM : M < S.nm j
    rcases S.cv j hj t ht x hP.1 y hP.2 with e | ⟨rfl, e⟩ | e
    --> e : S.Nn j (x / 10) (y / 10) = 0
    · have o := S.or j hj M hM j hj M hM (x/10) (by omega) (y/10) (by omega)
      --> o : (∑ a ∈ range 64, ∑ b ∈ range 64, if S.l a = x / 10 ∧ S.l b = y / 10 then S.C j M a b * S.C j M a b else 0) = if j = j ∧ M = M then S.Nn j (x / 10) (y / 10) else 0
      rw [e, ite_self, ← sum_product', sum_eq_zero_iff_of_nonneg (fun _ _ => by rw [← pow_two]; positivity)] at o
      --> o : ∀ i ∈ range 64 ×ˢ range 64, (if S.l i.1 = x / 10 ∧ S.l i.2 = y / 10 then S.C j M i.1 i.2 * S.C j M i.1 i.2 else 0) = 0
      rw [show S.z φ j M (x,y) = 0 from ?_, zero_mul]
      --> ⊢ S.z φ j M (x, y) = 0
      rw [zs]; refine sum_eq_zero fun a _ => sum_eq_zero fun b _ => ite_eq_right_iff.2 fun k => ?_
      --> a : Fin 64;  x✝¹ : a ∈ univ;  b : Fin 64;  x✝ : b ∈ univ
      --> k : S.l ↑a = (x, y).1 / 10 ∧ S.l ↑b = (x, y).2 / 10
      --> ⊢ φ ((a, Fin.ofNat 10 (x, y).1), b, Fin.ofNat 10 (x, y).2) * S.C j M ↑a ↑b = 0
      exact mul_eq_zero_of_right _ (by simpa [k] using o (a.1, b.1))
    --> e : (t + S.sg j) % 2 = 1;  hP : x < 80 ∧ x < 80
    --> ⊢ S.z φ j M (x, x) = S.z φ j M (x, x) * ∑ i ∈ range (S.n j t), ((if x = S.p j t i ∧ x = S.q j t i then S.wt j t i else 0) + if x = S.q j t i ∧ x = S.p j t i then S.wt j t i else 0)
    · have := s x x; rw [(Nat.odd_iff.2 e).neg_one_pow] at this
      --> this : S.z φ j M (x, x) = -1 * S.z φ j M (x, x)
      rw [show S.z φ j M (x,x) = 0 by linarith, zero_mul]
    --> e : ∑ i ∈ range (S.n j t), ((if x = S.p j t i ∧ y = S.q j t i then S.wt j t i else 0) + if x = S.q j t i ∧ y = S.p j t i then S.wt j t i else 0) = 1
    · rw [e, mul_one]
  --> ⊢ S.z φ j M (x, y) * ∑ i ∈ range (S.n j t), ((if x = S.p j t i ∧ y = S.q j t i then S.wt j t i else 0) + if x = S.q j t i ∧ y = S.p j t i then S.wt j t i else 0) = …
  rw [lc, mul_sum]; sc i
  --> i : ℕ;  a✝ : i ∈ range (S.n j t)
  --> ⊢ S.z φ j M (x, y) * … = S.z φ j M (S.p j t i, S.q j t i) * S.Em j t i (x, y)
  simp only [Em, Ls, mul_add, Prod.mk.injEq]; congr 1 <;> split_ifs with e
  --> e : x = S.p j t i ∧ y = S.q j t i
  --> ⊢ S.z φ j M (x, y) * S.wt j t i = S.z φ j M (S.p j t i, S.q j t i) * (S.wt j t i * 1)
  · simp [e]
  --> e : ¬(x = S.p j t i ∧ y = S.q j t i)
  --> ⊢ S.z φ j M (x, y) * 0 = S.z φ j M (S.p j t i, S.q j t i) * (S.wt j t i * 0)
  · simp
  --> e : x = S.q j t i ∧ y = S.p j t i
  --> ⊢ S.z φ j M (x, y) * S.wt j t i = S.z φ j M (S.p j t i, S.q j t i) * (S.wt j t i * ((-1) ^ (t + S.sg j) * 1))
  · rw [e.1, e.2, s]; /-> ⊢ (-1) ^ (t + S.sg j) * S.z φ j M (S.p j t i, S.q j t i) * S.wt j t i = … -/ ring
  --> e : ¬(x = S.q j t i ∧ y = S.p j t i)
  --> ⊢ S.z φ j M (x, y) * 0 = S.z φ j M (S.p j t i, S.q j t i) * (S.wt j t i * ((-1) ^ (t + S.sg j) * 0))
  · simp
section
variable (nr : ℕ → ℕ → ℕ) (B : ℕ → ℕ → ℕ → ℕ → ℝ)
def bv (t j M r : ℕ) (u : O2) : ℝ := S.C j M u.1.1 u.2.1 * ∑ i ∈ range (S.n j t), B j t i r * S.Em j t i (S.sh u.1, S.sh u.2)
def KK (u v : O2) : ℝ := ∑ t ∈ range 2, ∑ j ∈ range 30, ∑ M ∈ range (S.nm j), ∑ r ∈ range (nr j t), S.bv B t j M r u * S.bv B t j M r v
def Kt (φ : O2 → ℝ) (t : ℕ) : ℝ := ∑ j ∈ range 30, ∑ M ∈ range (S.nm j), ∑ r ∈ range (nr j t), lc univ φ (S.bv B t j M r)^2
lemma KK_eq (φ) : qf univ φ (S.KK nr B) = ∑ t ∈ range 2, S.Kt nr B φ t := by simp only [Kt, pow_two, lc_mul, qf_sum]; /-> ⊢ qf univ φ (S.KK nr B) = qf univ φ fun k j => ∑ i ∈ range 2, ∑ i_1 ∈ range 30, ∑ i_2 ∈ range (S.nm i_1), ∑ i_3 ∈ range (nr i_1 i), S.bv B i i_1 i_2 i_3 k * S.bv B i i_1 i_2 i_3 j -/ rfl
lemma Kt_nn (φ t) : 0 ≤ S.Kt nr B φ t := by unfold Kt; /-> ⊢ 0 ≤ ∑ j ∈ range 30, ∑ M ∈ range (S.nm j), ∑ r ∈ range (nr j t), lc univ φ (S.bv B t j M r) ^ 2 -/ positivity
include ht in
lemma dpos {φ : O2 → ℝ} (h : ∀ u, φ u.swap = (-1)^t * φ u) (K : ℕ → _) (ps : ∀ j < 30, Psd (S.n j t) fun i k => 4 * S.wt j t i * S.wt j t k * ∑ r ∈ range (nr j t), B j t i r * B j t k r - S.LL j t (K j) i k) :
    S.F φ K ≤ qf univ φ (S.KK nr B) := by
  rw [KK_eq]; refine le_trans ?_ (single_le_sum (fun t _ => S.Kt_nn nr B φ t) ht)
  --> ⊢ S.F φ K ≤ S.Kt nr B φ t
  refine sum_le_sum fun j hj => sum_le_sum fun M hM => ?_
  --> j : ℕ;  hj : j ∈ range 30;  M : ℕ;  hM : M ∈ range (S.nm j)
  --> ⊢ qf S2 (S.z φ j M) (K j) ≤ ∑ r ∈ range (nr j t), lc univ φ (S.bv B t j M r) ^ 2
  have e (r) : lc univ φ (S.bv B t j M r) = lc (range (S.n j t)) (fun i => S.z φ j M (S.p j t i, S.q j t i)) fun i => 2 * S.wt j t i * B j t i r := by
    trans ∑ i ∈ range (S.n j t), B j t i r * ∑ P ∈ S2, S.Em j t i P * S.z φ j M P
    --> ⊢ lc univ φ (S.bv B t j M r) = ∑ i ∈ range (S.n j t), B j t i r * ∑ P ∈ S2, S.Em j t i P * S.z φ j M P
    · unfold z bv; lcs; simp only [mul_ite, mul_zero, sum_ite_eq, sh2, if_true]; congr 1; ext u; ms; /-> u : O2  ⊢ ∑ i ∈ range (S.n j t), S.C j M ↑u.1.1 ↑u.2.1 * (B j t i r * S.Em j t i (S.sh u.1, S.sh u.2)) = ∑ x ∈ range (S.n j t), B j t x r * (S.Em j t x (S.sh u.1, S.sh u.2) * S.C j M ↑u.1.1 ↑u.2.1) -/ sr
    --> ⊢ ∑ i ∈ range (S.n j t), B j t i r * ∑ P ∈ S2, S.Em j t i P * S.z φ j M P = …
    refine sum_congr rfl fun i hi => ?_
    --> i : ℕ;  hi : i ∈ range (S.n j t)  ⊢ … = … i * (fun i => 2 * S.wt j t i * B j t i r) i
    rw [S.em hj ht hi, Ls, S.zsy hj hM h (S.p j t i) (S.q j t i), ← mul_assoc ((-1)^_), pm]; /-> ⊢ B j t i r * (S.wt j t i * (S.z φ j M (S.p j t i, S.q j t i) + 1 * S.z φ j M (S.p j t i, S.q j t i))) = … -/ ring
  rw [qf_cz (S.cover hj ht hM h), S.emq hj ht, ← sub_nonneg]; simp only [e]; rw [← qf_nn, qf_sub]
  --> ⊢ 0 ≤ qf (range (S.n j t)) (fun i => S.z φ j M (S.p j t i, S.q j t i)) fun k j_1 => ∑ r ∈ range (nr j t), 2 * S.wt j t k * B j t k r * (2 * S.wt j t j_1 * B j t j_1 r) - S.LL j t (K j) k j_1
  exact (ps j (mem_range.1 hj) _).trans_eq (qf_cg fun i _ k _ => by congr 1; ms; /-> i : ℕ;  x✝¹ : i ∈ range (S.n j t);  k : ℕ;  x✝ : k ∈ range (S.n j t)  ⊢ ∑ i_1 ∈ range (nr j t), 4 * S.wt j t i * S.wt j t k * (B j t i i_1 * B j t k i_1) = ∑ r ∈ range (nr j t), 2 * S.wt j t i * B j t i r * (2 * S.wt j t k * B j t k r) -/ sr)
lemma ustep (U : O2 → O2 → ℝ) (us : ∀ u v, U u.swap v.swap = U u v) (K : ℕ → _) (hU : ∀ φ, qf univ φ U = S.F φ K)
    (ps : ∀ j < 30, ∀ t < 2, Psd (nr j t) fun r s => (if r = s then 1 else 0) - ∑ i ∈ range (S.n j t), B j t i r * ∑ k ∈ range (S.n j t), B j t k s *
      S.LL j t (fun P Q => S.Nn j (P.1/10) (P.2/10) * S.Nn j (Q.1/10) (Q.2/10) * K j P Q) i k) (φ) : ∃ χ, qf univ φ (S.KK nr B) ≤ 2 * lc univ χ φ - qf univ χ U := by
  let y (t j M r) := lc univ φ (S.bv B t j M r)
  let w (t j M P) := lc (range (S.n j t)) (fun i => lc (range (nr j t)) (y t j M) (B j t i)) (S.Em j t · P)
  let χ (t) (u : O2) := ∑ j ∈ range 30, ∑ M ∈ range (S.nm j), S.C j M u.1.1 u.2.1 * w t j M (S.sh u.1, S.sh u.2)
  have a (t) : lc univ φ (χ t) = S.Kt nr B φ t := by
    simp only [χ, ← lc_sum, Kt]; sc j M
    --> j : ℕ;  a✝¹ : j ∈ range 30;  M : ℕ;  a✝ : M ∈ range (S.nm j)
    --> ⊢ (lc univ φ fun k => S.C j M ↑k.1.1 ↑k.2.1 * w t j M (S.sh k.1, S.sh k.2)) = ∑ r ∈ range (nr j t), lc univ φ (S.bv B t j M r) ^ 2
    trans ∑ r ∈ range (nr j t), y t j M r * lc univ φ (S.bv B t j M r)
    --> ⊢ … = ∑ r ∈ range (nr j t), y t j M r * lc univ φ (S.bv B t j M r)
    · clear_value y; lcs; congr 1; ext u; simp only [w, bv, lc]; ms; rw [sum_comm]; /-> u : O2  ⊢ ∑ y_1 ∈ range (nr j t), ∑ x ∈ range (S.n j t), S.C j M ↑u.1.1 ↑u.2.1 * (y t j M y_1 * B j t x y_1 * S.Em j t x (S.sh u.1, S.sh u.2)) = ∑ x ∈ range (nr j t), ∑ i ∈ range (S.n j t), y t j M x * (S.C j M ↑u.1.1 ↑u.2.1 * (B j t i x * S.Em j t i (S.sh u.1, S.sh u.2))) -/ sr
    --> ⊢ ∑ r ∈ range (nr j t), y t j M r * lc univ φ (S.bv B t j M r) = …
    · simp only [y, pow_two]
  have b (t) (u : O2) : χ t u.swap = (-1)^t * χ t u := by
    have e (j i a b) : S.Em j t i (b,a) = (-1)^(t + S.sg j) * S.Em j t i (a,b) := by
      simp only [Em, Ls, Prod.mk.injEq, and_comm (a := b = _)]
      --> ⊢ S.wt j t i * ((if a = S.q j t i ∧ b = S.p j t i then 1 else 0) + (-1) ^ (t + S.sg j) * if a = S.p j t i ∧ b = S.q j t i then 1 else 0) = (-1) ^ (t + S.sg j) * (S.wt j t i * ((if a = S.p j t i ∧ b = S.q j t i then 1 else 0) + (-1) ^ (t + S.sg j) * if a = S.q j t i ∧ b = S.p j t i then 1 else 0))
      rcases neg_one_pow_eq_or ℝ (t + S.sg j) with h | h <;> rw [h] <;> ring
    simp only [χ, mul_sum]; refine sum_congr rfl fun j hj => sum_congr rfl fun M hM => ?_
    --> j : ℕ;  hj : j ∈ range 30;  M : ℕ;  hM : M ∈ range (S.nm j)
    --> ⊢ S.C j M ↑(Prod.swap u).1.1 ↑(Prod.swap u).2.1 * w t j M (S.sh (Prod.swap u).1, S.sh (Prod.swap u).2) = (-1) ^ t * (S.C j M ↑u.1.1 ↑u.2.1 * w t j M (S.sh u.1, S.sh u.2))
    simp only [Prod.swap, w, e j _ (S.sh u.1) (S.sh u.2), ← lc_cm, S.sy j (mem_range.1 hj) M (mem_range.1 hM) _ u.1.1.2 _ u.2.1.2, pow_add]
    --> ⊢ (-1) ^ S.sg j * S.C j M ↑u.1.1 ↑u.2.1 * ((-1) ^ t * (-1) ^ S.sg j * lc (range (S.n j t)) (fun i => lc (range (nr j t)) (y t j M) (B j t i)) fun k => S.Em j t k (S.sh u.1, S.sh u.2)) = (-1) ^ t * (S.C j M ↑u.1.1 ↑u.2.1 * lc (range (S.n j t)) (fun i => lc (range (nr j t)) (y t j M) (B j t i)) fun k => S.Em j t k (S.sh u.1, S.sh u.2))
    rcases neg_one_pow_eq_or ℝ (S.sg j) with h | h <;> rw [h] <;> ring
  have c (t) (ht : t ∈ range 2) : qf univ (χ t) U ≤ S.Kt nr B φ t := by
    rw [hU]; refine sum_le_sum fun j hj => sum_le_sum fun M hM => ?_
    --> j : ℕ;  hj : j ∈ range 30;  M : ℕ;  hM : M ∈ range (S.nm j)
    --> ⊢ qf S2 (S.z (χ t) j M) (K j) ≤ ∑ r ∈ range (nr j t), lc univ φ (S.bv B t j M r) ^ 2
    have e (P) (hP : P ∈ S2) : S.z (χ t) j M P = S.Nn j (P.1/10) (P.2/10) * w t j M P := by
      clear_value w; simp at hP
      --> hP : P.1 < 80 ∧ P.2 < 80
      trans ∑ k ∈ range 30, ∑ N ∈ range (S.nm k), (if j = k ∧ M = N then S.Nn j (P.1/10) (P.2/10) else 0) * w t k N P
      swap; /-> ⊢ ∑ k ∈ range 30, ∑ N ∈ range (S.nm k), (if j = k ∧ M = N then S.Nn j (P.1 / 10) (P.2 / 10) else 0) * w t k N P = … -/ simp only [ite_and, ite_mul, zero_mul, sum_ite_irrel, sum_const_zero, sum_ite_eq, hj, hM, if_true]
      --> ⊢ S.z (χ t) j M P = ∑ k ∈ range 30, ∑ N ∈ range (S.nm k), (if j = k ∧ M = N then S.Nn j (P.1 / 10) (P.2 / 10) else 0) * w t k N P
      rw [← sum_congr rfl fun k hk => sum_congr rfl fun N hN => congrArg (· * _) (S.or j (mem_range.1 hj) M (mem_range.1 hM) k (mem_range.1 hk) N (mem_range.1 hN) (P.1/10) (by omega) (P.2/10) (by omega))]
      --> ⊢ S.z (χ t) j M P = ∑ k ∈ range 30, ∑ N ∈ range (S.nm k), (∑ a ∈ range 64, ∑ b ∈ range 64, if S.l a = P.1 / 10 ∧ S.l b = P.2 / 10 then S.C j M a b * S.C k N a b else 0) * w t k N P
      ms; conv_rhs => enter [2, k]; rw [← c3]
      --> ⊢ S.z (χ t) j M P = ∑ k ∈ range 30, ∑ a ∈ range 64, ∑ b ∈ range 64, ∑ c ∈ range (S.nm k), (if S.l a = P.1 / 10 ∧ S.l b = P.2 / 10 then S.C j M a b * S.C k c a b else 0) * w t k c P
      conv_rhs => rw [← c3]
      --> ⊢ S.z (χ t) j M P = ∑ a ∈ range 64, ∑ b ∈ range 64, ∑ c ∈ range 30, ∑ c_1 ∈ range (S.nm c), (if S.l a = P.1 / 10 ∧ S.l b = P.2 / 10 then S.C j M a b * S.C c c_1 a b else 0) * w t c c_1 P
      rw [zs, sum_range]; sc a; rw [sum_range]; sc b
      --> a : Fin 64;  a✝¹ : a ∈ univ;  b : Fin 64;  a✝ : b ∈ univ
      --> ⊢ (if S.l ↑a = P.1 / 10 ∧ S.l ↑b = P.2 / 10 then χ t ((a, Fin.ofNat 10 P.1), b, Fin.ofNat 10 P.2) * S.C j M ↑a ↑b else 0) = ∑ c ∈ range 30, ∑ c_1 ∈ range (S.nm c), (if S.l ↑a = P.1 / 10 ∧ S.l ↑b = P.2 / 10 then S.C j M ↑a ↑b * S.C c c_1 ↑a ↑b else 0) * w t c c_1 P
      split_ifs with h
      --> h : S.l ↑a = P.1 / 10 ∧ S.l ↑b = P.2 / 10
      --> ⊢ … = ∑ x ∈ range 30, ∑ x_1 ∈ range (S.nm x), S.C j M ↑a ↑b * S.C x x_1 ↑a ↑b * w t x x_1 P
      · simp only [χ, sh, h, Fin.val_ofNat, Nat.div_add_mod']; ms; /-> ⊢ ∑ x ∈ range 30, ∑ i ∈ range (S.nm x), S.C x i ↑a ↑b * w t x i (P.1, P.2) * S.C j M ↑a ↑b = … -/ sr
      --> h : ¬(S.l ↑a = P.1 / 10 ∧ S.l ↑b = P.2 / 10)
      --> ⊢ 0 = ∑ x ∈ range 30, ∑ x_1 ∈ range (S.nm x), 0 * w t x x_1 P
      · simp
    rw [qf_cz e]
    --> ⊢ qf S2 (fun i => S.Nn j (i.1 / 10) (i.2 / 10) * w t j M i) (K j) ≤ …
    trans qf S2 (w t j M) fun P Q => S.Nn j (P.1/10) (P.2/10) * S.Nn j (Q.1/10) (Q.2/10) * K j P Q
    --> ⊢ … ≤ qf S2 (w t j M) fun P Q => S.Nn j (P.1 / 10) (P.2 / 10) * S.Nn j (Q.1 / 10) (Q.2 / 10) * K j P Q
    · apply le_of_eq; unfold qf; /-> ⊢ ∑ k ∈ S2, ∑ j_1 ∈ S2, … k * K j k j_1 * (fun i => S.Nn j (i.1 / 10) (i.2 / 10) * w t j M i) j_1 = ∑ k ∈ S2, ∑ j_1 ∈ S2, w t j M k * (fun P Q => …) k j_1 * w t j M j_1 -/ sr
    --> ⊢ (qf S2 (w t j M) fun P Q => S.Nn j (P.1 / 10) (P.2 / 10) * S.Nn j (Q.1 / 10) (Q.2 / 10) * K j P Q) ≤ …
    have := ps j (mem_range.1 hj) t (mem_range.1 ht) (y t j M)
    --> this : 0 ≤ qf (range (nr j t)) (y t j M) fun r s => (if r = s then 1 else 0) - ∑ i ∈ range (S.n j t), B j t i r * ∑ k ∈ range (S.n j t), B j t k s * S.LL j t (fun P Q => S.Nn j (P.1 / 10) (P.2 / 10) * S.Nn j (Q.1 / 10) (Q.2 / 10) * K j P Q) i k
    rw [← qf_sub, sub_nonneg] at this
    --> this : (qf (range (nr j t)) (y t j M) fun r s => …) ≤ qf (range (nr j t)) (y t j M) fun r s => if r = s then 1 else 0
    simp only [w]; rw [S.emq hj ht, qf_lc]
    --> ⊢ (qf (range (nr j t)) (y t j M) fun u v => ∑ p ∈ range (S.n j t), B j t p u * ∑ q ∈ range (S.n j t), B j t q v * S.LL j t (fun P Q => …) p q) ≤ …
    exact this.trans_eq (sum_congr rfl fun r hr => by simp [mem_range.1 hr, y, pow_two])
  clear_value χ
  have d (s t) (h : (-1:ℝ)^s * (-1)^t = -1) : ∑ u, ∑ v, χ s u * U u v * χ t v = 0 := by
    rw [← CharZero.eq_neg_self_iff, neg_eq_neg_one_mul, ← h]
    --> ⊢ ∑ u, ∑ v, χ s u * U u v * χ t v = (-1) ^ s * (-1) ^ t * ∑ u, ∑ v, χ s u * U u v * χ t v
    ms; rw [← (Equiv.prodComm _ _).sum_comp]; sc u; rw [← (Equiv.prodComm _ _).sum_comp]; sc v
    --> u : Orb × Orb;  a✝¹ : u ∈ univ;  v : Orb × Orb;  a✝ : v ∈ univ
    --> ⊢ χ s ((Equiv.prodComm Orb Orb) u) * U ((Equiv.prodComm Orb Orb) u) ((Equiv.prodComm Orb Orb) v) * χ t ((Equiv.prodComm Orb Orb) v) = (-1) ^ s * (-1) ^ t * (χ s u * U u v * χ t v)
    simp only [Equiv.prodComm_apply, b, us]; /-> ⊢ (-1) ^ s * χ s u * U u v * ((-1) ^ t * χ t v) = (-1) ^ s * (-1) ^ t * (χ s u * U u v * χ t v) -/ ring
  refine ⟨fun u => χ 0 u + χ 1 u, ?_⟩
  --> ⊢ qf univ φ (S.KK nr B) ≤ 2 * lc univ (fun u => χ 0 u + χ 1 u) φ - qf univ (fun u => χ 0 u + χ 1 u) U
  rw [KK_eq, sum_range_succ, sum_range_one]
  --> ⊢ S.Kt nr B φ 0 + S.Kt nr B φ 1 ≤ 2 * lc univ (fun u => χ 0 u + χ 1 u) φ - qf univ (fun u => χ 0 u + χ 1 u) U
  simp only [lc, qf, add_mul, mul_add, sum_add_distrib, mul_comm (φ _)] at a c ⊢
  --> c : ∀ t ∈ range 2, ∑ k, ∑ j, χ t k * U k j * χ t j ≤ S.Kt nr B φ t
  --> a : ∀ (t : ℕ), ∑ x, χ t x * φ x = S.Kt nr B φ t
  --> ⊢ S.Kt nr B φ 0 + S.Kt nr B φ 1 ≤ 2 * ∑ x, χ 0 x * φ x + 2 * ∑ x, χ 1 x * φ x - (∑ x, ∑ x_1, χ 0 x * U x x_1 * χ 0 x_1 + ∑ x, ∑ x_1, χ 1 x * U x x_1 * χ 0 x_1 + (∑ x, ∑ x_1, χ 0 x * U x x_1 * χ 1 x_1 + ∑ x, ∑ x_1, χ 1 x * U x x_1 * χ 1 x_1))
  linarith [a 0, a 1, c 0 (by simp), c 1 (by simp), d 0 1 (by simp), d 1 0 (by simp)]
def gg (g : ℕ → ℕ → ℕ → ℕ → ℝ) (ng : ℕ) (k a b c d : ℕ) : ℝ := ∑ r ∈ range ng, g k a b r * g k c d r
def one (k : ℕ → ℕ → ℝ) (a c : Orb) : ℝ := if a.1 = c.1 then k (S.sh a) (S.sh c) else 0
lemma good {pan : ℕ → _} {idc} (hp : ∀ k < 18, S.Rec (fun a b c d => ∑ M ∈ range (S.nm k), S.C k M c a * S.C k M b d) (pan k))
    (hi : S.Rec (fun a b c d => if a = c ∧ b = d then 1 else 0) idc) (n0 : ∀ k < 18, 0 < S.nm k ∧ S.nm k ≤ 30) (ng g h X k) (c : ℕ → ℝ) (E : ℝ) (N : ℕ)
    (ps : ∀ t < 2, ∀ j < 30, Psd (S.n j t) fun i k => 4 * S.wt j t i * S.wt j t k * ∑ r ∈ range (nr j t), B j t i r * B j t k r - S.LL j t (fun P Q =>
      ∑ k ∈ range 18, pan k j (P.1/10) (P.2/10) (Q.1/10) (Q.2/10) * (gg g ng k Q.1 P.1 P.2 Q.2 - (2*(-1)^t+1) * gg h ng k Q.1 P.1 P.2 Q.2) - idc j (P.1/10) (P.2/10) (Q.1/10) (Q.2/10) * if P.2 % 10 = Q.2 % 10 then X P.1 Q.1 else 0) i k)
    (p1 : ∀ v, 0 ≤ qf univ v fun a e : Orb => S.one k a e - (∑ k ∈ range 18, ∑ b : Orb, (∑ M ∈ range (S.nm k), S.C k M b.1 a.1 * S.C k M b.1 e.1) * (gg g ng k (S.sh b) (S.sh a) (S.sh b) (S.sh e) + 3 * gg h ng k (S.sh b) (S.sh a) (S.sh b) (S.sh e))
      - 2 * S.C 0 0 a.1 e.1 * ∑ r ∈ range ng, c r * g 0 (S.sh a) (S.sh e) r + (N-1) * S.one X a e + (E + ∑ r ∈ range ng, c r^2)/N * if a = e then 1 else 0)) :
    Good (S.one k) (S.KK nr B) E N := by
  let T := (range 18 ×ˢ range 30 ×ˢ range ng).filter fun t => t.2.1 < S.nm t.1
  have st (f : _ → ℝ) : ∑ t ∈ T, f t = ∑ k ∈ range 18, ∑ M ∈ range (S.nm k), ∑ r ∈ range ng, f (k,M,r) := by
    rw [sum_finset_product T (range 18) (fun k => range (S.nm k) ×ˢ range ng) fun t => by have := n0 t.1; simp [T]; /-> t : ℕ × ℕ × ℕ;  this : t.1 < 18 → 0 < S.nm t.1 ∧ S.nm t.1 ≤ 30  ⊢ (t.1 < 18 ∧ t.2.1 < 30 ∧ t.2.2 < ng) ∧ t.2.1 < S.nm t.1 ↔ t.1 < 18 ∧ t.2.1 < S.nm t.1 ∧ t.2.2 < ng -/ omega]
    --> ⊢ ∑ c ∈ range 18, ∑ a ∈ range (S.nm c) ×ˢ range ng, f (c, a) = …
    simp only [sum_product]
  clear_value T
  refine ⟨T, fun t a b => S.C t.1 t.2.1 a.1 b.1 * g t.1 (S.sh a) (S.sh b) t.2.2, fun t a b => S.C t.1 t.2.1 a.1 b.1 * h t.1 (S.sh a) (S.sh b) t.2.2,
    fun t => if t.1 = 0 then if t.2.1 = 0 then c t.2.2 else 0 else 0, S.one X, fun s hs φ hφ => ?_, fun v => ?_⟩
  --> s : ℝ;  hs : s = 1 ∨ s = -1;  φ : Orb × Orb → ℝ;  hφ : ∀ (p : Orb × Orb), φ p.swap = s * φ p
  --> ⊢ ∑ t ∈ T, (qf univ φ (G2 ((fun t a b => S.C t.1 t.2.1 ↑a.1 ↑b.1 * g t.1 (S.sh a) (S.sh b) t.2.2) t)) - (2 * s + 1) * qf univ φ (G2 ((fun t a b => S.C t.1 t.2.1 ↑a.1 ↑b.1 * h t.1 (S.sh a) (S.sh b) t.2.2) t))) ≤ qf univ φ (S.KK nr B) + qf univ φ (X2 (S.one X))
  · obtain ⟨t, ht, rfl⟩ : ∃ t < 2, s = (-1)^t := hs.elim (fun h => ⟨0, by simpa⟩) fun h => ⟨1, by simpa⟩
    --> ⊢ ∑ t_1 ∈ T, (qf univ φ (G2 (… t_1)) - (2 * (-1) ^ t + 1) * qf univ φ (G2 (… t_1))) ≤ …
    rw [← sub_le_iff_le_add]
    --> ⊢ … - qf univ φ (X2 (S.one X)) ≤ qf univ φ (S.KK nr B)
    refine le_trans (le_of_eq ?_) (S.dpos (mem_range.2 ht) nr B hφ _ (ps t ht))
    --> ⊢ … = S.F φ fun j P Q => ∑ k ∈ range 18, pan k j (P.1 / 10) (P.2 / 10) (Q.1 / 10) (Q.2 / 10) * (gg g ng k Q.1 P.1 P.2 Q.2 - (2 * (-1) ^ t + 1) * gg h ng k Q.1 P.1 P.2 Q.2) - idc j (P.1 / 10) (P.2 / 10) (Q.1 / 10) (Q.2 / 10) * if P.2 % 10 = Q.2 % 10 then X P.1 Q.1 else 0
    have a := congrArg₂ (· - ·) (S.pushs hp (fun k a b c d => gg g ng k c a b d - (2*(-1)^t+1) * gg h ng k c a b d) φ) (S.push hi (fun a b c d => if b % 10 = d % 10 then X a c else 0) φ)
    simp only [F, ← sum_sub_distrib, qf_sub] at a
    refine Eq.trans ?_ a
    --> ⊢ … = qf univ φ fun k j => ∑ k_1 ∈ range 18, (∑ M ∈ range (S.nm k_1), S.C k_1 M ↑j.1.1 ↑k.1.1 * S.C k_1 M ↑k.2.1 ↑j.2.1) * (gg g ng k_1 (S.sh j.1) (S.sh k.1) (S.sh k.2) (S.sh j.2) - (2 * (-1) ^ t + 1) * gg h ng k_1 (S.sh j.1) (S.sh k.1) (S.sh k.2) (S.sh j.2)) - (if ↑k.1.1 = ↑j.1.1 ∧ ↑k.2.1 = ↑j.2.1 then 1 else 0) * if S.sh k.2 % 10 = S.sh j.2 % 10 then X (S.sh k.1) (S.sh j.1) else 0
    lcs; refine qf_cg fun u _ v _ => congrArg₂ _ ?_ ?_
    --> u : Orb × Orb;  x✝¹ : u ∈ univ;  v : Orb × Orb;  x✝ : v ∈ univ
    --> ⊢ ∑ i ∈ T, (G2 (fun a b => S.C i.1 i.2.1 ↑a.1 ↑b.1 * g i.1 (S.sh a) (S.sh b) i.2.2) u v - (2 * (-1) ^ t + 1) * G2 (fun a b => S.C i.1 i.2.1 ↑a.1 ↑b.1 * h i.1 (S.sh a) (S.sh b) i.2.2) u v) = ∑ k ∈ range 18, (∑ M ∈ range (S.nm k), S.C k M ↑v.1.1 ↑u.1.1 * S.C k M ↑u.2.1 ↑v.2.1) * (gg g ng k (S.sh v.1) (S.sh u.1) (S.sh u.2) (S.sh v.2) - (2 * (-1) ^ t + 1) * gg h ng k (S.sh v.1) (S.sh u.1) (S.sh u.2) (S.sh v.2))
    · rw [st]; sc k; rw [sum_mul]; sc M; simp only [gg, G2, mul_sum, ← sum_sub_distrib]; /-> p1 : ∀ (v : Orb → ℝ), 0 ≤ qf univ v fun a e => S.one k✝ a e - …;  k : ℕ;  a✝¹ : k ∈ range 18;  M : ℕ;  a✝ : M ∈ range (S.nm k)  ⊢ (long) -/ sr
    --> u : Orb × Orb;  x✝¹ : u ∈ univ;  v : Orb × Orb;  x✝ : v ∈ univ
    --> ⊢ X2 (S.one X) u v = (if ↑u.1.1 = ↑v.1.1 ∧ ↑u.2.1 = ↑v.2.1 then 1 else 0) * if S.sh u.2 % 10 = S.sh v.2 % 10 then X (S.sh u.1) (S.sh v.1) else 0
    · simp only [X2, one, shm, Fin.val_inj, Prod.ext_iff]; /-> ⊢ (if u.2.1 = v.2.1 ∧ u.2.2 = v.2.2 then if u.1.1 = v.1.1 then X (S.sh u.1) (S.sh v.1) else 0 else 0) = (if u.1.1 = v.1.1 ∧ u.2.1 = v.2.1 then 1 else 0) * if u.2.2 = v.2.2 then X (S.sh u.1) (S.sh v.1) else 0 -/ split_ifs <;> first | ring1 | tauto
  --> v : Orb → ℝ  ⊢ (long)
  · rw [← sub_nonneg, show ∑ a, v a^2 = qf univ v fun a e => if a = e then 1 else 0 by simp [qf, pow_two]]
    lcs; refine (p1 v).trans_eq (qf_cg fun a _ e _ => congrArg _ (congrArg₂ _ (congrArg (· + _) ?_) ?_))
    --> a : Orb;  x✝¹ : a ∈ univ;  e : Orb;  x✝ : e ∈ univ  ⊢ (long)
    · rw [sum_sub_distrib, st, st]; refine congrArg₂ _ ?_ ?_
      · sc k; simp only [sum_mul]; simp only [gg, G1, mul_sum, ← sum_add_distrib]; rw [← c3]; /-> p1 : ∀ (v : Orb → ℝ), 0 ≤ qf univ v fun a e => S.one k✝ a e - …;  k : ℕ;  a✝ : k ∈ range 18  ⊢ (long) -/ sr
      --> ⊢ 2 * S.C 0 0 ↑a.1 ↑e.1 * ∑ r ∈ range ng, c r * g 0 (S.sh a) (S.sh e) r = ∑ k ∈ range 18, ∑ M ∈ range (S.nm k), ∑ r ∈ range ng, (2 * if (k, M, r).1 = 0 then if (k, M, r).2.1 = 0 then c (k, M, r).2.2 else 0 else 0) * (S.C (k, M, r).1 (k, M, r).2.1 ↑a.1 ↑e.1 * g (k, M, r).1 (S.sh a) (S.sh e) (k, M, r).2.2)
      · simp [(n0 0 (by omega)).1]; ms; /-> ⊢ ∑ i ∈ range ng, 2 * S.C 0 0 ↑a.1 ↑e.1 * (c i * g 0 (S.sh a) (S.sh e) i) = ∑ x ∈ range ng, 2 * c x * (S.C 0 0 ↑a.1 ↑e.1 * g 0 (S.sh a) (S.sh e) x) -/ sr
    --> a : Orb;  x✝¹ : a ∈ univ;  e : Orb;  x✝ : e ∈ univ
    --> ⊢ ((E + ∑ r ∈ range ng, c r ^ 2) / ↑N * if a = e then 1 else 0) = (E + ∑ x ∈ T, (if x.1 = 0 then if x.2.1 = 0 then c x.2.2 else 0 else 0) ^ 2) / ↑N * if a = e then 1 else 0
    · simp [st, (n0 0 (by omega)).1]
end
end Cp
def VV (K : ℝ → ℝ) (a b c d : Space → ℝ) : ℝ := ∫ z : Space × Space, K ‖z.1-z.2‖ * (a z.1 * c z.1 * (b z.2 * d z.2)) ∂volume.prod volume
lemma VV_sw (K a b c d) : VV K b a d c = VV K a b c d := by
  rw [VV, ← integral_prod_swap]; refine integral_congr_ae (ae_of_all _ fun z => ?_); simp only [Prod.swap, norm_sub_rev z.2]; /-> z : Space × Space  ⊢ K ‖z.1 - z.2‖ * (b z.2 * d z.2 * (a z.1 * c z.1)) = K ‖z.1 - z.2‖ * (a z.1 * c z.1 * (b z.2 * d z.2)) -/ ring
lemma two_low {ι : Type} [Fintype ι] {f : ι → Space → ℝ} (nf : ∀ a, Nice (f a)) (sp : ∀ a x, bl x = 0 → f a x = 0) {U : ℝ → ℝ} (cU : Continuous U) (pU : ∀ r, 0 ≤ r → r ≤ 5.9 → 0 < U r)
    (K) (h : ∀ φ, ∃ χ, qf univ φ K ≤ 2 * lc univ χ φ - qf univ χ fun u v : ι × ι => VV U (f u.1) (f u.2) (f v.1) (f v.2)) :
    Nice (fun p : Space × Space => (U ‖p.1-p.2‖)⁻¹ * (bl p.1 * bl p.2)) ∧ ∀ G : Space × Space → ℝ, Nice G →
    qf univ (fun a : ι × ι => ∫ p, f a.1 p.1 * f a.2 p.2 * G p ∂volume.prod volume) K ≤ ∫ p, (U ‖p.1-p.2‖)⁻¹ * (bl p.1 * bl p.2) * G p^2 ∂volume.prod volume := by
  have d (p : Space × Space) (h : bl p.1 * bl p.2 ≠ 0) : ‖p.1-p.2‖ ≤ 5.9 ∧ bl p.1 * bl p.2 = 1 := by
    simp [bl] at h; /-> h : ‖p.2‖ ≤ 2.95 ∧ ‖p.1‖ ≤ 2.95 -/ exact ⟨by linarith [norm_sub_le p.1 p.2], by simp [bl, h]⟩
  obtain ⟨D, hD⟩ := (isCompact_Icc (a := (0:ℝ)) (b := 5.9)).exists_bound_of_continuousOn (cU.continuousOn.inv₀ fun r h => (pU r h.1 h.2).ne')
  --> D : ℝ;  hD : ∀ x ∈ Set.Icc 0 5.9, ‖U⁻¹ x‖ ≤ D
  have n := (bl_nice.tens bl_nice).mulb (g := fun p => (U ‖p.1-p.2‖)⁻¹) (by fun_prop) D fun p h => hD _ ⟨norm_nonneg _, (d p h).1⟩
  --> n : Nice fun x => (U ‖x.1 - x.2‖)⁻¹ * (bl x.1 * bl x.2)
  refine ⟨n, fun G nG => ?_⟩
  --> G : Space × Space → ℝ;  nG : Nice G
  obtain ⟨χ, hχ⟩ := h fun a : ι × ι => ∫ p, f a.1 p.1 * f a.2 p.2 * G p ∂volume.prod volume
  --> χ : ι × ι → ℝ
  --> hχ : qf univ (fun a => ∫ (p : Space × Space), f a.1 p.1 * f a.2 p.2 * G p ∂volume.prod volume) K ≤ (2 * lc univ χ fun a => ∫ (p : Space × Space), f a.1 p.1 * f a.2 p.2 * G p ∂volume.prod volume) - qf univ χ fun u v => VV U (f u.1) (f u.2) (f v.1) (f v.2)
  have a := (HI.su fun u : ι × ι => ((((nf u.1).tens (nf u.2)).mul nG).int (μ := volume.prod volume)).hi.cm (χ u)).cg (g := fun p => lc univ χ (fun u => f u.1 p.1 * f u.2 p.2) * G p) (fun p => by unfold lc; ms; sr) rfl
  --> a : HI (volume.prod volume) (fun p => (lc univ χ fun u => f u.1 p.1 * f u.2 p.2) * G p) (∑ i, χ i * ∫ (x : Space × Space), f i.1 x.1 * f i.2 x.2 * G x ∂volume.prod volume)
  have b := (HI.su fun u : ι × ι => HI.su fun v : ι × ι => (((((nf u.1).mul (nf v.1)).tens ((nf u.2).mul (nf v.2))).mulc (g := fun p => U ‖p.1-p.2‖) (by fun_prop)).int (μ := volume.prod volume)).hi.cm (χ u * χ v)).cg
    (g := fun p => U ‖p.1-p.2‖ * lc univ χ (fun u => f u.1 p.1 * f u.2 p.2)^2) (b := qf univ χ fun u v : ι × ι => VV U (f u.1) (f u.2) (f v.1) (f v.2)) (fun p => by unfold lc; rw [pow_two]; ms; sr) (by unfold qf VV; /-> ⊢ ∑ k, ∑ j, χ k * (fun u v => ∫ (z : Space × Space), U ‖z.1 - z.2‖ * (f u.1 z.1 * f v.1 z.1 * (f u.2 z.2 * f v.2 z.2)) ∂volume.prod volume) k j * χ j = ∑ i, ∑ i_1, χ i * χ i_1 * ∫ (x : Space × Space), U ‖x.1 - x.2‖ * (f i.1 x.1 * f i_1.1 x.1 * (f i.2 x.2 * f i_1.2 x.2)) ∂volume.prod volume -/ sr)
  --> b : HI (volume.prod volume) (fun p => U ‖p.1 - p.2‖ * (lc univ χ fun u => f u.1 p.1 * f u.2 p.2) ^ 2) (qf univ χ fun u v => VV U (f u.1) (f u.2) (f v.1) (f v.2))
  refine hχ.trans (((a.cm 2).sub b).le (n.mul nG.sq).int.hi (ae_of_all _ fun p => ?_))
  --> p : Space × Space
  --> ⊢ 2 * ((lc univ χ fun u => f u.1 p.1 * f u.2 p.2) * G p) - U ‖p.1 - p.2‖ * (lc univ χ fun u => f u.1 p.1 * f u.2 p.2) ^ 2 ≤ …
  by_cases e : bl p.1 * bl p.2 = 0
  --> e : bl p.1 * bl p.2 = 0
  · rw [e]; /-> ⊢ … ≤ (U ‖p.1 - p.2‖)⁻¹ * 0 * G p ^ 2 -/ rcases mul_eq_zero.1 e with e | e <;> simp [lc, sp _ _ e]
  --> e : ¬bl p.1 * bl p.2 = 0
  rw [(d p e).2, mul_one, le_inv_mul_iff₀ (pU _ (norm_nonneg _) (d p e).1)]
  --> ⊢ U ‖p.1 - p.2‖ * (… - …) ≤ G p ^ 2
  linarith [sq_nonneg (G p - U ‖p.1-p.2‖ * lc univ χ fun u => f u.1 p.1 * f u.2 p.2)]
end
end PartG
section PartH
open Finset
noncomputable section
namespace Fk
variable {Q : Type} [LinearOrder Q] [Fintype Q]
abbrev V (Q : Type) := Finset Q → ℝ
def sn (p : Q) (S : Finset Q) : ℝ := ∏ q ∈ S, if q < p then -1 else 1
lemma sn_i {p q : Q} {S} (h : q ∉ S) : sn p (insert q S) = (if q < p then -1 else 1) * sn p S := prod_insert h
lemma sn_e {p q : Q} {S} (h : q ∈ S) : sn p (S.erase q) = (if q < p then -1 else 1) * sn p S := by
  conv_rhs => rw [← insert_erase h, sn_i (by simp)]
  --> ⊢ sn p (S.erase q) = (if q < p then -1 else 1) * ((if q < p then -1 else 1) * sn p (S.erase q))
  split <;> simp
lemma sn2 (p : Q) (S x) : sn p S * (sn p S * x) = x := by rw [← mul_assoc, sn, ← prod_mul_distrib, prod_eq_one (fun q _ => by split <;> simp), one_mul]
def b (p : Q) : V Q →ₗ[ℝ] V Q := ⟨⟨fun f S => if p ∈ S then 0 else sn p S * f (insert p S), fun f g => by ext S; by_cases h : p ∈ S <;> simp [h, mul_add]⟩, fun c f => by ext S; /-> S : Finset Q  ⊢ { toFun := fun f S => if p ∈ S then 0 else sn p S * f (insert p S), map_add' := ⋯ }.toFun (c • f) S = ((RingHom.id ℝ) c • { toFun := fun f S => if p ∈ S then 0 else sn p S * f (insert p S), map_add' := ⋯ }.toFun f) S -/ simp [mul_left_comm]⟩
def d (p : Q) : V Q →ₗ[ℝ] V Q := ⟨⟨fun f S => if p ∈ S then sn p S * f (S.erase p) else 0, fun f g => by ext S; by_cases h : p ∈ S <;> simp [h, mul_add]⟩, fun c f => by ext S; /-> S : Finset Q  ⊢ { toFun := fun f S => if p ∈ S then sn p S * f (S.erase p) else 0, map_add' := ⋯ }.toFun (c • f) S = ((RingHom.id ℝ) c • { toFun := fun f S => if p ∈ S then sn p S * f (S.erase p) else 0, map_add' := ⋯ }.toFun f) S -/ simp [mul_left_comm]⟩
lemma b_ap (p : Q) (f S) : b p f S = if p ∈ S then 0 else sn p S * f (insert p S) := rfl
lemma d_ap (p : Q) (f S) : d p f S = if p ∈ S then sn p S * f (S.erase p) else 0 := rfl
lemma bb (p q : Q) (f) : b p (b q f) = -b q (b p f) := by
  ext S; by_cases e : p = q; /-> S : Finset Q;  e : p = q  ⊢ (b p) ((b q) f) S = (-(b q) ((b p) f)) S -/ simp [b_ap, e]
  --> S : Finset Q;  e : ¬p = q  ⊢ (b p) ((b q) f) S = (-(b q) ((b p) f)) S
  by_cases x : p ∈ S <;> by_cases y : q ∈ S <;> simp [b_ap, x, y, e, Ne.symm e, sn_i, insert_comm p q]
  --> x : p ∉ S;  y : q ∉ S
  --> ⊢ (if p < q then -(sn p S * (sn q S * f (insert q (insert p S)))) else sn p S * (sn q S * f (insert q (insert p S)))) = -if q < p then -(sn q S * (sn p S * f (insert q (insert p S)))) else sn q S * (sn p S * f (insert q (insert p S)))
  rcases lt_or_gt_of_ne e with h | h <;> simp [h, h.not_gt] <;> ring
lemma dd (p q : Q) (f) : d p (d q f) = -d q (d p f) := by
  ext S; by_cases e : p = q; /-> S : Finset Q;  e : p = q  ⊢ (d p) ((d q) f) S = (-(d q) ((d p) f)) S -/ simp [d_ap, e]
  --> S : Finset Q;  e : ¬p = q  ⊢ (d p) ((d q) f) S = (-(d q) ((d p) f)) S
  by_cases x : p ∈ S <;> by_cases y : q ∈ S <;> simp [d_ap, x, y, e, Ne.symm e, sn_e, erase_right_comm (a := p)]
  --> x : p ∈ S;  y : q ∈ S
  --> ⊢ (if p < q then -(sn p S * (sn q S * f ((S.erase q).erase p))) else sn p S * (sn q S * f ((S.erase q).erase p))) = -if q < p then -(sn q S * (sn p S * f ((S.erase q).erase p))) else sn q S * (sn p S * f ((S.erase q).erase p))
  rcases lt_or_gt_of_ne e with h | h <;> simp [h, h.not_gt] <;> ring
lemma bd (p q : Q) (f) : b p (d q f) = (if p = q then 1 else 0 : ℝ) • f - d q (b p f) := by
  ext S; by_cases e : p = q
  --> S : Finset Q;  e : p = q  ⊢ (b p) ((d q) f) S = ((if p = q then 1 else 0) • f - (d q) ((b p) f)) S
  · by_cases y : q ∈ S <;> simp [b_ap, d_ap, e, y, sn_i, sn_e, sn2]
  --> S : Finset Q;  e : ¬p = q  ⊢ (b p) ((d q) f) S = ((if p = q then 1 else 0) • f - (d q) ((b p) f)) S
  by_cases x : p ∈ S <;> by_cases y : q ∈ S <;> simp [b_ap, d_ap, x, y, e, Ne.symm e, sn_i, sn_e, erase_insert_of_ne e]
  --> x : p ∉ S;  y : q ∈ S
  --> ⊢ (if p < q then -(sn p S * (sn q S * f (insert p (S.erase q)))) else sn p S * (sn q S * f (insert p (S.erase q)))) = -if q < p then -(sn q S * (sn p S * f (insert p (S.erase q)))) else sn q S * (sn p S * f (insert p (S.erase q)))
  rcases lt_or_gt_of_ne e with h | h <;> simp [h, h.not_gt] <;> ring
lemma adj (p : Q) (f g) : d p f ⬝ᵥ g = f ⬝ᵥ b p g := by
  simp only [dotProduct, b_ap, d_ap, ite_mul, mul_ite, zero_mul, mul_zero, sum_ite, sum_const_zero, add_zero, zero_add]
  --> ⊢ ∑ x with p ∈ x, sn p x * f (x.erase p) * g x = ∑ x with p ∉ x, f x * (sn p x * g (insert p x))
  refine sum_nbij' (·.erase p) (insert p) (by simp) (by simp) (by simp +contextual) (by simp +contextual) fun S h => ?_
  --> S : Finset Q;  h : S ∈ {x | p ∈ x}
  --> ⊢ sn p S * f (S.erase p) * g S = f (S.erase p) * (sn p (S.erase p) * g (insert p (S.erase p)))
  simp at h; simp [h, sn_e]; /-> h : p ∈ S  ⊢ sn p S * f (S.erase p) * g S = f (S.erase p) * (sn p S * g S) -/ ring
lemma adj' (p : Q) (f g) : b p f ⬝ᵥ g = f ⬝ᵥ d p g := by rw [dotProduct_comm, ← adj, dotProduct_comm]
def Wt (w : Q → ℕ) (k : ℤ) : Submodule ℝ (V Q) where
  carrier := {f | ∀ S, ∑ p ∈ S, (w p : ℤ) ≠ k → f S = 0}
  add_mem' a b S h := by simp [a S h, b S h]
  zero_mem' _ _ := rfl
  smul_mem' c f a S h := by simp [a S h]
lemma wb {w k} {f : V Q} (p) (h : f ∈ Wt w k) : b p f ∈ Wt w (k - w p) := fun S e => by
  --> ⊢ (b p) f S = 0
  rw [b_ap]; split_ifs with x; rfl; /-> x : p ∉ S  ⊢ sn p S * f (insert p S) = 0 -/ rw [h _ (by rw [sum_insert x]; omega), mul_zero]
lemma wd {w k} {f : V Q} (p) (h : f ∈ Wt w k) : d p f ∈ Wt w (k + w p) := fun S e => by
  --> ⊢ (d p) f S = 0
  rw [d_ap]; split_ifs with x; rw [h _ (by rw [sum_erase_eq_sub x]; omega), mul_zero]; /-> x : p ∉ S  ⊢ 0 = 0 -/ rfl
def cf : (n : ℕ) → V Q → (Fin n → Q) → ℝ
 | 0, f, _ => f ∅
 | n+1, f, I => cf n (b (I 0) f) (Fin.tail I)
lemma cf_neg (n) (f : V Q) (I) : cf n (-f) I = -cf n f I := by induction n generalizing f <;> simp [cf, *]
lemma sum_c {n} (F : (Fin (n+1) → Q) → ℝ) : ∑ I, F I = ∑ p, ∑ I, F (Fin.cons p I) := by
  rw [← (Fin.consEquiv fun _ => Q).sum_comp, Fintype.sum_prod_type]; /-> ⊢ ∑ x, ∑ y, F ((Fin.consEquiv fun x => Q) (x, y)) = ∑ p, ∑ I, F (Fin.cons p I) -/ rfl
lemma wb1 {n : ℕ} {f : V Q} (p) (h : f ∈ Wt 1 (n+1:ℕ)) : b p f ∈ Wt 1 n := by simpa using wb p h
lemma cf_ip (n : ℕ) (f g : V Q) (h : g ∈ Wt 1 n) : ∑ I, cf n f I * cf n g I = n.factorial * f ⬝ᵥ g := by
  induction n generalizing f g with
  --> h : g ∈ Wt 1 ↑0  ⊢ ∑ I, cf 0 f I * cf 0 g I = ↑(Nat.factorial 0) * f ⬝ᵥ g
  | zero => rw [dotProduct, Fintype.sum_eq_single (∅ : Finset Q) fun S e => by rw [h S (by simpa), mul_zero]]; /-> ⊢ ∑ I, cf 0 f I * cf 0 g I = ↑(Nat.factorial 0) * (f ∅ * g ∅) -/ simp [cf]
  | succ n ih =>
    --> ih : ∀ (f g : V Q), g ∈ Wt 1 ↑n → ∑ I, cf n f I * cf n g I = ↑n.factorial * f ⬝ᵥ g
    --> h : g ∈ Wt 1 ↑(n + 1)  ⊢ ∑ I, cf (n + 1) f I * cf (n + 1) g I = ↑(n + 1).factorial * f ⬝ᵥ g
    have : ∑ p, d p (b p g) = (n+1:ℝ) • g := by
      ext S; simp +contextual [d_ap, b_ap, sn_e, sn2]
      --> S : Finset Q  ⊢ ↑(#S) = ↑n + 1 ∨ g S = 0
      have := h S; simp at this; norm_cast at this ⊢; /-> this : ¬#S = n + 1 → g S = 0  ⊢ #S = n + 1 ∨ g S = 0 -/ tauto
    rw [sum_c]; simp only [cf, Fin.cons_zero, Fin.tail_cons, ih _ _ (wb1 _ h), adj', ← mul_sum, ← dotProduct_sum, this]
    --> ⊢ ↑n.factorial * f ⬝ᵥ (↑n + 1) • g = ↑(n + 1).factorial * f ⬝ᵥ g
    simp [Nat.factorial_succ]; /-> ⊢ ↑n.factorial * ((↑n + 1) * f ⬝ᵥ g) = (↑n + 1) * ↑n.factorial * f ⬝ᵥ g -/ ring
lemma cf_wt {w} (n) (k) (f : V Q) (h : f ∈ Wt w k) (I) (e : ∑ i, (w (I i) : ℤ) ≠ k) : cf n f I = 0 := by
  induction n generalizing f k with
  --> I : Fin 0 → Q  ⊢ cf 0 f I = 0
  | zero => exact h _ (by simpa using e)
  --> ih : ∀ (k : ℤ), ∀ f ∈ Wt w k, ∀ (I : Fin n → Q), ∑ i, ↑(w (I i)) ≠ k → cf n f I = 0
  --> I : Fin (n + 1) → Q  ⊢ cf (n + 1) f I = 0
  | succ n ih => exact ih _ _ (wb _ h) _ (by rw [Fin.sum_univ_succ] at e; simp only [Fin.tail]; /-> e : ↑(w (I 0)) + ∑ i, ↑(w (I i.succ)) ≠ k  ⊢ ∑ i, ↑(w (I i.succ)) ≠ k - ↑(w (I 0)) -/ omega)
lemma cf_perm (n) (f : V Q) (σ : Equiv.Perm (Fin (n+1))) : ∀ I, cf (n+1) f (I ∘ σ) = ((Equiv.Perm.sign σ : ℤ) : ℝ) * cf (n+1) f I := by
  have a (i : Fin n) (I) : cf (n+1) f (I ∘ Equiv.swap i.castSucc i.succ) = -cf (n+1) f I := by
    clear σ
    induction n generalizing f with
    --> i : Fin 0;  I : Fin (0 + 1) → Q
    --> ⊢ cf (0 + 1) f (I ∘ ⇑(Equiv.swap i.castSucc i.succ)) = -cf (0 + 1) f I
    | zero => exact i.elim0
    | succ n ih =>
      --> ih : ∀ (f : V Q) (i : Fin n) (I : Fin (n + 1) → Q), cf (n + 1) f (I ∘ ⇑(Equiv.swap i.castSucc i.succ)) = -cf (n + 1) f I
      --> i : Fin (n + 1);  I : Fin (n + 1 + 1) → Q
      --> ⊢ cf (n + 1 + 1) f (I ∘ ⇑(Equiv.swap i.castSucc i.succ)) = -cf (n + 1 + 1) f I
      cases i using Fin.cases with
      | zero =>
        --> ⊢ cf (n + 1 + 1) f (I ∘ ⇑(Equiv.swap (Fin.castSucc 0) (Fin.succ 0))) = -cf (n + 1 + 1) f I
        simp only [cf, ← cf_neg, ← bb]; /-> ⊢ cf n ((b (Fin.tail … 0)) ((b ((I ∘ ⇑(Equiv.swap (Fin.castSucc 0) (Fin.succ 0))) 0)) f)) (Fin.tail (Fin.tail (I ∘ ⇑(Equiv.swap (Fin.castSucc 0) (Fin.succ 0))))) = cf n ((b (I 0)) ((b (Fin.tail I 0)) f)) (Fin.tail (Fin.tail I)) -/ congr 1
      | succ i =>
        --> i : Fin n  ⊢ cf (n + 1 + 1) f (I ∘ ⇑(Equiv.swap i.succ.castSucc i.succ.succ)) = -cf (n + 1 + 1) f I
        rw [cf, cf.eq_2 f, ← ih _ i]; congr 1
        --> ⊢ Fin.tail (I ∘ ⇑(Equiv.swap i.succ.castSucc i.succ.succ)) = Fin.tail I ∘ ⇑(Equiv.swap i.castSucc i.succ)
        ext j; /-> j : Fin (n + 1)  ⊢ Fin.tail (I ∘ ⇑(Equiv.swap i.succ.castSucc i.succ.succ)) j = (Fin.tail I ∘ ⇑(Equiv.swap i.castSucc i.succ)) j -/ exact congrArg I ((Fin.succ_injective _).swap_apply i.castSucc i.succ j)
  induction (Equiv.Perm.mclosure_swap_castSucc_succ n).ge (Submonoid.mem_top σ) using Submonoid.closure_induction with
  --> x : Equiv.Perm (Fin (n + 1));  h : x ∈ Set.range fun i => Equiv.swap i.castSucc i.succ
  --> ⊢ ∀ (I : Fin (n + 1) → Q), cf (n + 1) f (I ∘ ⇑x) = ↑↑(Equiv.Perm.sign x) * cf (n + 1) f I
  | mem x h => obtain ⟨i, rfl⟩ := h; /-> i : Fin n  ⊢ ∀ (I : Fin (n + 1) → Q), cf (n + 1) f (I ∘ ⇑((fun i => Equiv.swap i.castSucc i.succ) i)) = ↑↑(Equiv.Perm.sign ((fun i => Equiv.swap i.castSucc i.succ) i)) * cf (n + 1) f I -/ simp [a, Fin.castSucc_lt_succ.ne]
  --> ⊢ ∀ (I : Fin (n + 1) → Q), cf (n + 1) f (I ∘ ⇑1) = ↑↑(Equiv.Perm.sign 1) * cf (n + 1) f I
  | one => simp
  --> x y : Equiv.Perm (Fin (n + 1))
  --> hx✝ : x ∈ Submonoid.closure (Set.range fun i => Equiv.swap i.castSucc i.succ)
  --> hy✝ : y ∈ Submonoid.closure (Set.range fun i => Equiv.swap i.castSucc i.succ)
  --> h : ∀ (I : Fin (n + 1) → Q), cf (n + 1) f (I ∘ ⇑x) = ↑↑(Equiv.Perm.sign x) * cf (n + 1) f I
  --> k : ∀ (I : Fin (n + 1) → Q), cf (n + 1) f (I ∘ ⇑y) = ↑↑(Equiv.Perm.sign y) * cf (n + 1) f I
  --> ⊢ ∀ (I : Fin (n + 1) → Q), cf (n + 1) f (I ∘ ⇑(x * y)) = ↑↑(Equiv.Perm.sign (x * y)) * cf (n + 1) f I
  | mul x y _ _ h k => intro I; rw [Equiv.Perm.coe_mul, ← Function.comp_assoc, k, h]; simp; /-> I : Fin (n + 1) → Q  ⊢ ↑↑(Equiv.Perm.sign y) * (↑↑(Equiv.Perm.sign x) * cf (n + 1) f I) = ↑↑(Equiv.Perm.sign x) * ↑↑(Equiv.Perm.sign y) * cf (n + 1) f I -/ ring
variable (o : Q → Prop) [DecidablePred o]
def q (p : Q) := if o p then d p else b p
def c (p : Q) := if o p then b p else d p
def Om : V Q := Pi.single (univ.filter o) 1
lemma qO (p) : q o p (Om o) = 0 := by
  ext S; /-> S : Finset Q  ⊢ (q o p) (Om o) S = 0 S -/ by_cases h : o p <;> simp [q, h, b_ap, d_ap, Om, Pi.single_apply] <;> intro _ e <;> simpa [h] using Finset.ext_iff.1 e p
lemma qc (p r f) : q o p (c o r f) = (if p = r then 1 else 0 : ℝ) • f - c o r (q o p f) := by
  by_cases x : o p <;> by_cases y : o r <;> simp only [q, c, x, y, if_true, if_false]
  --> x : o p;  y : o r  ⊢ (d p) ((b r) f) = (if p = r then 1 else 0) • f - (b r) ((d p) f)
  · simp [bd, eq_comm]
  --> x : o p;  y : ¬o r  ⊢ (d p) ((d r) f) = (if p = r then 1 else 0) • f - (d r) ((d p) f)
  · rw [if_neg (by grind), dd]; /-> ⊢ -(d r) ((d p) f) = 0 • f - (d r) ((d p) f) -/ simp
  --> x : ¬o p;  y : o r  ⊢ (b p) ((b r) f) = (if p = r then 1 else 0) • f - (b r) ((b p) f)
  · rw [if_neg (by grind), bb]; /-> ⊢ -(b r) ((b p) f) = 0 • f - (b r) ((b p) f) -/ simp
  --> x : ¬o p;  y : ¬o r  ⊢ (b p) ((d r) f) = (if p = r then 1 else 0) • f - (d r) ((b p) f)
  · exact bd ..
lemma cq (p f g) : f ⬝ᵥ c o p g = q o p f ⬝ᵥ g := by unfold q c; /-> ⊢ f ⬝ᵥ (if o p then b p else d p) g = (if o p then d p else b p) f ⬝ᵥ g -/ split <;> simp [adj, adj']
def T1 (t : Q → ℝ) := ∑ x, t x • c o x (Om o)
def T2 (t : Q → Q → ℝ) := (1/2:ℝ) • ∑ x, c o x (T1 o (t x))
def T3 (t : Q → Q → Q → ℝ) := (1/3:ℝ) • ∑ x, c o x (T2 o (t x))
def T4 (t : Q → Q → Q → Q → ℝ) := (1/4:ℝ) • ∑ x, c o x (T3 o (t x))
structure Al (t : Q → Q → Q → Q → ℝ) : Prop where
  a : ∀ x y z w, t x y z w = -t y x z w
  b : ∀ x y z w, t x y z w = -t x z y w
  c : ∀ x y z w, t x y z w = -t x y w z
variable {t : Q → Q → Q → Q → ℝ} (A : Al t)
lemma q1 (t p) : q o p (T1 o t) = t p • Om o := by simp [T1, qc, qO]
def Ps (t : Q → Q → Q → Q → ℝ) := Om o + T4 o t
def g2 (t : Q → Q → Q → Q → ℝ) (p q r s : Q) : ℝ := 1/2 * ∑ x, ∑ y, t p q x y * t r s x y
def g1 (t : Q → Q → Q → Q → ℝ) (p r : Q) : ℝ := 1/3 * ∑ x, g2 t p x r x
def g0 (t : Q → Q → Q → Q → ℝ) : ℝ := 1 + 1/4 * ∑ x, g1 t x x
def de (p r : Q) : ℝ := if p = r then 1 else 0
include A
lemma q2 (a b p) : q o p (T2 o (t a b)) = T1 o (t a b p) := by
  simp only [T2, map_smul, map_sum, qc, q1, A.c a b _ p]; simp [sum_add_distrib, T1]; /-> ⊢ 2⁻¹ • ∑ x, t a b p x • (c o x) (Om o) + 2⁻¹ • ∑ x, t a b p x • (c o x) (Om o) = ∑ x, t a b p x • (c o x) (Om o) -/ module
lemma q3 (a p) : q o p (T3 o (t a)) = T2 o (t a p) := by
  have this (x) : T1 o (t a x p) = -T1 o (t a p x) := by simp [T1, A.b a x p]
  simp only [T3, map_smul, map_sum, qc, q2 o A, this]; simp [sum_add_distrib, T2]; /-> ⊢ 3⁻¹ • 2⁻¹ • ∑ x, (c o x) (T1 o (t a p x)) + 3⁻¹ • ∑ x, (c o x) (T1 o (t a p x)) = 2⁻¹ • ∑ x, (c o x) (T1 o (t a p x)) -/ module
lemma q4 (p) : q o p (T4 o t) = T3 o (t p) := by
  have this (x) : T2 o (t x p) = -T2 o (t p x) := by simp [T2, T1, A.a x p]
  simp only [T4, map_smul, map_sum, qc, q3 o A, this]; simp [sum_add_distrib, T3]; /-> ⊢ 4⁻¹ • 3⁻¹ • ∑ x, (c o x) (T2 o (t p x)) + 4⁻¹ • ∑ x, (c o x) (T2 o (t p x)) = 3⁻¹ • ∑ x, (c o x) (T2 o (t p x)) -/ module
omit A in
def r1 (n0 : ℝ) (g : Q → Q → ℝ) (p r : Q) : ℝ := if o p then (if o r then de p r * n0 - g r p else 0) else if o r then 0 else g p r
omit A in
def r2 (n0 : ℝ) (g : Q → Q → ℝ) (G t : Q → Q → Q → Q → ℝ) (p q r s : Q) : ℝ :=
  if o p then if o q then if o r then (if o s then (de p r * de q s - de p s * de q r) * n0 - de p r * g s q - de q s * g r p + de p s * g r q + de q r * g s p + G s r q p else 0) else (if o s then 0 else t r s q p)
    else if o r then (if o s then 0 else de p r * g q s - G q r s p) else (if o s then G q s r p - de p s * g q r else 0)
  else if o q then if o r then (if o s then 0 else G p r s q - de q r * g p s) else (if o s then de q s * g p r - G p s r q else 0)
    else if o r then (if o s then t p q s r else 0) else (if o s then 0 else G p q r s)
lemma rdm (z : ∀ x y u v, t x y u v ≠ 0 → (if o x then 1 else 0) + (if o y then 1 else 0) + (if o u then 1 else 0) + (if o v then 1 else 0) = 2) :
    Ps o t ⬝ᵥ Ps o t = g0 t ∧ (∀ p r, b p (Ps o t) ⬝ᵥ b r (Ps o t) = r1 o (g0 t) (g1 t) p r) ∧
    ∀ p u r s, b u (b p (Ps o t)) ⬝ᵥ b s (b r (Ps o t)) = r2 o (g0 t) (g1 t) (g2 t) t p u r s := by
  have oo : Om o ⬝ᵥ Om o = 1 := by simp [Om]
  have i1 (f t) : f ⬝ᵥ T1 o t = ∑ x, t x * q o x f ⬝ᵥ Om o := by simp [T1, dotProduct_sum, cq]
  have i2 (f t) : f ⬝ᵥ T2 o t = 1/2 * ∑ x, q o x f ⬝ᵥ T1 o (t x) := by simp [T2, dotProduct_sum, cq]
  have i3 (f t) : f ⬝ᵥ T3 o t = 1/3 * ∑ x, q o x f ⬝ᵥ T2 o (t x) := by simp [T3, dotProduct_sum, cq]
  have i4 (f t) : f ⬝ᵥ T4 o t = 1/4 * ∑ x, q o x f ⬝ᵥ T3 o (t x) := by simp [T4, dotProduct_sum, cq]
  have qp (p) : q o p (Ps o t) = T3 o (t p) := by simp [Ps, qO, q4 o A]
  have a2 (p u r s) : T2 o (t p u) ⬝ᵥ T2 o (t r s) = g2 t p u r s := by simp only [i2, i1, q2 o A, q1, smul_dotProduct, oo, smul_eq_mul, mul_one, g2, mul_comm (t r s _ _)]
  have a1 (p r) : T3 o (t p) ⬝ᵥ T3 o (t r) = g1 t p r := by simp only [i3, q3 o A, a2, g1]
  have b0 : Om o ⬝ᵥ Ps o t = 1 := by simp [Ps, i4, qO, oo]
  have b0' := (dotProduct_comm _ _).trans b0
  --> b0' : Ps o t ⬝ᵥ Om o = 1
  have a0 : Ps o t ⬝ᵥ Ps o t = g0 t := by nth_rw 2 [Ps]; /-> ⊢ Ps o t ⬝ᵥ (Om o + T4 o t) = g0 t -/ simp only [dotProduct_add, b0', i4, qp, a1, g0]
  have b1 (u p) : T1 o u ⬝ᵥ T3 o (t p) = 0 := by simp [i3, i2, q1, qO]
  have b1' (u p) := (dotProduct_comm _ _).trans (b1 u p)
  --> b1' : ∀ (u : Q → ℝ) (p : Q), T3 o (t p) ⬝ᵥ T1 o u = 0
  have b2' (u) : Ps o t ⬝ᵥ T2 o u = 0 := by simp [i2, qp, b1']
  have b2 (u) := (dotProduct_comm _ _).trans (b2' u)
  --> b2 : ∀ (u : Q → Q → ℝ), T2 o u ⬝ᵥ Ps o t = 0
  have eb (p) : b p = if o p then c o p else q o p := by by_cases h : o p <;> simp [q, c, h]
  have ed (p) : d p = if o p then q o p else c o p := by by_cases h : o p <;> simp [q, c, h]
  clear i1 i2 i3 i4
  refine ⟨a0, fun p r => ?_, fun p u r s => ?_⟩
  --> p r : Q  ⊢ (b p) (Ps o t) ⬝ᵥ (b r) (Ps o t) = r1 o (g0 t) (g1 t) p r
  · simp only [adj']; simp only [eb, ed, r1]
    --> ⊢ Ps o t ⬝ᵥ (if o p then q o p else c o p) ((if o r then c o r else q o r) (Ps o t)) = if o p then if o r then de p r * g0 t - g1 t r p else 0 else if o r then 0 else g1 t p r
    by_cases o p <;> by_cases o r <;> simp only [*, if_true, if_false, qc, cq, q3 o A, dotProduct_sub, dotProduct_smul, smul_eq_mul, de]
  --> p u r s : Q
  · have ne (x y) (h : o x) (k : ¬o y) : (if x = y then 1 else 0 : ℝ) = 0 := if_neg (by grind)
    simp only [adj']; simp only [eb, ed, r2]
    by_cases h1 : o p <;> by_cases h2 : o u <;> by_cases h3 : o r <;> by_cases h4 : o s <;> simp only [h1, h2, h3, h4, if_true, if_false] <;>
      (try simp only [qc, map_sub, map_smul]) <;>
      simp only [cq, qp, q3 o A, q2 o A, q1, dotProduct_sub, dotProduct_smul, smul_dotProduct, smul_eq_mul, de, a0, a1, a2, b0, b0', b1, b1', b2, b2'] <;>
      first | ring1 | (simp only [if_neg (show ¬s = r by grind), ne, h1, h2, h3, h4, not_false_eq_true]; ring1) | (simp only [if_neg (show ¬p = u by grind)]; ring1) | (simp only [if_neg (show ¬p = u by grind), if_neg (show ¬s = r by grind)]; ring1)
omit A in
lemma ps_wt (w : Q → ℕ) (z : ∀ x y u v, t x y u v ≠ 0 → (if o x then -w x else w x : ℤ) + (if o y then -w y else w y : ℤ) + (if o u then -w u else w u : ℤ) + (if o v then -w v else w v : ℤ) = 0) :
    Ps o t ∈ Wt w (∑ p with o p, (w p : ℤ)) := by
  have a : Om o ∈ Wt w (∑ p with o p, (w p : ℤ)) := fun S h => Pi.single_eq_of_ne (by rintro rfl; exact h rfl) _
  have wc {k f} (p) (h : f ∈ Wt w k) : c o p f ∈ Wt w (k + (if o p then -w p else w p : ℤ)) := by unfold c; split; /-> h✝ : o p  ⊢ (b p) f ∈ Wt w (k + -↑(w p)) -/ exacts [wb p h, wd p h]
  simp only [Ps, T4, T3, T2, T1, map_smul, map_sum]
  --> ⊢ Om o + (1 / 4) • ∑ x, (1 / 3) • ∑ x_1, (1 / 2) • ∑ x_2, ∑ x_3, t x x_1 x_2 x_3 • (c o x) ((c o x_1) ((c o x_2) ((c o x_3) (Om o)))) ∈ Wt w (∑ p with o p, ↑(w p))
  refine add_mem a (Submodule.smul_mem _ _ (sum_mem fun x _ => Submodule.smul_mem _ _ (sum_mem fun y _ => Submodule.smul_mem _ _ (sum_mem fun u _ => sum_mem fun v _ => ?_))))
  --> x : Q;  x✝³ : x ∈ univ;  y : Q;  x✝² : y ∈ univ;  u : Q;  x✝¹ : u ∈ univ;  v : Q;  x✝ : v ∈ univ
  --> ⊢ t x y u v • (c o x) ((c o y) ((c o u) ((c o v) (Om o)))) ∈ Wt w (∑ p with o p, ↑(w p))
  by_cases e : t x y u v = 0
  --> e : t x y u v = 0
  · simp [e]
  --> e : ¬t x y u v = 0
  refine Submodule.smul_mem _ _ ?_
  --> ⊢ (c o x) ((c o y) ((c o u) ((c o v) (Om o)))) ∈ Wt w (∑ p with o p, ↑(w p))
  convert wc x (wc y (wc u (wc v a))) using 2; /-> ⊢ ∑ p with o p, ↑(w p) = (((∑ p with o p, ↑(w p) + if o v then -↑(w v) else ↑(w v)) + if o u then -↑(w u) else ↑(w u)) + if o y then -↑(w y) else ↑(w y)) + if o x then -↑(w x) else ↑(w x) -/ linarith [z _ _ _ _ e]
end Fk
end
end PartH
section PartI
open MeasureTheory Finset Function Filter Topology
noncomputable section
def hb (F G : Space → ℝ) (y : Space) : ℝ := 1/2 * ∑ k, dd k F y * dd k G y - 10 * (1/‖y‖ * (F y * G y))
def Sm (F : Space → ℝ) : Prop := ContDiff ℝ (⊤:ℕ∞) F ∧ ∀ x, F x ≠ 0 → ‖x‖ ≤ 2.95
section
variable {F G : Space → ℝ}
lemma Sm.c1 (h : Sm F) : ContDiff ℝ 1 F := h.1.of_le (by simp)
lemma Sm.cs (h : Sm F) : HasCompactSupport F := .intro (isCompact_closedBall 0 2.95) fun x k => by_contra fun e => k (by simpa using h.2 x e)
lemma Sm.n (h : Sm F) : Nice F := .of h.1.continuous h.cs
lemma Sm.d (h : Sm F) (k) : Nice (dd k F) := .of (dd_cont h.c1 k) (h.cs.fderiv_apply ℝ _)
lemma Sm.hb (h : Sm F) (g : Sm G) : Integrable (hb F G) := ((Nice.sum _ fun k => (h.d k).mul (g.d k)).cm _).int.sub ((h.n.mul g.n).coul0.const_mul _)
end
structure Sr (g d : ℝ → ℝ) : Prop where
  s : ContDiff ℝ (⊤:ℕ∞) g
  c : C1 g d
  z : ∀ᶠ r in 𝓝 0, g r = 0
  o : ∀ r, 2.95 ≤ r → g r = 0
lemma Sr.eq {g d} (h : Sr g d) (p) : nb g p = fun x => (√kap)⁻¹ * g ‖x‖ * ev p (‖x‖⁻¹ • x) := by
  ext x; simp only [nb, ob, bl]; split_ifs with e; ring; /-> x : Space;  e : ¬‖x‖ ≤ 2.95  ⊢ (√kap)⁻¹ * (ev p (‖x‖⁻¹ • x) * (g ‖x‖ * 0)) = (√kap)⁻¹ * g ‖x‖ * ev p (‖x‖⁻¹ • x) -/ simp [h.o _ (not_le.1 e).le]
lemma Sr.sm {g d} (h : Sr g d) (p) : Sm (nb g p) := by
  refine ⟨?_, fun x k => by_contra fun e => k (by simp [nb, ob, bl, e])⟩
  --> ⊢ ContDiff ℝ (↑⊤) (nb g p)
  rw [h.eq]; refine contDiff_iff_contDiffAt.2 fun x => ?_
  --> x : Space  ⊢ ContDiffAt ℝ (↑⊤) (fun x => (√kap)⁻¹ * g ‖x‖ * ev p (‖x‖⁻¹ • x)) x
  rcases eq_or_ne x 0 with rfl | e
  --> ⊢ ContDiffAt ℝ (↑⊤) (fun x => (√kap)⁻¹ * g ‖x‖ * ev p (‖x‖⁻¹ • x)) 0
  · exact (contDiffAt_const (c := 0)).congr_of_eventuallyEq ((tendsto_norm_zero.eventually h.z).mono fun x k => by simp [k])
  --> e : x ≠ 0
  · have n := contDiffAt_norm ℝ (n := (⊤:ℕ∞)) e
    --> n : ContDiffAt ℝ (↑⊤) norm x
    exact (contDiffAt_const.mul (h.s.contDiffAt.comp x n)).mul ((ev_cd p).contDiffAt.comp x ((n.inv (by simpa)).smul contDiffAt_id))
lemma Sr.dd {g d} (h : Sr g d) (p k) {r : ℝ} (r0 : 0 < r) {y : Space} (hy : ‖y‖ = 1) :
    dd k (nb g p) (r • y) = (√kap)⁻¹ * (d r * y k * ev p y + g r / r * (dd k (ev p) y - y k * Eu (ev p) y)) := by
  have e := nsm r0 hy
  --> e : ‖r • y‖ = r
  have n := (hasStrictFDerivAt_norm_sq (r • y)).hasFDerivAt.sqrt (by rw [e]; /-> ⊢ r ^ 2 ≠ 0 -/ positivity)
  --> n : HasFDerivAt (fun y => √(‖y‖ ^ 2)) ((1 / (2 * √(‖r • y‖ ^ 2))) • 2 • (innerSL ℝ) (r • y)) (r • y)
  simp only [Real.sqrt_sq (norm_nonneg _)] at n
  --> n : HasFDerivAt (fun y => ‖y‖) ((1 / (2 * ‖r • y‖)) • 2 • (innerSL ℝ) (r • y)) (r • y)
  have a := (((h.c.1 _).comp_hasFDerivAt _ n).const_mul (√kap)⁻¹).mul ((ev_df p _).hasFDerivAt.comp _ (((hasDerivAt_inv (by rw [e]; positivity)).comp_hasFDerivAt _ n).smul (hasFDerivAt_id _)))
  have u : fderiv ℝ (ev p) y y = Eu (ev p) y := by
    rw [congrArg (fderiv ℝ (ev p) y) (show y = ∑ i, y i • ee i by ext i; simp [Pi.single_apply])]; /-> ⊢ (fderiv ℝ (ev p) y) (∑ i, y.ofLp i • ee i) = Eu (ev p) y -/ simp [Eu, _root_.dd]
  rw [h.eq]; refine (congrArg (· (ee k)) a.fderiv).trans ?_
  --> ⊢ (((√kap)⁻¹ * (g ∘ fun y => ‖y‖) (r • y)) • fderiv ℝ (ev p) ((((fun y => y⁻¹) ∘ fun y => ‖y‖) • id) (r • y)) ∘SL (((fun y => y⁻¹) ∘ fun y => ‖y‖) (r • y) • ContinuousLinearMap.id ℝ Space + (-(‖r • y‖ ^ 2)⁻¹ • (1 / (2 * ‖r • y‖)) • 2 • (innerSL ℝ) (r • y)).smulRight (id (r • y))) + (ev p ∘ (((fun y => y⁻¹) ∘ fun y => ‖y‖) • id)) (r • y) • (√kap)⁻¹ • d ‖r • y‖ • (1 / (2 * ‖r • y‖)) • 2 • (innerSL ℝ) (r • y)) (ee k) = …
  simp [e, r0.ne', u, EuclideanSpace.inner_single_right, _root_.dd]; field_simp; /-> ⊢ (g r * ((fderiv ℝ (ev p) y) (ee k) + -(y.ofLp k * Eu (ev p) y)) + r * y.ofLp k * ev p y * d r) / √kap = (r * y.ofLp k * ev p y * d r + g r * ((fderiv ℝ (ev p) y) (ee k) - y.ofLp k * Eu (ev p) y)) / √kap -/ ring
lemma Sr.hb {g d f e} (h : Sr g d) (k : Sr f e) (p) {q} {L : ℝ} (hq : LB q = L • q) :
    ∫ x, hb (nb g p) (nb f q) x = AV (p*q) * ∫ r, 1/2 * ((r * d r) * (r * e r)) + (L/2 - 10*r) * (g r * f r) ∂IR := by
  have kp := kap_pos
  --> kp : 0 < kap
  refine (polarB ((h.sm p).hb (k.sm q)) (fun x hx => ?_) (H := fun r => kap⁻¹ * AV (p*q) * (1/2 * ((r * d r) * (r * e r)) + (L/2 - 10*r) * (g r * f r))) fun r a b => ?_).e.trans (by rw [integral_const_mul, mul_assoc, mul_inv_cancel_left₀ kp.ne'])
  --> x : Space;  hx : bl x = 0  ⊢ _root_.hb (nb g p) (nb f q) x = 0
  · have : fderiv ℝ (nb g p) x = 0 := fderiv_of_notMem_tsupport ℝ fun m => by
      --> m : x ∈ tsupport (nb g p)  ⊢ False
      have : ‖x‖ ≤ 2.95 := closure_minimal (t := {x : Space | ‖x‖ ≤ 2.95}) (h.sm p).2 (isClosed_le continuous_norm continuous_const) m
      simp [bl, this] at hx
    simp only [_root_.hb, _root_.dd, this]; /-> ⊢ 1 / 2 * ∑ k, 0 (ee k) * (fderiv ℝ (nb f q) x) (ee k) - 10 * (1 / ‖x‖ * (nb g p x * nb f q x)) = 0 -/ simp [nb, ob_out hx]
  --> r : ℝ;  a : 0 < r;  b : r ≤ 2.95
  --> ⊢ (r ^ 2 * av fun y => _root_.hb (nb g p) (nb f q) (r • y)) = kap⁻¹ * AV (p * q) * (1 / 2 * (r * d r * (r * e r)) + (L / 2 - 10 * r) * (g r * f r))
  rw [((((AV_hi (p*q)).cm (d r * e r/2 - 10/r * g r * f r)).add ((tg_pp p q).cm (g r * f r/r^2/2))).cm kap⁻¹).av fun y => ?_]
  --> ⊢ r ^ 2 * (kap⁻¹ * ((d r * e r / 2 - 10 / r * g r * f r) * AV (p * q) + g r * f r / r ^ 2 / 2 * AV (p * LB q))) = …
  · simp [hq]; field_simp; /-> ⊢ AV (p * q) * (r * (r * d r * e r - 2 * 10 * g r * f r) + g r * f r * L) = AV (p * q) * (r ^ 2 * d r * e r + g r * f r * (L - r * 2 * 10)) -/ ring
  --> y : ↑Sp
  --> ⊢ _root_.hb (nb g p) (nb f q) (r • ↑y) = kap⁻¹ * ((d r * e r / 2 - 10 / r * g r * f r) * ev (p * q) ↑y + g r * f r / r ^ 2 / 2 * tg (ev p) (ev q) ↑y)
  have hy := norm_eq_of_mem_sphere y
  --> hy : ‖↑y‖ = 1
  simp only [_root_.hb, h.dd _ _ a hy, k.dd _ _ a hy]
  --> ⊢ 1 / 2 * ∑ x, (√kap)⁻¹ * (d r * (↑y).ofLp x * ev p ↑y + g r / r * (_root_.dd x (ev p) ↑y - (↑y).ofLp x * Eu (ev p) ↑y)) * ((√kap)⁻¹ * (e r * (↑y).ofLp x * ev q ↑y + f r / r * (_root_.dd x (ev q) ↑y - (↑y).ofLp x * Eu (ev q) ↑y))) - 10 * (1 / ‖r • ↑y‖ * (nb g p (r • ↑y) * nb f q (r • ↑y))) = …
  simp only [nb, ob_in a b hy, nsm a hy, ← kk, ev_mul]
  --> ⊢ … - 10 * (1 / r * ((√kap)⁻¹ * (g r * ev p ↑y) * ((√kap)⁻¹ * (f r * ev q ↑y)))) = (√kap)⁻¹ * (√kap)⁻¹ * (… * (ev p ↑y * ev q ↑y) + …)
  linear_combination (norm := (simp only [tg, Eu, Fin.sum_univ_three]; ring1)) (√kap)⁻¹^2/2 * (d r * ev p y - g r / r * Eu (ev p) y) * (e r * ev q y - f r / r * Eu (ev q) y) * u2 hy
def Bc {X : Type} [MeasurableSpace X] (μ : Measure X) (F : ℕ → X → ℝ) (f : X → ℝ) : Prop :=
  (∀ n, Measurable (F n)) ∧ ∃ C, ∀ᵐ x ∂μ, (∀ n, |F n x| ≤ C) ∧ ∀ᶠ n in atTop, F n x = f x
section
variable {X : Type} [MeasurableSpace X] {μ : Measure X} {F G : ℕ → X → ℝ} {f g : X → ℝ}
lemma Bc.mul (h : Bc μ F f) (k : Bc μ G g) : Bc μ (fun n x => F n x * G n x) (fun x => f x * g x) :=
  ⟨fun n => (h.1 n).mul (k.1 n), h.2.elim fun C a => k.2.elim fun D b => ⟨C*D, (a.and b).mono fun x ⟨a, b⟩ => ⟨fun n => norm_mul_le_of_le (α := ℝ) (a.1 n) (b.1 n), (a.2.and b.2).mono fun n h => congrArg₂ _ h.1 h.2⟩⟩⟩
lemma Bc.add (h : Bc μ F f) (k : Bc μ G g) : Bc μ (fun n x => F n x + G n x) (fun x => f x + g x) :=
  ⟨fun n => (h.1 n).add (k.1 n), h.2.elim fun C a => k.2.elim fun D b => ⟨C+D, (a.and b).mono fun x ⟨a, b⟩ => ⟨fun n => norm_add_le_of_le (E := ℝ) (a.1 n) (b.1 n), (a.2.and b.2).mono fun n h => congrArg₂ _ h.1 h.2⟩⟩⟩
lemma Bc.lim (h : Bc μ F f) (k : Integrable g μ) : Tendsto (fun n => ∫ x, F n x * g x ∂μ) atTop (𝓝 (∫ x, f x * g x ∂μ)) :=
  h.2.elim fun C a => tendsto_integral_of_dominated_convergence (fun x => C * ‖g x‖) (fun n => (h.1 n).aestronglyMeasurable.mul k.1) (k.norm.const_mul C)
    (fun n => a.mono fun x a => norm_mul_le_of_le (a.1 n) le_rfl) (a.mono fun x a => (tendsto_nhds_of_eventually_eq a.2).mul_const _)
lemma Bc.comp {Y : Type} [MeasurableSpace Y] {ν : Measure Y} {T : Y → X} (h : Bc μ F f) (m : Measure.QuasiMeasurePreserving T ν μ) : Bc ν (fun n y => F n (T y)) (fun y => f (T y)) :=
  ⟨fun n => (h.1 n).comp m.measurable, h.2.imp fun _ a => m.ae a⟩
end
lemma bc_c (f : ℝ → ℝ) (h : Continuous f := by fun_prop) : Bc IR (fun _ => f) f :=
  ⟨fun _ => h.measurable, ((isCompact_Icc (a := (0:ℝ)) (b := 2.95)).exists_bound_of_continuousOn h.continuousOn).imp fun C c => iv_ae fun r a b => ⟨fun _ => c r ⟨a.le, b⟩, by simp⟩⟩
def et (n : ℕ) (r : ℝ) : ℝ := Real.smoothTransition (n * (r * (2.95-r)) - 1)
lemma et_b (n r) : |et n r| ≤ 1 := (abs_of_nonneg (Real.smoothTransition.nonneg _)).trans_le (Real.smoothTransition.le_one _)
lemma et_o (n) {r : ℝ} (h : 2.95 ≤ r) : et n r = 0 := Real.smoothTransition.zero_of_nonpos (by linarith [mul_nonneg (Nat.cast_nonneg (α := ℝ) n) (by nlinarith : 0 ≤ r * (r-2.95))])
lemma et_e {r : ℝ} (a : 0 < r) (b : r < 2.95) : ∀ᶠ n : ℕ in atTop, 3 ≤ n * (r * (2.95-r)) := (tendsto_natCast_atTop_atTop.atTop_mul_const (by nlinarith)).eventually_ge_atTop 3
lemma et_1 {r : ℝ} (a : 0 < r) (b : r < 2.95) : ∀ᶠ n in atTop, et n r = 1 := (et_e a b).mono fun n h => Real.smoothTransition.one_of_one_le (by linarith)
lemma et_c (n) : ContDiff ℝ (⊤:ℕ∞) (et n) := Real.smoothTransition.contDiff.comp (by fun_prop)
lemma ir_ae {P : ℝ → Prop} (h : ∀ r, 0 < r → r < 2.95 → P r) : ∀ᵐ r ∂IR, P r := ((iv_ae fun r a b (c : r ≠ 2.95) => h r a (b.lt_of_ne c)).and (Measure.ae_ne IR 2.95)).mono fun r h => h.1 h.2
lemma et_bc : Bc IR et fun _ => 1 := ⟨fun n => (et_c n).continuous.measurable, 1, ir_ae fun r a b => ⟨(et_b · r), et_1 a b⟩⟩
lemma et_b3 : Bc volume (fun n (x : Space) => et n ‖x‖) bl := by
  refine ⟨fun n => (et_c n).continuous.measurable.comp measurable_norm, 1, ?_⟩
  --> ⊢ ∀ᵐ (x : Space), (∀ (n : ℕ), |(fun n x => et n ‖x‖) n x| ≤ 1) ∧ ∀ᶠ (n : ℕ) in atTop, (fun n x => et n ‖x‖) n x = bl x
  filter_upwards [Measure.ae_ne volume 0, measure_eq_zero_iff_ae_notMem.1 (Measure.addHaar_sphere volume (0:Space) 2.95)] with x a b
  --> x : Space;  a : x ≠ 0;  b : x ∉ Metric.sphere 0 2.95
  --> ⊢ (∀ (n : ℕ), |et n ‖x‖| ≤ 1) ∧ ∀ᶠ (n : ℕ) in atTop, et n ‖x‖ = bl x
  refine ⟨(et_b · _), ?_⟩
  --> ⊢ ∀ᶠ (n : ℕ) in atTop, et n ‖x‖ = bl x
  unfold bl; split_ifs with h
  --> h : ‖x‖ ≤ 2.95  ⊢ ∀ᶠ (n : ℕ) in atTop, et n ‖x‖ = 1
  · exact et_1 (by simpa) (h.lt_of_ne (by simpa using b))
  --> h : ¬‖x‖ ≤ 2.95  ⊢ ∀ᶠ (n : ℕ) in atTop, et n ‖x‖ = 0
  · exact .of_forall fun n => et_o n (not_le.1 h).le
lemma cutoff {g d} (s : ContDiff ℝ (⊤:ℕ∞) g) (h : C1 g d) (z : g 2.95 = 0) : ∃ D : ℕ → ℝ → ℝ, (∀ n, Sr (fun r => et n r * g r) (D n)) ∧ Bc IR (fun n r => r * D n r) fun r => r * d r := by
  let T := deriv Real.smoothTransition
  have cT : Continuous T := (Real.smoothTransition.contDiff (n := 1)).continuous_deriv le_rfl
  have T0 (t) (h : t ∉ Set.Icc 0 1) : T t = 0 := by
    rcases not_and_or.1 h with h | h
    --> h : ¬0 ≤ t
    · exact (Filter.EventuallyEq.deriv_eq ((gt_mem_nhds (not_le.1 h)).mono fun x h => Real.smoothTransition.zero_of_nonpos h.le)).trans (deriv_const _ _)
    --> h : ¬t ≤ 1
    · exact (Filter.EventuallyEq.deriv_eq ((lt_mem_nhds (not_le.1 h)).mono fun x h => Real.smoothTransition.one_of_one_le h.le)).trans (deriv_const _ _)
  obtain ⟨C, hC⟩ := (show Continuous fun t => (t+1) * T t by fun_prop).bounded_above_of_compact_support (HasCompactSupport.intro isCompact_Icc T0).mul_left
  --> C : ℝ;  hC : ∀ (x : ℝ), ‖(x + 1) * T x‖ ≤ C
  have c (n : ℕ) : C1 (et n) fun r => T (n * (r * (2.95-r)) - 1) * (n * (1 * (2.95-r) + r * -1)) :=
    ⟨fun r => ((Real.smoothTransition.contDiff (n := 1)).differentiable (by simp) _).hasDerivAt.comp r ((((hasDerivAt_id' r).mul ((hasDerivAt_id' r).const_sub 2.95)).const_mul (n:ℝ)).sub_const 1), by fun_prop⟩
  refine ⟨_, fun n => ⟨(et_c n).mul s, (c n).mul h, ?_, fun r h => by simp [et_o n h]⟩, ?_⟩
  --> n : ℕ  ⊢ ∀ᶠ (r : ℝ) in 𝓝 0, et n r * g r = 0
  · exact (((show Continuous fun r : ℝ => n * (r * (2.95-r)) - 1 by fun_prop).tendsto 0).eventually_le_const (u := 0) (by simp)).mono fun r h => mul_eq_zero_of_left (Real.smoothTransition.zero_of_nonpos h) _
  --> ⊢ Bc IR (fun n r => r * (T (↑n * (r * (2.95 - r)) - 1) * (↑n * (1 * (2.95 - r) + r * -1)) * g r + et n r * d r)) fun r => r * d r
  have b : Bc IR (fun n r => (n * (r * (2.95-r)) - 1 + 1) * T (n * (r * (2.95-r)) - 1)) fun _ => 0 :=
    ⟨fun n => by fun_prop, C, ir_ae fun r a b => ⟨fun n => hC _, (et_e a b).mono fun n h => mul_eq_zero_of_right _ (T0 _ fun k => by linarith [k.2])⟩⟩
  --> b : Bc IR (fun n r => (↑n * (r * (2.95 - r)) - 1 + 1) * T (↑n * (r * (2.95 - r)) - 1)) fun x => 0
  have cs : Continuous (dslope g 2.95) := continuousOn_univ.1 ((continuousOn_dslope univ_mem).2 ⟨h.c.continuousOn, (h.1 _).differentiableAt⟩)
  have := h.2
  --> this : Continuous d
  convert (b.mul (bc_c fun r => (2*r-2.95) * dslope g 2.95 r)).add (et_bc.mul (bc_c fun r => r * d r)) using 1
  --> ⊢ … = fun n x => (↑n * (x * (2.95 - x)) - 1 + 1) * T (↑n * (x * (2.95 - x)) - 1) * ((2 * x - 2.95) * dslope g 2.95 x) + et n x * (x * d x)
  · ext n r; have := sub_smul_dslope g 2.95 r; rw [z, sub_zero, smul_eq_mul] at this; rw [← this]; /-> n : ℕ;  r : ℝ;  this : (r - 2.95) * dslope g 2.95 r = g r  ⊢ r * (… * ((r - 2.95) * dslope g 2.95 r) + et n r * d r) = (↑n * (r * (2.95 - r)) - 1 + 1) * T (↑n * (r * (2.95 - r)) - 1) * ((2 * r - 2.95) * dslope g 2.95 r) + et n r * (r * d r) -/ ring
  --> ⊢ (fun r => r * d r) = fun x => 0 * ((2 * x - 2.95) * dslope g 2.95 x) + 1 * (x * d x)
  · simp
lemma HI.cons {n} {w : Space → ℝ} {G : Cf n → ℝ} {a b} (h : HI volume w a) (k : HI volume G b) : HI volume (fun x : Cf (n+1) => w (x 0) * G (fun i => x i.succ)) (a*b) :=
  (h.prod k).mp (volume_preserving_piFinSuccAbove (fun _ : Fin (n+1) => Space) 0)
lemma HI.cons2 {n} {w : Space × Space → ℝ} {G : Cf n → ℝ} {a b} (h : HI (volume.prod volume) w a) (k : HI volume G b) : HI volume (fun x : Cf (n+2) => w (x 0, x 1) * G (fun i => x i.succ.succ)) (a*b) :=
  (((h.prod k).mp (measurePreserving_prodAssoc _ _ _).symm).mp ((MeasurePreserving.id volume).prod (volume_preserving_piFinSuccAbove (fun _ : Fin (n+1) => Space) 0))).mp (volume_preserving_piFinSuccAbove (fun _ : Fin (n+2) => Space) 0)
lemma HI.pi {n} {X : Type} [MeasureSpace X] [SigmaFinite (volume : Measure X)] {w : Fin n → X → ℝ} (h : ∀ i, Integrable (w i)) : HI volume (fun x : Fin n → X => ∏ i, w i (x i)) (∏ i, ∫ y, w i y) :=
  ⟨Integrable.fintype_prod h, integral_fintype_prod_eq_prod w⟩
def ead (E : ℝ) (F : Cf 10 → ℝ) (x : Cf 10) : ℝ := ∑ i, (1/2 * ∑ k, pd i k F x^2 - 10 * (1/‖x i‖ * F x^2)) + 1/2 * ∑ i, ∑ j, 1/‖x i - x j‖ * F x^2 - E * F x^2
def Atom (E : ℝ) : Prop := ∃ (F : Cf 10 → ℝ) (s : Fin 10 → Fin 2), ContDiff ℝ (⊤:ℕ∞) F ∧ (∀ x, F x ≠ 0 → ∀ i, ‖x i‖ ≤ 2.95) ∧ ∑ i, (s i).1 = 5 ∧
  (∀ i j, i ≠ j → s i = s j → ∀ x, F (x ∘ Equiv.swap i j) = -F x) ∧ ∫ x, ead E F x < 0
section
variable {Q : Type} [Fintype Q] [LinearOrder Q] (sp : Q → Fin 2) (c : (Fin 10 → Q) → ℝ)
def EF (E : ℝ) (S h : Q → Q → ℝ) (V : Q → Q → Q → Q → ℝ) : ℝ :=
  10 * ∑ I, ∑ J, c I * c J * ((∏ i, if sp (I i) = sp (J i) then 1 else 0) * (h (I 0) (J 0) * ∏ i : Fin 9, S (I i.succ) (J i.succ))) +
  45 * ∑ I, ∑ J, c I * c J * ((∏ i, if sp (I i) = sp (J i) then 1 else 0) * (V (I 0) (I 1) (J 0) (J 1) * ∏ i : Fin 8, S (I i.succ.succ) (J i.succ.succ))) -
  E * ∑ I, ∑ J, c I * c J * ((∏ i, if sp (I i) = sp (J i) then 1 else 0) * ∏ i, S (I i) (J i))
lemma sum_perm (σ : Equiv.Perm (Fin 10)) (F : (Fin 10 → Q) → ℝ) : ∑ I, F I = ∑ I : Fin 10 → Q, F (I ∘ σ) := ((Equiv.arrowCongr σ.symm (.refl Q)).sum_comp F).symm
lemma sign2 {n} (σ : Equiv.Perm (Fin n)) (a b : ℝ) : ((Equiv.Perm.sign σ : ℤ) : ℝ) * a * (((Equiv.Perm.sign σ : ℤ) : ℝ) * b) = a * b := by
  rcases Int.units_eq_one_or (Equiv.Perm.sign σ) with h | h <;> simp [h]
lemma atom1 (al : ∀ (σ : Equiv.Perm (Fin 10)) I, c (I ∘ σ) = ((Equiv.Perm.sign σ : ℤ) : ℝ) * c I) (sz : ∀ I, ∑ i, (sp (I i)).1 ≠ 5 → c I = 0)
    {f : Q → Space → ℝ} (sm : ∀ p, Sm (f p)) {E} (h : EF sp c E (fun p q => ∫ y, f p y * f q y) (fun p q => ∫ y, hb (f p) (f q) y) (fun p q r s => VV (1/·) (f p) (f q) (f r) (f s)) < 0) : Atom E := by
  let cs (s : Fin 10 → Fin 2) (I) := if sp ∘ I = s then c I else 0
  let F (s) (x : Cf 10) := ∑ I, cs s I * ∏ i, f (I i) (x i)
  have sF (s) : ContDiff ℝ (⊤:ℕ∞) (F s) := ContDiff.sum fun I _ => contDiff_const.mul (contDiff_prod fun i _ => (sm _).1.comp (contDiff_apply _ _ _))
  have key (σ : Equiv.Perm (Fin 10)) {w : (Fin 10 → Q) → (Fin 10 → Q) → Cf 10 → ℝ} {v : _ → _ → ℝ} (h : ∀ I J, HI volume (w I J) (v I J)) (G : _ → Cf 10 → ℝ)
      (e : ∀ s x, G s x = ∑ I, ∑ J, cs s I * cs s J * w (I ∘ σ) (J ∘ σ) (x ∘ σ)) :
      HI volume (fun x => ∑ s, G s x) (∑ I, ∑ J, c I * c J * ((∏ i, if sp (I i) = sp (J i) then 1 else 0) * v I J)) := by
    refine (HI.su fun s => HI.su fun I => HI.su fun J => ((h (I ∘ σ) (J ∘ σ)).mp (perm_mp σ)).cm (cs s I * cs s J)).cg (by simp only [e, implies_true]) ?_
    --> ⊢ ∑ I, … = ∑ i, ∑ i_1, ∑ i_2, cs i i_1 * cs i i_2 * v (i_1 ∘ ⇑σ) (i_2 ∘ ⇑σ)
    conv_rhs => rw [← c3]
    --> ⊢ … = ∑ a, ∑ b, ∑ c, cs c a * cs c b * v (a ∘ ⇑σ) (b ∘ ⇑σ)
    rw [sum_perm σ]; sc I; rw [sum_perm σ]; sc J
    --> I : Fin 10 → Q;  a✝¹ : I ∈ univ;  J : Fin 10 → Q;  a✝ : J ∈ univ
    --> ⊢ c (I ∘ ⇑σ) * c (J ∘ ⇑σ) * ((∏ i, if sp ((I ∘ ⇑σ) i) = sp ((J ∘ ⇑σ) i) then 1 else 0) * v (I ∘ ⇑σ) (J ∘ ⇑σ)) = ∑ c, cs c I * cs c J * v (I ∘ ⇑σ) (J ∘ ⇑σ)
    rw [al, al, sign2]; simp only [comp_apply]; rw [Equiv.prod_comp σ fun i => if sp (I i) = sp (J i) then (1:ℝ) else 0, Fintype.prod_boole]
    --> ⊢ c I * c J * ((if ∀ (i : Fin 10), sp (I i) = sp (J i) then 1 else 0) * v (I ∘ ⇑σ) (J ∘ ⇑σ)) = …
    simp only [cs, ite_mul, zero_mul, mul_ite, mul_zero, sum_ite_eq, mem_univ, if_true]; /-> ⊢ (if ∀ (i : Fin 10), sp (I i) = sp (J i) then c I * c J * (1 * v (I ∘ ⇑σ) (J ∘ ⇑σ)) else 0) = if sp ∘ I = sp ∘ J then c I * c J * v (I ∘ ⇑σ) (J ∘ ⇑σ) else 0 -/ simp [funext_iff]
  have eF (σ : Equiv.Perm (Fin 10)) (s x) : F s x = ∑ I, cs s I * ∏ i, f (I (σ i)) (x (σ i)) := sum_congr rfl fun I _ => congrArg _ (Equiv.prod_comp σ _).symm
  have iS (p q) : Integrable fun y => f p y * f q y := ((sm p).n.mul (sm q).n).int
  have k0 := key 1 (fun I J => HI.pi fun i => iS (I i) (J i)) (fun s x => F s x^2) fun s x => by
    --> s : Fin 10 → Fin 2;  x : Cf 10
    --> ⊢ F s x ^ 2 = ∑ I, ∑ J, cs s I * cs s J * ∏ i, f ((I ∘ ⇑1) i) ((x ∘ ⇑1) i) * f ((J ∘ ⇑1) i) ((x ∘ ⇑1) i)
    simp only [F, pow_two, sum_mul_sum, prod_mul_distrib, Equiv.Perm.coe_one, comp_id]; /-> ⊢ ∑ i, ∑ j, (cs s i * ∏ i_1, f (i i_1) (x i_1)) * (cs s j * ∏ i, f (j i) (x i)) = ∑ x_1, ∑ x_2, cs s x_1 * cs s x_2 * ((∏ x_3, f (x_1 x_3) (x x_3)) * ∏ x_3, f (x_2 x_3) (x x_3)) -/ sr
  --> k0 : HI volume (fun x => ∑ s, F s x ^ 2) (∑ I, ∑ J, c I * c J * ((∏ i, if sp (I i) = sp (J i) then 1 else 0) * ∏ i, ∫ (y : Space), f (I i) y * f (J i) y))
  have k1 (i : Fin 10) := key (Equiv.swap 0 i) (fun I J => ((sm (I 0)).hb (sm (J 0))).hi.cons (HI.pi fun i : Fin 9 => iS (I i.succ) (J i.succ))) (fun s x => 1/2 * ∑ k, pd i k (F s) x^2 - 10 * (1/‖x i‖ * F s x^2)) fun s x => by
    --> i : Fin 10;  s : Fin 10 → Fin 2;  x : Cf 10
    --> ⊢ 1 / 2 * ∑ k, pd i k (F s) x ^ 2 - 10 * (1 / ‖x i‖ * F s x ^ 2) = ∑ I, ∑ J, cs s I * cs s J * (hb (f ((I ∘ ⇑(Equiv.swap 0 i)) 0)) (f ((J ∘ ⇑(Equiv.swap 0 i)) 0)) ((x ∘ ⇑(Equiv.swap 0 i)) 0) * ∏ i_1, f ((I ∘ ⇑(Equiv.swap 0 i)) i_1.succ) ((fun i_2 => (x ∘ ⇑(Equiv.swap 0 i)) i_2.succ) i_1) * f ((J ∘ ⇑(Equiv.swap 0 i)) i_1.succ) ((fun i_2 => (x ∘ ⇑(Equiv.swap 0 i)) i_2.succ) i_1))
    have e := Equiv.swap_apply_left 0 i
    --> e : (Equiv.swap 0 i) 0 = i
    generalize Equiv.swap 0 i = σ at *; subst e
    --> σ : Equiv.Perm (Fin 10)
    --> ⊢ 1 / 2 * ∑ k, pd (σ 0) k (F s) x ^ 2 - 10 * (1 / ‖x (σ 0)‖ * F s x ^ 2) = ∑ I, ∑ J, cs s I * cs s J * (hb (f ((I ∘ ⇑σ) 0)) (f ((J ∘ ⇑σ) 0)) ((x ∘ ⇑σ) 0) * ∏ i, f ((I ∘ ⇑σ) i.succ) ((fun i => (x ∘ ⇑σ) i.succ) i) * f ((J ∘ ⇑σ) i.succ) ((fun i => (x ∘ ⇑σ) i.succ) i))
    have this (k) : pd (σ 0) k (F s) x = ∑ I, cs s I * ((∏ i : Fin 9, f (I (σ i.succ)) (x (σ i.succ))) * dd k (f (I (σ 0))) (x (σ 0))) := by
      have a := pd_upd ((sF s).differentiable (by simp)) x (σ 0) k (x (σ 0))
      --> a : dd k (fun y => F s (update x (σ 0) y)) (x (σ 0)) = pd (σ 0) k (F s) (update x (σ 0) (x (σ 0)))
      rw [update_eq_self] at a; rw [← a]
      --> a : dd k (fun y => F s (update x (σ 0) y)) (x (σ 0)) = pd (σ 0) k (F s) x
      --> ⊢ dd k (fun y => F s (update x (σ 0) y)) (x (σ 0)) = …
      simp only [eF σ, Fin.prod_univ_succ (n := 9), update_self, update_of_ne (σ.injective.ne (Fin.succ_ne_zero _)), dd]
      --> ⊢ (fderiv ℝ (fun y => ∑ x_1, cs s x_1 * (f (x_1 (σ 0)) y * ∏ x_2, f (x_1 (σ x_2.succ)) (x (σ x_2.succ)))) (x (σ 0))) (ee k) = ∑ I, cs s I * (… * (fderiv ℝ (f (I (σ 0))) (x (σ 0))) (ee k))
      rw [(HasFDerivAt.fun_sum fun I _ => (((sm (I (σ 0))).c1.differentiable_one _).hasFDerivAt.mul_const _).const_mul _).fderiv]; /-> ⊢ (∑ i, cs s i • (∏ x_1, f (i (σ x_1.succ)) (x (σ x_1.succ))) • fderiv ℝ (f (i (σ 0))) (x (σ 0))) (ee k) = … -/ simp
    simp only [this, Fin.sum_univ_three, eF σ, Fin.prod_univ_succ (n := 9), pow_two, sum_mul_sum]
    simp only [← sum_add_distrib, mul_sum, ← sum_sub_distrib]; sc I J
    --> I : Fin 10 → Q;  a✝¹ : I ∈ univ;  J : Fin 10 → Q;  a✝ : J ∈ univ  ⊢ (long)
    simp only [hb, comp, prod_mul_distrib, Fin.sum_univ_three]; ring
  --> k1 : ∀ (i : Fin 10), HI volume (fun x => ∑ s, (1 / 2 * ∑ k, pd i k (F s) x ^ 2 - 10 * (1 / ‖x i‖ * F s x ^ 2))) (∑ I, ∑ J, c I * c J * ((∏ i, if sp (I i) = sp (J i) then 1 else 0) * ((∫ (x : Space), hb (f (I 0)) (f (J 0)) x) * ∏ i, ∫ (y : Space), f (I i.succ) y * f (J i.succ) y)))
  have k2 (i j : Fin 10) (h : j ∈ univ.erase i) := key (Equiv.swap 0 i * Equiv.swap 1 (Equiv.swap 0 i j)) (fun I J => (((sm (I 0)).n.mul (sm (J 0)).n).tens ((sm (I 1)).n.mul (sm (J 1)).n)).coul.hi.cons2 (HI.pi fun i : Fin 8 => iS (I i.succ.succ) (J i.succ.succ))) (fun s x => 1/‖x i - x j‖ * F s x^2) fun s x => by
    --> i j : Fin 10;  h : j ∈ univ.erase i;  s : Fin 10 → Fin 2;  x : Cf 10  ⊢ (long)
    have e := (by decide +kernel : ∀ i j : Fin 10, j ≠ i → (Equiv.swap 0 i * Equiv.swap 1 (Equiv.swap 0 i j)) 0 = i ∧ (Equiv.swap 0 i * Equiv.swap 1 (Equiv.swap 0 i j)) 1 = j) i j (ne_of_mem_erase h)
    --> e : (Equiv.swap 0 i * Equiv.swap 1 ((Equiv.swap 0 i) j)) 0 = i ∧ (Equiv.swap 0 i * Equiv.swap 1 ((Equiv.swap 0 i) j)) 1 = j
    --> ⊢ (long)
    generalize Equiv.swap 0 i * _ = σ at e ⊢
    --> σ : Equiv.Perm (Fin 10);  e : σ 0 = i ∧ σ 1 = j  ⊢ (long)
    simp only [eF σ, Fin.prod_univ_succ (n := 9), Fin.prod_univ_succ (n := 8), pow_two, sum_mul_sum, comp, prod_mul_distrib, Fin.succ_zero_eq_one, e.1, e.2]; ms; sr
  --> k2 : ∀ (i j : Fin 10), j ∈ univ.erase i → HI volume (fun x => ∑ s, 1 / ‖x i - x j‖ * F s x ^ 2) (∑ I, ∑ J, c I * c J * ((∏ i, if sp (I i) = sp (J i) then 1 else 0) * ((∫ (x : Space × Space), 1 / ‖x.1 - x.2‖ * (f (I 0) x.1 * f (J 0) x.1 * (f (I 1) x.2 * f (J 1) x.2)) ∂volume.prod volume) * ∏ i, ∫ (y : Space), f (I i.succ.succ) y * f (J i.succ.succ) y)))
  have sup (s x) (h : F s x ≠ 0) (i) : ‖x i‖ ≤ 2.95 := by
    obtain ⟨I, -, k⟩ := exists_ne_zero_of_sum_ne_zero h
    --> I : Fin 10 → Q;  k : cs s I * ∏ i, f (I i) (x i) ≠ 0
    exact (sm _).2 _ (prod_ne_zero_iff.1 (right_ne_zero_of_mul k) i (mem_univ _))
  have it (s) : Integrable (ead E (F s)) := by
    have cp : HasCompactSupport (F s) := .intro (isCompact_closedBall 0 2.95) fun x k => by_contra fun e => k (by simpa using (pi_norm_le_iff_of_nonempty x).2 (sup s x e))
    have n := (Nice.of (sF s).continuous cp).sq
    --> n : Nice fun x => F s x ^ 2
    exact ((((HI.su fun i => ((HI.su fun k => (pd_nice ((sF s).of_le (by simp)) cp i k).sq.int.hi).cm (1/2)).sub ((n.coul1 i 0).hi.cm 10)).add ((HI.su fun i => HI.su fun j => (n.coul2 i j).hi).cm (1/2))).sub (n.int.hi.cm E)).cg (fun x => by simp only [ead, sub_zero]) rfl).i
  obtain ⟨s, -, hs⟩ := exists_lt_of_sum_lt (s := univ) (f := fun s => ∫ x, ead E (F s) x) (g := fun _ => 0) (by
    --> ⊢ ∑ i, ∫ (x : Cf 10), ead E (F i) x < ∑ i, 0
    rw [sum_const_zero, ← integral_finset_sum _ fun s _ => it s, (((HI.su k1).add ((HI.su fun i => HI.sum _ (k2 i)).cm (1/2))).sub (k0.cm E)).eq fun x => ?_]
    · refine lt_of_eq_of_lt ?_ h
      simp only [EF, VV, sum_const, card_erase_of_mem (mem_univ _), card_univ, Fintype.card_fin, nsmul_eq_mul]; push_cast; ring
    --> x : Cf 10
    --> ⊢ ∑ i, ead E (F i) x = ∑ i, ∑ s, (1 / 2 * ∑ k, pd i k (F s) x ^ 2 - 10 * (1 / ‖x i‖ * F s x ^ 2)) + 1 / 2 * ∑ i, ∑ i_1 ∈ univ.erase i, ∑ s, 1 / ‖x i - x i_1‖ * F s x ^ 2 - E * ∑ s, F s x ^ 2
    · unfold ead; rw [sum_sub_distrib, sum_add_distrib, ← mul_sum, ← mul_sum, sum_comm]
      --> ⊢ ∑ y, ∑ x_1, (1 / 2 * ∑ k, pd y k (F x_1) x ^ 2 - 10 * (1 / ‖x y‖ * F x_1 x ^ 2)) + 1 / 2 * ∑ i, ∑ i_1, ∑ j, 1 / ‖x i_1 - x j‖ * F i x ^ 2 - E * ∑ i, F i x ^ 2 = …
      refine congrArg (· - _) (congrArg _ (congrArg _ ?_)); rw [← c3]; sc i; /-> i : Fin 10;  a✝ : i ∈ univ  ⊢ ∑ b, ∑ c, 1 / ‖x i - x b‖ * F c x ^ 2 = ∑ i_1 ∈ univ.erase i, ∑ s, 1 / ‖x i - x i_1‖ * F s x ^ 2 -/ exact (sum_erase _ (by simp)).symm)
  --> s : Fin 10 → Fin 2;  hs : ∫ (x : Cf 10), ead E (F s) x < 0
  refine ⟨F s, s, sF s, sup s, by_contra fun e => ?_, fun i j ne e x => ?_, hs⟩
  --> e : ¬∑ i, ↑(s i) = 5  ⊢ False
  · have this (I) : cs s I = 0 := ite_eq_right_iff.2 (by rintro rfl; /-> I : Fin 10 → Q;  hs : ∫ (x : Cf 10), ead E (F (sp ∘ I)) x < 0;  e : ¬∑ i, ↑((sp ∘ I) i) = 5  ⊢ c I = 0 -/ exact sz I e)
    have : F s = fun _ => 0 := by simp [F, this]
    --> this : F s = fun x => 0
    simp [this, ead, pd] at hs
  --> i j : Fin 10;  ne : i ≠ j;  e : s i = s j;  x : Fin 10 → Space
  --> ⊢ F s (x ∘ ⇑(Equiv.swap i j)) = -F s x
  · rw [eF (Equiv.swap i j), sum_perm (Equiv.swap i j), ← neg_eq_iff_eq_neg, ← sum_neg_distrib]; sc I
    --> I : Fin 10 → Q;  a✝ : I ∈ univ
    --> ⊢ -(cs s (I ∘ ⇑(Equiv.swap i j)) * ∏ i_1, f ((I ∘ ⇑(Equiv.swap i j)) ((Equiv.swap i j) i_1)) ((x ∘ ⇑(Equiv.swap i j)) ((Equiv.swap i j) i_1))) = cs s I * ∏ i, f (I i) (x i)
    have : sp ∘ I ∘ Equiv.swap i j = s ↔ sp ∘ I = s := by
      rw [← comp_assoc, ← Equiv.eq_comp_symm, Equiv.symm_swap, show s ∘ Equiv.swap i j = s from funext (Equiv.apply_swap_eq_self e)]
    simp only [cs, this, al]; /-> ⊢ -((if sp ∘ I = s then ↑↑(Equiv.Perm.sign (Equiv.swap i j)) * c I else 0) * …) = (if sp ∘ I = s then c I else 0) * ∏ i, f (I i) (x i) -/ split <;> simp [ne]
open Fk in
lemma atom2 {Ψ : V Q} (w1 : Ψ ∈ Wt 1 (10:ℕ)) (w2 : Ψ ∈ Wt (fun p => (sp p).1) 5) {g d : Q → ℝ → ℝ} {Y : Q → PP} {L : Q → ℝ}
    (s : ∀ p, ContDiff ℝ (⊤:ℕ∞) (g p)) (c1 : ∀ p, C1 (g p) (d p)) (z : ∀ p, g p 2.95 = 0) (hL : ∀ p, LB (Y p) = L p • Y p)
    (orn : ∀ p q, sp p = sp q → ∫ y, nb (g p) (Y p) y * nb (g q) (Y q) y = if p = q then 1 else 0) {E : ℝ}
    (h : ∑ p, ∑ q, (if sp p = sp q then 1 else 0) * (AV (Y p * Y q) * ∫ r, 1/2 * ((r * d p r) * (r * d q r)) + (L q/2 - 10*r) * (g p r * g q r) ∂IR) * (b p Ψ ⬝ᵥ b q Ψ) +
      1/2 * ∑ p, ∑ r, (if sp p = sp r then 1 else 0) * ∑ q, ∑ t, (if sp q = sp t then 1 else 0) * VV (1/·) (nb (g p) (Y p)) (nb (g q) (Y q)) (nb (g r) (Y r)) (nb (g t) (Y t)) * (b q (b p Ψ) ⬝ᵥ b t (b r Ψ)) < E * (Ψ ⬝ᵥ Ψ)) : Atom E := by
  choose D sr bc using fun p => cutoff (s p) (c1 p) (z p)
  --> D : Q → ℕ → ℝ → ℝ;  sr : ∀ (p : Q) (n : ℕ), Sr (fun r => et n r * g p r) (D p n)
  --> bc : ∀ (p : Q), Bc IR (fun n r => r * D p n r) fun r => r * d p r
  let f (p) := nb (g p) (Y p)
  let F (n p) := nb (fun r => et n r * g p r) (Y p)
  have nf (p) : Nice (f p) := nb_nice (c1 p).c _
  have e (n p x) : F n p x = et n ‖x‖ * f p x := by simp only [F, f, nb, ob]; /-> ⊢ (√kap)⁻¹ * (ev (Y p) (‖x‖⁻¹ • x) * (et n ‖x‖ * g p ‖x‖ * bl x)) = et n ‖x‖ * ((√kap)⁻¹ * (ev (Y p) (‖x‖⁻¹ • x) * (g p ‖x‖ * bl x))) -/ ring
  have e' (p x) : bl x * f p x = f p x := by simp only [f, nb, ob, bl]; /-> ⊢ (if ‖x‖ ≤ 2.95 then 1 else 0) * ((√kap)⁻¹ * (ev (Y p) (‖x‖⁻¹ • x) * (g p ‖x‖ * if ‖x‖ ≤ 2.95 then 1 else 0))) = (√kap)⁻¹ * (ev (Y p) (‖x‖⁻¹ • x) * (g p ‖x‖ * if ‖x‖ ≤ 2.95 then 1 else 0)) -/ split <;> ring
  have b2 := et_b3.mul et_b3
  --> b2 : Bc volume (fun n x => et n ‖x‖ * et n ‖x‖) fun x => bl x * bl x
  have l0 (p q) : Tendsto (fun n => ∫ y, F n p y * F n q y) atTop (𝓝 (∫ y, f p y * f q y)) := by
    simpa only [mul_mul_mul_comm _ _ (f p _) (f q _), e, e'] using b2.lim ((nf p).mul (nf q)).int
  have l1 (p q) : Tendsto (fun n => ∫ y, hb (F n p) (F n q) y) atTop (𝓝 (AV (Y p * Y q) * ∫ r, 1/2 * ((r * d p r) * (r * d q r)) + (L q/2 - 10*r) * (g p r * g q r) ∂IR)) := by
    simp only [F, fun n => (sr p n).hb (sr q n) (Y p) (hL q)]
    --> ⊢ Tendsto (fun n => AV (Y p * Y q) * ∫ (r : ℝ), 1 / 2 * (r * D p n r * (r * D q n r)) + (L q / 2 - 10 * r) * (et n r * g p r * (et n r * g q r)) ∂IR) atTop …
    simpa only [mul_one, one_mul] using ((((bc_c fun _ => 1/2).mul ((bc p).mul (bc q))).add ((bc_c fun r => L q/2 - 10*r).mul ((et_bc.mul (bc_c _ (c1 p).c)).mul (et_bc.mul (bc_c _ (c1 q).c))))).lim (integrable_const 1)).const_mul (AV (Y p * Y q))
  have l2 (p q r t) : Tendsto (fun n => VV (1/·) (F n p) (F n q) (F n r) (F n t)) atTop (𝓝 (VV (1/·) (f p) (f q) (f r) (f t))) := by
    unfold VV
    --> ⊢ Tendsto (fun n => ∫ (z : Space × Space), (fun x => 1 / x) ‖z.1 - z.2‖ * (F n p z.1 * F n r z.1 * (F n q z.2 * F n t z.2)) ∂volume.prod volume) atTop (𝓝 (∫ (z : Space × Space), (fun x => 1 / x) ‖z.1 - z.2‖ * (f p z.1 * f r z.1 * (f q z.2 * f t z.2)) ∂volume.prod volume))
    convert ((b2.comp Measure.quasiMeasurePreserving_fst).mul (b2.comp Measure.quasiMeasurePreserving_snd)).lim (((nf p).mul (nf r)).tens ((nf q).mul (nf t))).coul using 3 <;> ext x
    --> x✝ : ℕ;  x : Space × Space
    --> ⊢ (fun x => 1 / x) ‖x.1 - x.2‖ * (F x✝ p x.1 * F x✝ r x.1 * (F x✝ q x.2 * F x✝ t x.2)) = et x✝ ‖x.1‖ * et x✝ ‖x.1‖ * (et x✝ ‖x.2‖ * et x✝ ‖x.2‖) * (1 / ‖x.1 - x.2‖ * (f p x.1 * f r x.1 * (f q x.2 * f t x.2)))
    · simp only [e]; /-> ⊢ 1 / ‖x.1 - x.2‖ * (et x✝ ‖x.1‖ * f p x.1 * (et x✝ ‖x.1‖ * f r x.1) * (et x✝ ‖x.2‖ * f q x.2 * (et x✝ ‖x.2‖ * f t x.2))) = … -/ ring
    --> x : Space × Space
    --> ⊢ (fun x => 1 / x) ‖x.1 - x.2‖ * (f p x.1 * f r x.1 * (f q x.2 * f t x.2)) = bl x.1 * bl x.1 * (bl x.2 * bl x.2) * (1 / ‖x.1 - x.2‖ * (f p x.1 * f r x.1 * (f q x.2 * f t x.2)))
    · conv_lhs => rw [← e' p, ← e' q, ← e' r, ← e' t]
      --> ⊢ (fun x => 1 / x) ‖x.1 - x.2‖ * (bl x.1 * f p x.1 * (bl x.1 * f r x.1) * (bl x.2 * f q x.2 * (bl x.2 * f t x.2))) = …
      ring
  have lim := ((show Continuous fun x : (Q → Q → ℝ) × (Q → Q → ℝ) × (Q → Q → Q → Q → ℝ) => EF sp (cf 10 Ψ) E x.1 x.2.1 x.2.2 by unfold EF; fun_prop).tendsto _).comp
    ((tendsto_pi_nhds.2 fun p => tendsto_pi_nhds.2 (l0 p)).prodMk_nhds ((tendsto_pi_nhds.2 fun p => tendsto_pi_nhds.2 (l1 p)).prodMk_nhds (tendsto_pi_nhds.2 fun p => tendsto_pi_nhds.2 fun q => tendsto_pi_nhds.2 fun r => tendsto_pi_nhds.2 (l2 p q r))))
  refine (lim.eventually_lt_const (u := 0) ?_).exists.elim fun n hn => atom1 sp (cf 10 Ψ) (cf_perm 9 Ψ) (fun I e => cf_wt 10 _ _ w2 I (by exact_mod_cast e)) (fun p => (sr p n).sm (Y p)) hn
  have base (n : ℕ) (u v : V Q) (h : v ∈ Wt 1 n) (a : ℝ) : ∑ I, ∑ J, cf n u I * cf n v J * ((∏ i, if sp (I i) = sp (J i) then 1 else 0) * (a * ∏ i, ∫ y, f (I i) y * f (J i) y)) = n.factorial * (a * (u ⬝ᵥ v)) := by
    have this (p q) : (if sp p = sp q then 1 else 0) * ∫ y, f p y * f q y = if p = q then 1 else 0 := by
      by_cases e : sp p = sp q
      --> e : sp p = sp q
      · rw [if_pos e, one_mul, orn p q e]
      --> e : ¬sp p = sp q
      · rw [if_neg e, if_neg (by grind), zero_mul]
    simp only [mul_left_comm _ a, ← prod_mul_distrib, this]
    --> ⊢ ∑ x, ∑ x_1, a * (cf n u x * cf n v x_1 * ∏ x_2, if x x_2 = x_1 x_2 then 1 else 0) = a * (↑n.factorial * u ⬝ᵥ v)
    simp only [← mul_sum, ← cf_ip n u v h]; /-> ⊢ (a * ∑ i, ∑ i_1, cf n u i * cf n v i_1 * ∏ x, if i x = i_1 x then 1 else 0) = a * ∑ I, cf n u I * cf n v I -/ simp [Fintype.prod_boole, ← funext_iff]
  have st (n : ℕ) (u v : V Q) (G : _ → _ → ℝ) : ∑ I, ∑ J, cf (n+1) u I * cf (n+1) v J * ((∏ i, if sp (I i) = sp (J i) then 1 else 0) * G I J) =
      ∑ p, ∑ q, (if sp p = sp q then 1 else 0) * ∑ I, ∑ J, cf n (b p u) I * cf n (b q v) J * ((∏ i, if sp (I i) = sp (J i) then 1 else 0) * G (Fin.cons p I) (Fin.cons q J)) := by
    simp only [sum_c (n := n), cf, Fin.cons_zero, Fin.tail_cons, Fin.prod_univ_succ, Fin.cons_succ]; sc p; rw [sum_comm]; ms; /-> p : Q;  a✝ : p ∈ univ  ⊢ ∑ y, ∑ x, ∑ x_1, cf n ((b p) u) x * cf n ((b y) v) x_1 * (((if sp p = sp y then 1 else 0) * ∏ x_2, if sp (x x_2) = sp (x_1 x_2) then 1 else 0) * G (Fin.cons p x) (Fin.cons y x_1)) = ∑ x, ∑ x_1, ∑ i, (if sp p = sp x then 1 else 0) * (cf n ((b p) u) x_1 * cf n ((b x) v) i * ((∏ i_1, if sp (x_1 i_1) = sp (i i_1) then 1 else 0) * G (Fin.cons p x_1) (Fin.cons x i))) -/ sr
  have b0 := base 10 Ψ Ψ w1 1
  --> b0 : ∑ I, ∑ J, cf 10 Ψ I * cf 10 Ψ J * ((∏ i, if sp (I i) = sp (J i) then 1 else 0) * (1 * ∏ i, ∫ (y : Space), f (I i) y * f (J i) y)) = ↑(Nat.factorial 10) * (1 * Ψ ⬝ᵥ Ψ)
  --> ⊢ (long)
  simp only [one_mul] at b0
  --> b0 : ∑ x, ∑ x_1, cf 10 Ψ x * cf 10 Ψ x_1 * ((∏ i, if sp (x i) = sp (x_1 i) then 1 else 0) * ∏ i, ∫ (y : Space), f (x i) y * f (x_1 i) y) = ↑(Nat.factorial 10) * Ψ ⬝ᵥ Ψ
  --> ⊢ (long)
  simp only [EF]; rw [b0, st 9, st 9]
  simp only [Fin.cons_zero, Fin.cons_succ, Fin.cons_one, base 9 _ _ (wb1 _ w1)]
  simp only [st 8, Fin.cons_zero, Fin.cons_succ, base 8 _ _ (wb1 _ (wb1 _ w1))]
  simp only [mul_left_comm _ ((Nat.factorial _ : ℕ) : ℝ), ← mul_sum]
  simp only [mul_assoc, f, Nat.factorial] at h ⊢; push_cast; linarith
end
end
end PartI
section PartJ
open MeasureTheory Finset Function
noncomputable section
abbrev Rot := unitary (Space →L[ℝ] Space)
lemma rot_n (g : Rot) (x) : ‖g.1 x‖ = ‖x‖ := Unitary.norm_map g x
instance : ContinuousStar (Space →L[ℝ] Space) := ⟨ContinuousLinearMap.adjoint.continuous⟩
instance : SigmaFinite (volume : Measure (Cf 10)) := inferInstance
instance : SigmaFinite (volume : Measure (Fin 13 → Cf 10)) := Measure.pi.sigmaFinite _
instance : IsFiniteMeasureOnCompacts (volume : Measure (Cf 10)) := inferInstance
instance : IsFiniteMeasureOnCompacts (volume : Measure (Fin 13 → Cf 10)) := Measure.pi.isFiniteMeasureOnCompacts _
instance : CompactSpace Rot := isCompact_iff_compactSpace.1 (Metric.isCompact_of_isClosed_isBounded isClosed_unitary
  (isBounded_iff_forall_norm_le.2 ⟨1, fun g h => g.opNorm_le_bound zero_le_one fun x => by simpa using (rot_n ⟨g,h⟩ x).le⟩))
lemma rot_tr {x y : Space} (h : ‖x‖ = ‖y‖) : ∃ g : Rot, g.1 x = y := ⟨Unitary.linearIsometryEquiv.symm (ℝ ∙ (x-y))ᗮ.reflection, Submodule.reflection_sub h⟩
instance : SecondCountableTopology Rot := TopologicalSpace.Subtype.secondCountableTopology _
def ha : Measure Rot := (Measure.haarMeasure ⊤).inv
instance : IsProbabilityMeasure ha := ⟨by simpa [ha] using Measure.haarMeasure_self (G := Rot) (K₀ := ⊤)⟩
instance : ha.IsMulRightInvariant := by unfold ha; infer_instance
def kr (x : Space) : ℝ := 1 / max ‖x‖ 0.00005
@[fun_prop] lemma kr_c : Continuous kr := continuous_const.div (by fun_prop) fun x => by positivity
lemma kr_eq {x} (h : 0.00005 ≤ ‖x‖) : kr x = 1/‖x‖ := by rw [kr, max_eq_left h]
lemma newton0 (d : Space) {r : ℝ} (r0 : 0 < r) (h : r + 0.00005 ≤ ‖d‖) : av (fun y => kr (d + r • y)) = 1/‖d‖ := by
  obtain ⟨D, hD⟩ : ∃ D, ‖d‖ = D := ⟨_, rfl⟩
  rw [hD] at h ⊢; have D0 : 0 < D := by linarith
  --> h : r + 5e-5 ≤ D  ⊢ (av fun y => kr (d + r • y)) = 1 / D
  let G (t : ℝ) := 1 / max √(D^2+r^2+2*r*D*t) 0.00005
  have c : Continuous G := continuous_const.div (by fun_prop) fun x => by positivity
  have a := arch (x := D⁻¹ • d) (by simp [norm_smul, hD, abs_of_pos D0, D0.ne']) c
  --> a : ∫ (t : ℝ), G t ∂iv (-1) 1 = 2 * av fun y => G (inner ℝ (D⁻¹ • d) y)
  rw [av_cg (g := fun y => kr (d + r • y)) fun y hy => by
    --> y : Space;  hy : ‖y‖ = 1  ⊢ G (inner ℝ (D⁻¹ • d) y) = kr (d + r • y)
    simp only [G, kr]; rw [← Real.sqrt_sq (norm_nonneg (d + _)), norm_add_sq_real, nsm r0 hy, hD, real_inner_smul_left, real_inner_smul_right]; congr 3; field_simp; /-> ⊢ D ^ 2 + r ^ 2 + r * 2 * inner ℝ d y = D ^ 2 + r * 2 * inner ℝ d y + r ^ 2 -/ ring,
    ← intervalIntegral.integral_of_le (by norm_num), intervalIntegral.integral_eq_sub_of_hasDerivAt (f := fun t => √(D^2+r^2+2*r*D*t) / (r*D)) (fun t ht => ?_) (c.intervalIntegrable _ _),
    show D^2+r^2+2*r*D*1 = (D+r)^2 by ring, show D^2+r^2+2*r*D*(-1) = (D-r)^2 by ring, Real.sqrt_sq (by linarith), Real.sqrt_sq (by linarith)] at a
  --> a : (D + r) / (r * D) - (D - r) / (r * D) = 2 * av fun y => kr (d + r • y)
  · refine mul_left_cancel₀ two_ne_zero (a.symm.trans ?_); field_simp; /-> ⊢ D + r - (D - r) = r * 2 -/ ring
  --> a : ∫ (x : ℝ) in -1..1, G x = 2 * av fun y => kr (d + r • y);  t : ℝ;  ht : t ∈ Set.uIcc (-1) 1
  --> ⊢ HasDerivAt (fun t => √(D ^ 2 + r ^ 2 + 2 * r * D * t) / (r * D)) (G t) t
  rw [Set.uIcc_of_le (by norm_num)] at ht
  --> ht : t ∈ Set.Icc (-1) 1
  have l : 0.00005^2 ≤ D^2+r^2+2*r*D*t := by nlinarith [mul_le_mul_of_nonneg_left ht.1 (mul_pos r0 D0).le]
  refine (((((hasDerivAt_id' t).const_mul (2*r*D)).const_add (D^2+r^2)).sqrt (by nlinarith)).div_const (r*D)).congr_deriv ?_
  --> ⊢ 2 * r * D * 1 / (2 * √(D ^ 2 + r ^ 2 + 2 * r * D * t)) / (r * D) = G t
  simp only [G, max_eq_left (Real.le_sqrt_of_sq_le l)]; /-> ⊢ 2 * r * D * 1 / (2 * √(D ^ 2 + r ^ 2 + 2 * r * D * t)) / (r * D) = 1 / √(D ^ 2 + r ^ 2 + 2 * r * D * t) -/ field_simp
lemma newton (d u : Space) (h : ‖u‖ + 0.00005 ≤ ‖d‖) : ∫ g, kr (d + g.1 u) ∂ha = 1/‖d‖ := by
  rcases eq_or_ne u 0 with rfl | e
  --> h : ‖0‖ + 5e-5 ≤ ‖d‖  ⊢ ∫ (g : ↥Rot), kr (d + ↑g 0) ∂ha = 1 / ‖d‖
  · simp [kr_eq (x := d) (by simpa using h)]
  --> e : u ≠ 0
  have r0 := norm_pos_iff.2 e
  --> r0 : 0 < ‖u‖
  have a (y : Sp) : ∫ g, kr (d + g.1 (‖u‖ • y.1)) ∂ha = ∫ g, kr (d + g.1 u) ∂ha := by
    obtain ⟨k, hk⟩ := rot_tr (nsm r0 (norm_eq_of_mem_sphere y)).symm
    --> k : ↥Rot;  hk : ↑k u = ‖u‖ • ↑y
    rw [← hk]; /-> ⊢ ∫ (g : ↥Rot), kr (d + ↑g (↑k u)) ∂ha = ∫ (g : ↥Rot), kr (d + ↑g u) ∂ha -/ exact integral_mul_right_eq_self (fun g : Rot => kr (d + g.1 u)) k
  have b (g : Rot) : ∫ y, kr (d + g.1 (‖u‖ • y.1)) ∂sg = 1/‖d‖ := by
    obtain ⟨v, rfl⟩ : ∃ v, g.1 v = d := (Unitary.linearIsometryEquiv g).surjective d
    --> ⊢ ∫ (y : ↑Sp), kr (↑g v + ↑g (‖u‖ • ↑y)) ∂sg = 1 / ‖↑g v‖
    simp only [← map_add, kr, rot_n] at h ⊢; /-> h : ‖u‖ + 5e-5 ≤ ‖v‖  ⊢ ∫ (y : ↑Sp), 1 / max ‖v + ‖u‖ • ↑y‖ 5e-5 ∂sg = 1 / ‖v‖ -/ exact newton0 v r0 h
  have := integral_integral_swap (μ := sg) (ν := ha) (f := fun y g => kr (d + g.1 (‖u‖ • y.1))) (Continuous.integrable_of_hasCompactSupport (by fun_prop) (.of_compactSpace _))
  --> this : ∫ (x : ↑Sp), ∫ (y : ↥Rot), kr (d + ↑y (‖u‖ • ↑x)) ∂ha ∂sg = ∫ (y : ↥Rot), ∫ (x : ↑Sp), kr (d + ↑y (‖u‖ • ↑x)) ∂sg ∂ha
  simp only [a, b] at this; /-> this : ∫ (x : ↑Sp), ∫ (g : ↥Rot), kr (d + ↑g u) ∂ha ∂sg = ∫ (y : ↥Rot), 1 / ‖d‖ ∂ha -/ simpa using this
abbrev hp : Measure (Fin 13 → Rot) := .pi fun _ => ha
def ki (g : Fin 13 → Rot) (A B : Fin 13) (u v : Space) : ℝ := kr (Rn A + (g A).1 u - (Rn B + (g B).1 v))
lemma ki_hi {A B} (ne : A ≠ B) {u v : Space} (hu : ‖u‖ ≤ 2.95) (hv : ‖v‖ ≤ 2.95) : HI hp (fun g => ki g A B u v) (1/‖Rn A - Rn B‖) := by
  have m : MeasurePreserving (fun g : Fin 13 → Rot => (g A, g B)) hp (ha.prod ha) := ⟨by fun_prop, by
    --> ⊢ Measure.map (fun g => (g A, g B)) hp = ha.prod ha
    rw [(ProbabilityTheory.indepFun_iff_map_prod_eq_prod_map_map (measurable_pi_apply A).aemeasurable (measurable_pi_apply B).aemeasurable).1
      ((ProbabilityTheory.iIndepFun_pi (μ := fun _ : Fin 13 => ha) (X := fun _ => id) fun _ => aemeasurable_id).indepFun ne)]
    --> ⊢ (Measure.map (fun f => f A) (Measure.pi fun x => ha)).prod (Measure.map (fun f => f B) (Measure.pi fun x => ha)) = ha.prod ha
    exact congrArg₂ _ (measurePreserving_eval _ A).map_eq (measurePreserving_eval _ B).map_eq⟩
  have i : Integrable (fun g : Rot × Rot => kr (Rn A - Rn B + g.1.1 u + g.2.1 (-v))) (ha.prod ha) := Continuous.integrable_of_hasCompactSupport (by fun_prop) (.of_compactSpace _)
  refine (i.hi.mp m).cg (fun g => congrArg kr (by simp; abel)) ?_
  --> ⊢ 1 / ‖Rn A - Rn B‖ = ∫ (x : ↥Rot × ↥Rot), kr (Rn A - Rn B + ↑x.1 u + ↑x.2 (-v)) ∂ha.prod ha
  have := Rn_far ne
  --> this : 5.90005 ≤ ‖Rn A - Rn B‖
  rw [integral_prod _ i, ← newton _ u (by linarith)]; congr 1; ext g
  --> g : ↥Rot
  --> ⊢ kr (Rn A - Rn B + ↑g u) = ∫ (y : ↥Rot), kr (Rn A - Rn B + ↑(g, y).1 u + ↑(g, y).2 (-v)) ∂ha
  have := norm_sub_le_norm_add (Rn A - Rn B) (g.1 u); rw [rot_n] at this
  --> this : ‖Rn A - Rn B‖ - ‖u‖ ≤ ‖Rn A - Rn B + ↑g u‖
  rw [kr_eq (by linarith)]; /-> ⊢ 1 / ‖Rn A - Rn B + ↑g u‖ = ∫ (y : ↥Rot), kr (Rn A - Rn B + ↑(g, y).1 u + ↑(g, y).2 (-v)) ∂ha -/ exact (newton _ _ (by rw [norm_neg]; linarith)).symm
lemma ki_eq (g) {A B} (ne : A ≠ B) {u v : Space} (hu : ‖u‖ ≤ 2.95) (hv : ‖v‖ ≤ 2.95) : ki g A B u v = 1/‖Rn A + (g A).1 u - (Rn B + (g B).1 v)‖ := kr_eq (by
  --> ⊢ 5e-5 ≤ ‖Rn A + ↑(g A) u - (Rn B + ↑(g B) v)‖
  rw [add_sub_add_comm]; /-> ⊢ 5e-5 ≤ ‖Rn A - Rn B + (↑(g A) u - ↑(g B) v)‖ -/ linarith [Rn_far ne, norm_sub_le_norm_add (Rn A - Rn B) ((g A).1 u - (g B).1 v), norm_sub_le ((g A).1 u) ((g B).1 v), rot_n (g A) u, rot_n (g B) v])
def Wi (g : Fin 13 → Rot) (y : Fin 13 → Cf 10) : ℝ := ∑ A, ∑ B ∈ univ.erase A, (1/2 * ∑ i, ∑ j, ki g A B (y A i) (y B j) - 10 * ∑ i, ki g A B (y A i) 0 + 50 * ki g A B 0 0)
lemma z295 : ‖(0:Space)‖ ≤ 2.95 := by norm_num
lemma Wi_ex {P : (Fin 13 → Cf 10) → ℝ} (c : Continuous P) (s : ∀ y, P y ≠ 0 → ∀ A i, ‖y A i‖ ≤ 2.95) : ∃ g v, v ≤ 0 ∧ HI volume (fun y => Wi g y * P y) v := by
  have cw : Continuous fun p : (Fin 13 → Rot) × (Fin 13 → Cf 10) => Wi p.1 p.2 * P p.2 := by unfold Wi ki; /-> ⊢ Continuous fun p => (∑ A, ∑ B ∈ univ.erase A, (1 / 2 * ∑ i, ∑ j, kr (Rn A + ↑(p.1 A) (p.2 A i) - (Rn B + ↑(p.1 B) (p.2 B j))) - 10 * ∑ i, kr (Rn A + ↑(p.1 A) (p.2 A i) - (Rn B + ↑(p.1 B) 0)) + 50 * kr (Rn A + ↑(p.1 A) 0 - (Rn B + ↑(p.1 B) 0)))) * P p.2 -/ fun_prop
  have o (g y) (k : y ∉ Metric.closedBall 0 2.95) : Wi g y * P y = 0 := mul_eq_zero_of_right _ (by_contra fun e => k (by simpa [pi_norm_le_iff_of_nonempty] using s y e))
  have i := cw.integrable_of_hasCompactSupport (μ := hp.prod volume) (.intro (isCompact_univ.prod (isCompact_closedBall 0 2.95)) fun p k => o _ _ fun h => k ⟨trivial, h⟩)
  --> i : Integrable (fun p => Wi p.1 p.2 * P p.2) (hp.prod volume)
  have z (y) : ∫ g, Wi g y * P y ∂hp = 0 := by
    by_cases e : P y = 0; /-> e : P y = 0 -/ simp [e]
    --> e : ¬P y = 0
    have s := s y e
    --> s : ∀ (A : Fin 13) (i : Fin 10), ‖y A i‖ ≤ 2.95
    rw [integral_mul_const]; refine mul_eq_zero_of_left ((HI.su fun A => HI.sum (univ.erase A) fun B h => have ne := (ne_of_mem_erase h).symm
      HI.cg (b := 0) ((((HI.su fun i => HI.su fun j => ki_hi ne (s A i) (s B j)).cm (1/2)).sub ((HI.su fun i => ki_hi ne (s A i) z295).cm 10)).add ((ki_hi ne z295 z295).cm 50)) (fun _ => rfl) (by simp; ring)).e.trans (by simp)) _
  obtain ⟨g, hg⟩ := exists_le_integral i.integral_prod_left
  --> g : Fin 13 → ↥Rot
  --> hg : ∫ (y : Fin 13 → Cf 10), Wi (g, y).1 (g, y).2 * P (g, y).2 ≤ ∫ (a : Fin 13 → ↥Rot), ∫ (y : Fin 13 → Cf 10), Wi (a, y).1 (a, y).2 * P (a, y).2 ∂hp
  rw [← integral_prod _ i, integral_prod_symm _ i] at hg; simp only [z, integral_zero] at hg
  --> hg : ∫ (y : Fin 13 → Cf 10), Wi g y * P y ≤ 0
  exact ⟨g, _, hg, ((cw.comp (Continuous.prodMk_right g)).integrable_of_hasCompactSupport (.intro (isCompact_closedBall 0 2.95) (o g))).hi⟩
lemma pot_split (g : Fin 13 → Rot) (y : Fin 13 → Cf 10) (s : ∀ A i, ‖y A i‖ ≤ 2.95) : pot (fun p : Fin 13 × Fin 10 => Rn p.1 + (g p.1).1 (y p.1 p.2)) =
    ∑ A, (1/2 * ∑ i, ∑ j, 1/‖y A i - y A j‖ - 10 * ∑ i, 1/‖y A i‖) + Wi g y := by
  simp only [pot, Wi, Fintype.sum_prod_type]; rw [← sum_sub_distrib, ← sum_add_distrib, ← sum_add_distrib]; sc A
  --> A : Fin 13;  a✝ : A ∈ univ
  --> ⊢ ∑ x, ∑ x_1, ∑ x_2, 1 / 2 * (1 / ‖Rn A + ↑(g A) (y A x) - (Rn x_1 + ↑(g x_1) (y x_1 x_2))‖) - ∑ x, ∑ x_1, 10 * (1 / ‖Rn A + ↑(g A) (y A x) - Rn x_1‖) + ∑ B, 50 / ‖Rn A - Rn B‖ = … - 10 * ∑ i, 1 / ‖y A i‖ + ∑ B ∈ univ.erase A, (1 / 2 * ∑ i, ∑ j, ki g A B (y A i) (y B j) - 10 * ∑ i, ki g A B (y A i) 0 + 50 * ki g A B 0 0)
  simp only [sum_comm (γ := Fin 10) (α := Fin 13)]
  --> ⊢ ∑ y_1, ∑ x, ∑ x_1, 1 / 2 * (1 / ‖Rn A + ↑(g A) (y A x) - (Rn y_1 + ↑(g y_1) (y y_1 x_1))‖) - ∑ y_1, ∑ x, 10 * (1 / ‖Rn A + ↑(g A) (y A x) - Rn y_1‖) + ∑ B, 50 / ‖Rn A - Rn B‖ = …
  rw [← sum_sub_distrib, ← sum_add_distrib, ← add_sum_erase _ _ (mem_univ A)]; refine congrArg₂ _ ?_ (sum_congr rfl fun B h => ?_)
  --> ⊢ ∑ x, ∑ x_1, 1 / 2 * (1 / ‖Rn A + ↑(g A) (y A x) - (Rn A + ↑(g A) (y A x_1))‖) - ∑ x, 10 * (1 / ‖Rn A + ↑(g A) (y A x) - Rn A‖) + 50 / ‖Rn A - Rn A‖ = …
  · simp [← map_sub, rot_n, mul_sum]
  --> B : Fin 13;  h : B ∈ univ.erase A
  --> ⊢ ∑ x, ∑ x_1, 1 / 2 * (1 / ‖Rn A + ↑(g A) (y A x) - (Rn B + ↑(g B) (y B x_1))‖) - ∑ x, 10 * (1 / ‖Rn A + ↑(g A) (y A x) - Rn B‖) + 50 / ‖Rn A - Rn B‖ = … + 50 * ki g A B 0 0
  · simp only [ki_eq g (ne_of_mem_erase h).symm, s, z295, map_zero, add_zero, mul_sum, mul_one_div]
lemma pot_perm {α β : Type} [Fintype α] [Fintype β] (σ : α ≃ β) (x : β → Space) : pot (x ∘ σ) = pot x := by
  simp only [pot, ← σ.sum_comp, comp]
lemma cs_of {n} {F : Cf n → ℝ} (R : Cf n) (h : ∀ x, F x ≠ 0 → ∀ i, ‖x i - R i‖ ≤ 2.95) : HasCompactSupport F :=
  .intro (isCompact_closedBall R 2.95) fun x k => by_contra fun e => k (mem_closedBall_iff_norm.2 ((pi_norm_le_iff_of_nonneg (by norm_num)).2 (h x e)))
def bf {n} (E : ℝ) (F G : Cf n → ℝ) (x : Cf n) : ℝ := 1/2 * ∑ i, ∑ k, pd i k F x * pd i k G x + pot x * (F x * G x) - E * (F x * G x)
lemma curry_mp : MeasurePreserving (fun (x : Fin 13 × Fin 10 → Space) A i => x (A,i)) volume volume := by
  refine MeasurePreserving.symm (MeasurableEquiv.curry (Fin 13) (Fin 10) Space).symm ⟨by fun_prop, (Measure.pi_eq fun s _ => ?_).symm⟩
  --> s : Fin 13 × Fin 10 → Set Space;  x✝ : ∀ (i : Fin 13 × Fin 10), MeasurableSet (s i)
  --> ⊢ (Measure.map (⇑(MeasurableEquiv.curry (Fin 13) (Fin 10) Space).symm) volume) (Set.univ.pi s) = ∏ i, volume (s i)
  rw [MeasurableEquiv.map_apply, show (MeasurableEquiv.curry (Fin 13) (Fin 10) Space).symm ⁻¹' Set.univ.pi s = Set.univ.pi fun A => Set.univ.pi fun i => s (A,i) by ext; /-> x✝ : Fin 13 → Fin 10 → Space  ⊢ x✝ ∈ … ↔ x✝ ∈ … -/ simp [MeasurableEquiv.coe_curry_symm]]
  --> ⊢ volume (Set.univ.pi fun A => Set.univ.pi fun i => s (A, i)) = ∏ i, volume (s i)
  simp only [volume_pi_pi, Fintype.prod_prod_type]
lemma dd_rot (g : Space ≃ₗᵢ[ℝ] Space) {F : Space → ℝ} (h : Differentiable ℝ F) (c : ℝ) (R y) : ∑ k, dd k (fun y => F (g (y - R)) * c) y^2 = (∑ k, dd k F (g (y - R))^2) * c^2 := by
  have a := (((h _).hasFDerivAt.comp y (g.hasFDerivAt.comp y ((hasFDerivAt_id y).sub_const R))).mul_const c).fderiv
  --> a : fderiv ℝ (fun y => (F ∘ ⇑g ∘ fun x => id x - R) y * c) y = c • fderiv ℝ F ((⇑g ∘ fun x => id x - R) y) ∘SL ↑↑g ∘SL ContinuousLinearMap.id ℝ Space
  have b := ((EuclideanSpace.basisFun (Fin 3) ℝ).norm_dual (fderiv ℝ F (g (y-R)))).symm.trans (((EuclideanSpace.basisFun (Fin 3) ℝ).map g).norm_dual _)
  --> b : ∑ i, (fderiv ℝ F (g (y - R))) ((EuclideanSpace.basisFun (Fin 3) ℝ) i) ^ 2 = ∑ i, (fderiv ℝ F (g (y - R))) (((EuclideanSpace.basisFun (Fin 3) ℝ).map g) i) ^ 2
  simp only [comp, id] at a; simp at b
  --> a : fderiv ℝ (fun y => F (g (y - R)) * c) y = c • fderiv ℝ F (g (y - R)) ∘SL …
  --> b : ∑ x, (fderiv ℝ F (g y - g R)) (EuclideanSpace.single x 1) ^ 2 = ∑ x, (fderiv ℝ F (g y - g R)) (g (EuclideanSpace.single x 1)) ^ 2
  simp only [dd, a]; /-> ⊢ ∑ x, (c • fderiv ℝ F (g (y - R)) ∘SL ↑↑g ∘SL ContinuousLinearMap.id ℝ Space) (ee x) ^ 2 = (∑ k, (fderiv ℝ F (g (y - R))) (ee k) ^ 2) * c ^ 2 -/ simp [b, mul_pow, ← mul_sum, mul_comm]
lemma cluster {E} (h : Atom E) : ∃ (P : Cf 130 → ℝ) (cl : Fin 130 → Fin 13), ContDiff ℝ (⊤:ℕ∞) P ∧ (∀ x, P x ≠ 0 → ∀ i, ‖x i - Rn (cl i)‖ ≤ 2.95) ∧
    (∀ i j, i ≠ j → (i.1 < 65 ↔ j.1 < 65) → cl i = cl j → ∀ x, P (x ∘ Equiv.swap i j) = -P x) ∧ ∫ x, bf (13*E) P P x < 0 := by
  obtain ⟨F, s, sm, su, s5, an, lt⟩ := h
  --> F : Cf 10 → ℝ;  s : Fin 10 → Fin 2;  sm : ContDiff ℝ (↑⊤) F
  --> su : ∀ (x : Cf 10), F x ≠ 0 → ∀ (i : Fin 10), ‖x i‖ ≤ 2.95;  s5 : ∑ i, ↑(s i) = 5
  --> an : ∀ (i j : Fin 10), i ≠ j → s i = s j → ∀ (x : Fin 10 → Space), F (x ∘ ⇑(Equiv.swap i j)) = -F x
  --> lt : ∫ (x : Cf 10), ead E F x < 0
  obtain ⟨e, he⟩ : ∃ e : Fin 13 × Fin 10 ≃ Fin 130, ∀ p, (e p).1 < 65 ↔ s p.2 = 1 := by
    have : Fintype.card {p : Fin 13 × Fin 10 // s p.2 = 1} = Fintype.card {i : Fin 130 // i.1 < 65} := by
      rw [show Fintype.card {i : Fin 130 // i.1 < 65} = 65 by decide +kernel, Fintype.card_subtype, card_filter, Fintype.sum_prod_type]
      --> ⊢ (∑ x, ∑ y, if s (x, y).2 = 1 then 1 else 0) = 65
      simp only [show ∀ t : Fin 2, (if t = 1 then 1 else 0) = t.1 by decide, s5]; /-> ⊢ ∑ x, 5 = 65 -/ simp
    let a := Fintype.equivOfCardEq this
    let b : {p : Fin 13 × Fin 10 // ¬s p.2 = 1} ≃ {i : Fin 130 // ¬i.1 < 65} := Fintype.equivOfCardEq (by rw [Fintype.card_subtype_compl, Fintype.card_subtype_compl, this]; /-> ⊢ Fintype.card (Fin 13 × Fin 10) - Fintype.card { i // ↑i < 65 } = Fintype.card (Fin 130) - Fintype.card { x // ↑x < 65 } -/ simp)
    refine ⟨((Equiv.sumCompl _).symm.trans (a.sumCongr b)).trans (Equiv.sumCompl _), fun p => ?_⟩
    --> p : Fin 13 × Fin 10
    --> ⊢ ↑((((Equiv.sumCompl fun a => s a.2 = 1).symm.trans (a.sumCongr b)).trans (Equiv.sumCompl fun i => ↑i < 65)) p) < 65 ↔ s p.2 = 1
    clear_value a b
    by_cases h : s p.2 = 1
    --> h : s p.2 = 1
    · simpa [Equiv.sumCompl_symm_apply_of_pos (p := fun p : Fin 13 × Fin 10 => s p.2 = 1) h, h] using (a ⟨p,h⟩).2
    --> h : ¬s p.2 = 1
    · simpa [Equiv.sumCompl_symm_apply_of_neg (p := fun p : Fin 13 × Fin 10 => s p.2 = 1) h, h] using (b ⟨p,h⟩).2
  have cF := sm.continuous; have dF := sm.differentiable (by simp)
  --> cF : Continuous F;  dF : Differentiable ℝ F
  have su' (y : Fin 13 → Cf 10) (h : ∏ A, F (y A) ≠ 0) (A) := su _ (prod_ne_zero_iff.1 h A (mem_univ _))
  --> su' : ∀ (y : Fin 13 → Cf 10), ∏ A, F (y A) ≠ 0 → ∀ (A : Fin 13) (i : Fin 10), ‖y A i‖ ≤ 2.95
  obtain ⟨g, v, v0, hv⟩ := Wi_ex (P := fun y => (∏ A, F (y A))^2) (by fun_prop) fun y h => su' y (by simpa using h)
  --> g : Fin 13 → ↥Rot;  v : ℝ;  v0 : v ≤ 0;  hv : HI volume (fun y => Wi g y * (∏ A, F (y A)) ^ 2) v
  let G (A) := (Unitary.linearIsometryEquiv (g A)).symm
  have gG (A x) : (g A).1 (G A x) = x := (Unitary.linearIsometryEquiv (g A)).apply_symm_apply x
  clear_value G
  let T (x : Cf 130) (A i) := G A (x (e (A,i)) - Rn A)
  have mT : MeasurePreserving T volume volume := (volume_preserving_pi fun A => volume_preserving_pi fun i : Fin 10 => (G A).measurePreserving.comp (measurePreserving_sub_right volume (Rn A))).comp (curry_mp.comp (perm_mp e))
  let P (x) := ∏ A, F (T x A)
  have sP : ContDiff ℝ (⊤:ℕ∞) P := contDiff_prod fun A _ => sm.comp (contDiff_pi.2 fun i => (G A).contDiff.comp (by fun_prop))
  have eP (A x x') (h : ∀ B, B ≠ A → ∀ i, x' (e (B,i)) = x (e (B,i))) : P x' = F (T x' A) * ∏ B ∈ univ.erase A, F (T x B) :=
    (mul_prod_erase _ _ (mem_univ A)).symm.trans (congrArg _ (prod_congr rfl fun B k => by simp only [T, h B (ne_of_mem_erase k)]))
  refine ⟨P, fun i => (e.symm i).1, sP, fun x h i => by simpa only [T, LinearIsometryEquiv.norm_map, Prod.mk.eta, e.apply_symm_apply] using su' _ h (e.symm i).1 (e.symm i).2, fun i j ne a b x => ?_, ?_⟩
  --> i j : Fin 130;  ne : i ≠ j;  a : ↑i < 65 ↔ ↑j < 65
  --> b : (fun i => (e.symm i).1) i = (fun i => (e.symm i).1) j;  x : Fin 130 → Space
  --> ⊢ P (x ∘ ⇑(Equiv.swap i j)) = -P x
  · obtain ⟨⟨A, i⟩, rfl⟩ := e.surjective i; obtain ⟨⟨B, j⟩, rfl⟩ := e.surjective j
    --> A : Fin 13;  i : Fin 10;  B : Fin 13;  j : Fin 10;  ne : e (A, i) ≠ e (B, j)
    --> a : ↑(e (A, i)) < 65 ↔ ↑(e (B, j)) < 65
    --> b : (fun i => (e.symm i).1) (e (A, i)) = (fun i => (e.symm i).1) (e (B, j))
    --> ⊢ P (x ∘ ⇑(Equiv.swap (e (A, i)) (e (B, j)))) = -P x
    simp [he] at a b; subst b
    --> a : s i = 1 ↔ s j = 1;  ne : e (A, i) ≠ e (A, j)
    --> ⊢ P (x ∘ ⇑(Equiv.swap (e (A, i)) (e (A, j)))) = -P x
    rw [eP A x x (by simp), eP A x _ fun B h k => by simp [Equiv.swap_apply_def, h], ← neg_mul, ← an i j (by simpa using ne) (by omega)]
    --> ⊢ F (T … A) * ∏ B ∈ univ.erase A, F (T x B) = F (T x A ∘ ⇑(Equiv.swap i j)) * ∏ B ∈ univ.erase A, F (T x B)
    congr 2; funext k; simp only [T, comp]; congr 3; /-> k : Fin 10  ⊢ (Equiv.swap (e (A, i)) (e (A, j))) (e (A, k)) = e (A, (Equiv.swap i j) k) -/ exact (e.injective.comp (Prod.mk_right_injective A)).swap_apply i j k
  --> ⊢ ∫ (x : Cf 130), bf (13 * E) P P x < 0
  have ie : Integrable (ead E F) := .of_integral_ne_zero lt.ne
  have i2 : Integrable (F ·^2) := (Nice.of cF (cs_of 0 (by simpa using su))).sq.int
  have p2 : 0 < ∫ x, F x^2 := by
    obtain ⟨x, hx⟩ : ∃ x, F x ≠ 0 := by by_contra! h; /-> h : ∀ (x : Cf 10), F x = 0  ⊢ False -/ simp [funext h, ead, pd] at lt
    exact integral_pos_of_integrable_nonneg_nonzero (x := x) (by fun_prop) i2 (fun _ => sq_nonneg _) (by simpa)
  have a (A : Fin 13) : HI volume (fun y : Fin 13 → Cf 10 => ead E F (y A) * (∏ B ∈ univ.erase A, F (y B))^2) ((∫ x, ead E F x) * (∫ x, F x^2)^12) := by
    refine (HI.pi (w := fun B => if B = A then ead E F else (F ·^2)) fun B => by split <;> assumption).cg (fun y => ?_) ?_ <;> rw [← mul_prod_erase _ _ (mem_univ A), if_pos rfl] <;> congr 1
    --> y : Fin 13 → Cf 10
    --> ⊢ (∏ B ∈ univ.erase A, F (y B)) ^ 2 = ∏ x ∈ univ.erase A, (if x = A then ead E F else fun x => F x ^ 2) (y x)
    · rw [← prod_pow]; /-> ⊢ ∏ x ∈ univ.erase A, F (y x) ^ 2 = ∏ x ∈ univ.erase A, (if x = A then ead E F else fun x => F x ^ 2) (y x) -/ exact prod_congr rfl fun B h => by rw [if_neg (ne_of_mem_erase h)]
    --> ⊢ (∫ (x : Cf 10), F x ^ 2) ^ 12 = ∏ x ∈ univ.erase A, ∫ (y : Cf 10), (if x = A then ead E F else fun x => F x ^ 2) y
    · rw [prod_congr rfl fun B h => by rw [if_neg (ne_of_mem_erase h)]]; /-> ⊢ (∫ (x : Cf 10), F x ^ 2) ^ 12 = ∏ B ∈ univ.erase A, ∫ (y : Cf 10), F y ^ 2 -/ simp
  rw [(((HI.su a).add hv).mp mT).eq fun x => ?_]
  --> ⊢ ∑ i, (∫ (x : Cf 10), ead E F x) * (∫ (x : Cf 10), F x ^ 2) ^ 12 + v < 0
  · exact add_neg_of_neg_of_nonpos (sum_neg (fun _ _ => mul_neg_of_neg_of_pos lt (by positivity)) univ_nonempty) v0
  --> x : Cf 130
  --> ⊢ bf (13 * E) P P x = ∑ i, ead E F (T x i) * (∏ B ∈ univ.erase i, F (T x B)) ^ 2 + Wi g (T x) * (∏ A, F (T x A)) ^ 2
  have k (A i) : ∑ k, pd (e (A,i)) k P x^2 = (∑ k, pd i k F (T x A)^2) * (∏ B ∈ univ.erase A, F (T x B))^2 := by
    have u (y) : P (update x (e (A,i)) y) = F (update (T x A) i (G A (y - Rn A))) * ∏ B ∈ univ.erase A, F (T x B) := by
      rw [eP A x _ fun B h k => by simp [h]]; congr 2; funext k; /-> k : Fin 10  ⊢ T (update x (e (A, i)) y) A k = update (T x A) i ((G A) (y - Rn A)) k -/ by_cases h : k = i <;> simp [T, h]
    have := dd_rot (G A) (F := fun y => F (update (T x A) i y)) (dF.comp (contDiff_update 1 _ _).differentiable_one) (∏ B ∈ univ.erase A, F (T x B)) (Rn A) (x (e (A,i)))
    --> this : ∑ k, dd k (fun y => F (update (T x A) i ((G A) (y - Rn A))) * ∏ B ∈ univ.erase A, F (T x B)) (x (e (A, i))) ^ 2 = (∑ k, dd k (fun y => F (update (T x A) i y)) ((G A) (x (e (A, i)) - Rn A)) ^ 2) * (∏ B ∈ univ.erase A, F (T x B)) ^ 2
    simpa only [← u, pd_upd dF, pd_upd (sP.differentiable (by simp)), update_eq_self, show G A (x (e (A,i)) - Rn A) = T x A i from rfl] using this
  have p : pot x * P x^2 = (∑ A, (1/2 * ∑ i, ∑ j, 1/‖T x A i - T x A j‖ - 10 * ∑ i, 1/‖T x A i‖) + Wi g (T x)) * P x^2 := by
    by_cases h : P x = 0; /-> h : P x = 0 -/ simp [h]
    --> h : ¬P x = 0
    rw [← pot_split g _ (su' _ h), ← pot_perm e]; simp only [T, gG, add_sub_cancel]; /-> ⊢ pot (x ∘ ⇑e) * P x ^ 2 = (pot fun p => x (e (p.1, p.2))) * P x ^ 2 -/ rfl
  simp only [bf, ← pow_two, p, ← e.sum_comp, Fintype.sum_prod_type, k]
  --> ⊢ 1 / 2 * ∑ x_1, ∑ x_2, (∑ x_3, pd x_2 x_3 F (T x x_1) ^ 2) * (∏ B ∈ univ.erase x_1, F (T x B)) ^ 2 + (∑ A, (1 / 2 * ∑ i, ∑ j, 1 / ‖T x A i - T x A j‖ - 10 * ∑ i, 1 / ‖T x A i‖) + Wi g (T x)) * P x ^ 2 - 13 * E * P x ^ 2 = … + Wi g (T x) * (∏ B, F (T x B)) ^ 2
  rw [add_mul, ← add_assoc, add_sub_right_comm, show 13 * E = ∑ A : Fin 13, E by simp]; congr 1
  --> ⊢ … + (∑ A, …) * P x ^ 2 - (∑ A, E) * P x ^ 2 = …
  rw [mul_sum, sum_mul, sum_mul, ← sum_add_distrib, ← sum_sub_distrib]; sc A
  --> A : Fin 13;  a✝ : A ∈ univ
  --> ⊢ 1 / 2 * ∑ x_1, (∑ x_2, pd x_1 x_2 F (T x A) ^ 2) * (∏ B ∈ univ.erase A, F (T x B)) ^ 2 + … * P x ^ 2 - E * P x ^ 2 = ead E F (T x A) * (∏ B ∈ univ.erase A, F (T x B)) ^ 2
  simp only [eP A x x (by simp), ead, sum_sub_distrib, ← mul_sum, ← sum_mul]; /-> ⊢ 1 / 2 * ((∑ i, ∑ x_1, pd i x_1 F (T x A) ^ 2) * (∏ B ∈ univ.erase A, F (T x B)) ^ 2) + … * (F (T x A) * ∏ B ∈ univ.erase A, F (T x B)) ^ 2 - E * (F (T x A) * ∏ B ∈ univ.erase A, F (T x B)) ^ 2 = (1 / 2 * ∑ i, ∑ x_1, pd i x_1 F (T x A) ^ 2 - 10 * ((∑ i, 1 / ‖T x A i‖) * F (T x A) ^ 2) + 1 / 2 * ((∑ i, ∑ i_1, 1 / ‖T x A i - T x A i_1‖) * F (T x A) ^ 2) - E * F (T x A) ^ 2) * (∏ B ∈ univ.erase A, F (T x B)) ^ 2 -/ ring
lemma pd_perm {n} {F : Cf n → ℝ} (h : Differentiable ℝ F) (σ : Equiv.Perm (Fin n)) (i k x) : pd (σ i) k (fun x => F (x ∘ σ)) x = pd i k F (x ∘ σ) := by
  have := pd_upd (F := fun x : Cf n => F (x ∘ σ)) (h.comp (by unfold comp; fun_prop)) x (σ i) k (x (σ i))
  --> this : dd k (fun y => F (update x (σ i) y ∘ ⇑σ)) (x (σ i)) = pd (σ i) k (fun x => F (x ∘ ⇑σ)) (update x (σ i) (x (σ i)))
  simp only [update_comp_equiv, Equiv.symm_apply_apply, pd_upd h, update_eq_self] at this
  --> this : pd i k F (update (x ∘ ⇑σ) i (x (σ i))) = pd (σ i) k (fun x => F (x ∘ ⇑σ)) x
  exact this.symm.trans (congrArg _ (update_eq_self i (x ∘ σ)))
lemma upper {E} (h : Atom E) : ∃ F, (molecule 130 65 nuclei).IsState F ∧ (molecule 130 65 nuclei).energy F < 13 * E := by
  obtain ⟨P, cl, sm, su, an, lt⟩ := cluster h
  --> P : Cf 130 → ℝ;  cl : Fin 130 → Fin 13;  sm : ContDiff ℝ (↑⊤) P
  --> su : ∀ (x : Cf 130), P x ≠ 0 → ∀ (i : Fin 130), ‖x i - Rn (cl i)‖ ≤ 2.95
  --> an : ∀ (i j : Fin 130), i ≠ j → (↑i < 65 ↔ ↑j < 65) → cl i = cl j → ∀ (x : Fin 130 → Space), P (x ∘ ⇑(Equiv.swap i j)) = -P x
  --> lt : ∫ (x : Cf 130), bf (13 * E) P P x < 0
  suffices ∀ {n} (P : Cf n → ℝ) (cl : Fin n → Fin 13) (E : ℝ), ContDiff ℝ (⊤:ℕ∞) P → (∀ x, P x ≠ 0 → ∀ i, ‖x i - Rn (cl i)‖ ≤ 2.95) →
    (∀ i j : Fin n, i ≠ j → (i.1 < 65 ↔ j.1 < 65) → cl i = cl j → ∀ x, P (x ∘ Equiv.swap i j) = -P x) → ∫ x, bf E P P x < 0 →
    ∃ F : Cf n → ℝ, ContDiff ℝ (⊤:ℕ∞) F ∧ HasCompactSupport F ∧ Pauli 65 F ∧ ∫ x, bf E F F x < 0 by
    --> this : ∀ {n : ℕ} (P : Cf n → ℝ) (cl : Fin n → Fin 13) (E : ℝ), ContDiff ℝ (↑⊤) P → (∀ (x : Cf n), P x ≠ 0 → ∀ (i : Fin n), ‖x i - Rn (cl i)‖ ≤ 2.95) → (∀ (i j : Fin n), i ≠ j → (↑i < 65 ↔ ↑j < 65) → cl i = cl j → ∀ (x : Fin n → Space), P (x ∘ ⇑(Equiv.swap i j)) = -P x) → ∫ (x : Cf n), bf E P P x < 0 → ∃ F, ContDiff ℝ (↑⊤) F ∧ HasCompactSupport F ∧ Pauli 65 F ∧ ∫ (x : Cf n), bf E F F x < 0
    obtain ⟨F, sm, cs, pa, lt⟩ := this P cl _ sm su an lt
    --> F : Cf 130 → ℝ;  sm : ContDiff ℝ (↑⊤) F;  cs : HasCompactSupport F;  pa : Pauli 65 F
    --> lt : ∫ (x : Cf 130), bf (13 * E) F F x < 0
    have cF := sm.continuous
    --> cF : Continuous F
    have i2 : Integrable (F ·^2) := (Nice.of cF cs).sq.int
    have p2 : 0 < ∫ x, F x^2 := by
      obtain ⟨x, hx⟩ : ∃ x, F x ≠ 0 := by by_contra! h; /-> h : ∀ (x : Cf 130), F x = 0  ⊢ False -/ simp [funext h, bf, pd] at lt
      exact integral_pos_of_integrable_nonneg_nonzero (x := x) (by fun_prop) i2 (fun _ => sq_nonneg _) (by simpa)
    obtain ⟨c, c0, hc⟩ : ∃ c : ℝ, 0 < c ∧ c^2 * ∫ x, F x^2 = 1 := ⟨√(∫ x, F x^2)⁻¹, by positivity, by rw [Real.sq_sqrt (by positivity)]; /-> ⊢ (∫ (x : Cf 130), F x ^ 2)⁻¹ * ∫ (x : Cf 130), F x ^ 2 = 1 -/ field_simp⟩
    refine ⟨fun x => c * F x, ⟨contDiff_const.mul sm, cs.mul_left, fun i j a b x => by simp [pa i j a b], by simpa [mul_pow, integral_const_mul]⟩, ?_⟩
    --> ⊢ ((molecule 130 65 nuclei).energy fun x => c * F x) < 13 * E
    rw [en_eq, (((Integrable.of_integral_ne_zero lt.ne).hi.cm (c^2)).add ((i2.hi.cm (c^2)).cm (13*E))).eq fun x => ?_, hc]
    --> ⊢ (c ^ 2 * ∫ (x : Cf 130), bf (13 * E) F F x) + 13 * E * 1 < 13 * E
    · linarith [mul_neg_of_pos_of_neg (pow_pos c0 2) lt]
    --> x : Cf 130
    --> ⊢ ∑ i, ∑ k, pd i k (fun x => c * F x) x ^ 2 / 2 + pot x * (c * F x) ^ 2 = c ^ 2 * bf (13 * E) F F x + 13 * E * (c ^ 2 * F x ^ 2)
    simp [bf, pd, fderiv_const_mul (sm.differentiable (by simp) x), mul_pow, ← sum_div, ← mul_sum, ← pow_two]; /-> ⊢ (c ^ 2 * ∑ i, ∑ i_1, (fderiv ℝ F x) (Pi.single i (ee i_1)) ^ 2) / 2 + pot x * (c ^ 2 * F x ^ 2) = c ^ 2 * (2⁻¹ * ∑ x_1, ∑ k, (fderiv ℝ F x) (Pi.single x_1 (ee k)) ^ 2 + pot x * F x ^ 2 - 13 * E * F x ^ 2) + 13 * E * (c ^ 2 * F x ^ 2) -/ ring
  clear * -; intro n P cl E sm su an lt
  --> n : ℕ;  P : Cf n → ℝ;  cl : Fin n → Fin 13
  --> su : ∀ (x : Cf n), P x ≠ 0 → ∀ (i : Fin n), ‖x i - Rn (cl i)‖ ≤ 2.95
  --> an : ∀ (i j : Fin n), i ≠ j → (↑i < 65 ↔ ↑j < 65) → cl i = cl j → ∀ (x : Fin n → Space), P (x ∘ ⇑(Equiv.swap i j)) = -P x
  --> lt : ∫ (x : Cf n), bf E P P x < 0
  let Q (σ : Equiv.Perm (Fin n)) (x : Cf n) := P (x ∘ σ)
  let sg (σ : Equiv.Perm (Fin n)) : ℝ := (Equiv.Perm.sign σ : ℤ)
  let S : Finset (Equiv.Perm (Fin n)) := {σ | ∀ i, (σ i).1 < 65 ↔ i.1 < 65}
  have sQ (σ) : ContDiff ℝ (⊤:ℕ∞) (Q σ) := sm.comp (contDiff_pi.2 fun i => contDiff_apply _ _ _)
  have dQ (σ) := (sQ σ).differentiable (by simp)
  --> dQ : ∀ (σ : Equiv.Perm (Fin n)), Differentiable ℝ (Q σ)
  have uQ (σ x) (h : Q σ x ≠ 0) (i) : ‖x i - Rn (cl (σ.symm i))‖ ≤ 2.95 := by simpa using su _ h (σ.symm i)
  have cQ (σ) := cs_of _ (uQ σ)
  --> cQ : ∀ (σ : Equiv.Perm (Fin n)), HasCompactSupport (Q σ)
  have ib (σ τ) : Integrable (bf E (Q σ) (Q τ)) :=
    have p (σ) := pd_nice ((sQ σ).of_le (by simp)) (cQ σ)
    have m := (Nice.of (sQ σ).continuous (cQ σ)).mul (.of (sQ τ).continuous (cQ τ))
    (((Nice.sum _ fun i => Nice.sum _ fun k => (p σ i k).mul (p τ i k)).cm _).int.add m.pot).sub (m.cm E).int
  have sw (i j : Fin n) (h : i.1 < 65 ↔ j.1 < 65) (k) : (Equiv.swap i j k).1 < 65 ↔ k.1 < 65 := (Equiv.apply_swap_eq_self (v := fun i : Fin n => i.1 < 65) (propext h) k).to_iff
  have inv (σ : Equiv.Perm (Fin n)) (a : ∀ i, (σ i).1 < 65 ↔ i.1 < 65) (b : ∀ i, cl (σ i) = cl i) (x : Cf n) : P (x ∘ σ) = sg σ * P x := by
    induction hm : σ.support.card using Nat.strong_induction_on generalizing σ x with | _ m ih =>
    --> m : ℕ
    --> ih : ∀ m_1 < m, ∀ (σ : Equiv.Perm (Fin n)), (∀ (i : Fin n), ↑(σ i) < 65 ↔ ↑i < 65) → (∀ (i : Fin n), cl (σ i) = cl i) → ∀ (x : Cf n), #σ.support = m_1 → P (x ∘ ⇑σ) = sg σ * P x
    --> hm : #σ.support = m
    by_cases e : ∀ i, σ i = i; /-> e : ∀ (i : Fin n), σ i = i -/ simp [show σ = 1 from Equiv.ext e, sg]
    --> e : ¬∀ (i : Fin n), σ i = i
    obtain ⟨i, e⟩ := not_forall.1 e
    --> i : Fin n;  e : ¬σ i = i
    have := ih _ (hm ▸ Equiv.Perm.card_support_swap_mul e) (Equiv.swap i (σ i) * σ) (fun k => (sw _ _ (a i).symm _).trans (a k)) (fun k => (Equiv.apply_swap_eq_self (b i).symm _).trans (b k)) (x ∘ Equiv.swap i (σ i)) rfl
    --> this : P ((x ∘ ⇑(Equiv.swap i (σ i))) ∘ ⇑(Equiv.swap i (σ i) * σ)) = sg (Equiv.swap i (σ i) * σ) * P (x ∘ ⇑(Equiv.swap i (σ i)))
    rw [an _ _ (Ne.symm e) (a i).symm (b i).symm] at this
    --> this : P ((x ∘ ⇑(Equiv.swap i (σ i))) ∘ ⇑(Equiv.swap i (σ i) * σ)) = sg (Equiv.swap i (σ i) * σ) * -P x
    simpa [sg, comp_def, Ne.symm e] using this
  have dg (σ) : ∫ x, bf E (Q σ) (Q σ) x < 0 := by
    refine lt_of_eq_of_lt ?_ lt
    --> ⊢ ∫ (x : Cf n), bf E (Q σ) (Q σ) x = ∫ (x : Cf n), bf E P P x
    rw [← perm_int σ (bf E P P)]; congr 1; ext x; rw [bf, ← Equiv.sum_comp σ]; /-> x : Cf n  ⊢ 1 / 2 * ∑ i, ∑ k, pd (σ i) k (Q σ) x * pd (σ i) k (Q σ) x + pot x * (Q σ x * Q σ x) - E * (Q σ x * Q σ x) = bf E P P (x ∘ ⇑σ) -/ simp only [bf, Q, pd_perm (sm.differentiable (by simp)), pot_perm]
  have le (σ) (hσ : σ ∈ S) (τ) (hτ : τ ∈ S) : sg σ * sg τ * ∫ x, bf E (Q σ) (Q τ) x ≤ 0 := by
    simp only [S, mem_filter, mem_univ, true_and] at hσ hτ
    --> hσ : ∀ (i : Fin n), ↑(σ i) < 65 ↔ ↑i < 65;  hτ : ∀ (i : Fin n), ↑(τ i) < 65 ↔ ↑i < 65
    by_cases e : ∀ i, cl (σ.symm i) = cl (τ.symm i)
    --> e : ∀ (i : Fin n), cl ((Equiv.symm σ) i) = cl ((Equiv.symm τ) i)
    · have : Q τ = fun x => sg σ * sg τ * Q σ x := funext fun x => by
        --> x : Cf n  ⊢ Q τ x = sg σ * sg τ * Q σ x
        simpa [sg, Q, comp_def] using inv (σ⁻¹ * τ) (fun i => by rw [← hσ]; simpa using hτ i) (by simp [e]) (x ∘ σ)
      rw [((ib σ σ).hi.cm (sg σ * sg τ)).eq fun x => ?_, ← mul_assoc]
      --> ⊢ sg σ * sg τ * (sg σ * sg τ) * ∫ (x : Cf n), bf E (Q σ) (Q σ) x ≤ 0
      · exact mul_nonpos_of_nonneg_of_nonpos (mul_self_nonneg _) (dg σ).le
      --> x : Cf n  ⊢ bf E (Q σ) (Q τ) x = sg σ * sg τ * bf E (Q σ) (Q σ) x
      rw [this]; generalize sg σ * sg τ = c; simp [bf, pd, fderiv_const_mul (dQ σ x), mul_left_comm _ c, ← mul_sum]; /-> c : ℝ  ⊢ c * (2⁻¹ * ∑ i, ∑ i_1, (fderiv ℝ (Q σ) x) (Pi.single i (ee i_1)) * (fderiv ℝ (Q σ) x) (Pi.single i (ee i_1))) + c * (pot x * (Q σ x * Q σ x)) - c * (E * (Q σ x * Q σ x)) = c * (2⁻¹ * ∑ i, ∑ k, (fderiv ℝ (Q σ) x) (Pi.single i (ee k)) * (fderiv ℝ (Q σ) x) (Pi.single i (ee k)) + pot x * (Q σ x * Q σ x) - E * (Q σ x * Q σ x)) -/ ring
    --> e : ¬∀ (i : Fin n), cl ((Equiv.symm σ) i) = cl ((Equiv.symm τ) i)
    obtain ⟨i, e⟩ := not_forall.1 e
    --> i : Fin n;  e : ¬cl ((Equiv.symm σ) i) = cl ((Equiv.symm τ) i)
    have t (σ x) (h : x ∈ tsupport (Q σ)) : ‖x i - Rn (cl (σ.symm i))‖ ≤ 2.95 :=
      closure_minimal (t := {x : Cf n | ‖x i - Rn (cl (σ.symm i))‖ ≤ 2.95}) (fun x h => uQ σ x h i) (isClosed_le (by fun_prop) continuous_const) h
    have this (x) : bf E (Q σ) (Q τ) x = 0 := by
      rcases not_and_or.1 fun h => e (Rn_one (t σ x h.1) (t τ x h.2)) with h | h <;> simp [bf, pd, fderiv_of_notMem_tsupport ℝ h, image_eq_zero_of_notMem_tsupport h]
    simp [this]
  refine ⟨fun x => ∑ σ ∈ S, sg σ * Q σ x, ContDiff.sum fun σ _ => contDiff_const.mul (sQ σ), ?_, fun i j ne h x => ?_, ?_⟩
  --> ⊢ HasCompactSupport fun x => ∑ σ ∈ S, sg σ * Q σ x
  · exact .intro (isCompact_iUnion cQ) fun x h => sum_eq_zero fun σ _ => mul_eq_zero_of_right _ (image_eq_zero_of_notMem_tsupport fun k => h (Set.mem_iUnion.2 ⟨σ, k⟩))
  --> i j : Fin n;  ne : i ≠ j;  h : ↑i < 65 ↔ ↑j < 65;  x : Fin n → Space
  --> ⊢ (fun x => ∑ σ ∈ S, sg σ * Q σ x) (x ∘ ⇑(Equiv.swap i j)) = -(fun x => ∑ σ ∈ S, sg σ * Q σ x) x
  · rw [← sum_neg_distrib]; /-> ⊢ (fun x => ∑ σ ∈ S, sg σ * Q σ x) (x ∘ ⇑(Equiv.swap i j)) = ∑ x_1 ∈ S, -(sg x_1 * Q x_1 x) -/ exact sum_equiv (Equiv.mulLeft (Equiv.swap i j)) (by simp [S, sw i j h]) fun σ _ => by simp [sg, Q, ne, comp_def]
  --> ⊢ ∫ (x : Cf n), bf E (fun x => ∑ σ ∈ S, sg σ * Q σ x) (fun x => ∑ σ ∈ S, sg σ * Q σ x) x < 0
  rw [(HI.sum S fun σ _ => HI.sum S fun τ _ => (ib σ τ).hi.cm (sg σ * sg τ)).eq fun x => ?_]
  --> ⊢ ∑ i ∈ S, ∑ i_1 ∈ S, sg i * sg i_1 * ∫ (x : Cf n), bf E (Q i) (Q i_1) x < 0
  · exact sum_neg (fun σ h => sum_neg' (le σ h) ⟨σ, h, by rw [show sg σ * sg σ = 1 by simpa using sign2 σ 1 1, one_mul]; exact dg σ⟩) ⟨1, by simp [S]⟩
  --> x : Cf n  ⊢ … = ∑ i ∈ S, ∑ i_1 ∈ S, sg i * sg i_1 * bf E (Q i) (Q i_1) x
  have this (i k) : pd i k (fun x => ∑ σ ∈ S, sg σ * Q σ x) x = lc S sg fun σ => pd i k (Q σ) x := by
    rw [pd, (HasFDerivAt.fun_sum fun σ _ => (dQ σ x).hasFDerivAt.const_mul _).fderiv]; /-> ⊢ (∑ i ∈ S, sg i • fderiv ℝ (Q i) x) (Pi.single i (ee k)) = lc S sg fun σ => pd i k (Q σ) x -/ simp [lc, pd]
  rw [bf]; simp only [this, show ∑ σ ∈ S, sg σ * Q σ x = lc S sg (Q · x) from rfl, lc_mul]; lcs; unfold qf bf; /-> ⊢ ∑ k ∈ S, ∑ j ∈ S, sg k * (fun k j => 1 / 2 * ∑ i, ∑ i_1, pd i i_1 (Q k) x * pd i i_1 (Q j) x + pot x * (Q k x * Q j x) - E * (Q k x * Q j x)) k j * sg j = ∑ i ∈ S, ∑ i_1 ∈ S, sg i * sg i_1 * (1 / 2 * ∑ i_2, ∑ k, pd i_2 k (Q i) x * pd i_2 k (Q i_1) x + pot x * (Q i x * Q i_1 x) - E * (Q i x * Q i_1 x)) -/ sr
end
end PartJ
section PartK
open MeasureTheory Finset
noncomputable section
lemma gs_orth (G u : ℕ → ℕ → ℝ) (sy : ∀ i j, G i j = G j i)
    (h : ∀ n k, u n k = (if n = k then 1 else 0) - ∑ m ∈ range n, (∑ j ∈ range 10, G n j * u m j) / qf (range 10) (u m) G * u m k)
    (p : ∀ n < 10, 0 < qf (range 10) (u n) G) : ∀ n < 10, ∀ m < 10, n ≠ m → ∑ i ∈ range 10, ∑ j ∈ range 10, u n i * G i j * u m j = 0 := by
  let B (n m) := ∑ i ∈ range 10, ∑ j ∈ range 10, u n i * G i j * u m j
  have s (n m) : B n m = B m n := by simp only [B]; rw [sum_comm]; sc i j; rw [sy]; /-> i : ℕ;  a✝¹ : i ∈ range 10;  j : ℕ;  a✝ : j ∈ range 10  ⊢ u n j * G i j * u m i = u m i * G i j * u n j -/ ring
  have k (n) : n < 10 → ∀ m < n, B n m = 0 := by
    induction n using Nat.strong_induction_on with | _ n ih =>
    --> ih : ∀ m < n, m < 10 → ∀ m_1 < m, B m m_1 = 0
    intro l m hm
    --> l : n < 10;  m : ℕ;  hm : m < n
    obtain ⟨c, hc⟩ : ∃ c : ℕ → ℝ, ∀ m, (∑ j ∈ range 10, G n j * u m j) / qf (range 10) (u m) G = c m := ⟨_, fun _ => rfl⟩
    have e : B n m = ∑ j ∈ range 10, G n j * u m j - ∑ k ∈ range n, c k * B k m := by
      simp only [B, h n, hc, sub_mul, sum_sub_distrib]; refine congrArg₂ _ (by simp [l]) ?_; ms; rw [c3]; /-> ⊢ ∑ c_1 ∈ range n, ∑ a ∈ range 10, ∑ b ∈ range 10, c c_1 * u c_1 a * G a b * u m b = ∑ x ∈ range n, ∑ x_1 ∈ range 10, ∑ i ∈ range 10, c x * (u x x_1 * G x_1 i * u m i) -/ sr
    rw [e, sum_eq_single_of_mem m (mem_range.2 hm) fun k hk ne => ?_, ← hc, sub_eq_zero]
    --> ⊢ ∑ j ∈ range 10, G n j * u m j = (∑ j ∈ range 10, G n j * u m j) / qf (range 10) (u m) G * B m m
    · exact (div_mul_cancel₀ _ (p m (by omega)).ne').symm
    --> k : ℕ;  hk : k ∈ range n;  ne : k ≠ m  ⊢ c k * B k m = 0
    simp at hk
    --> hk : k < n
    rcases ne.lt_or_gt with a | a
    --> a : k < m
    · rw [s, ih m hm (by omega) k a, mul_zero]
    --> a : m < k
    · rw [ih k hk (by omega) m a, mul_zero]
  exact fun n a m b ne => ne.lt_or_gt.elim (fun l => (s n m).trans (k m b n l)) (k n a m)
lemma zm (a b : ℝ) [Decidable (a = 0)] : (if a = 0 then 0 else a * b) = a * b := by split <;> simp [*]
lemma fl (p : Prop) [Decidable p] : (if p then 0 else 1 : ℕ) = 0 ↔ p := by simp
lemma fl1 (p : Prop) [Decidable p] : (if p then 1 else 0 : ℕ) = 1 ↔ p := by simp
lemma skp {p : Prop} [Decidable p] {a : ℝ} (h : p → a = 0) : (if p then 0 else a) = a := by split <;> simp [*]
lemma skq {p : Prop} [Decidable p] {a b : ℝ} (e : a = b) (h : p → b = 0) : (if p then 0 else a) = b := by split <;> simp [*]
lemma Psd.cg {n a b} (h : Psd n a) (e : ∀ i < n, ∀ j < n, a i j = b i j) : Psd n b := fun z => (h z).trans_eq (qf_cg fun i hi j hj => e i (mem_range.1 hi) j (mem_range.1 hj))
lemma pp_hi (n a b) (k : ℕ) : HI IR (fun r => r^k * (po n a r * po n b r)) (∑ d ∈ range n, ∑ e ∈ range n, a d * b e * rI (d+e+k)) :=
  (HI.sum _ fun d _ => HI.sum _ fun e _ => (rI_hi (d+e+k)).cm (a d * b e)).cg (fun r => by rw [po, po, sum_mul_sum]; ms; sr) rfl
namespace Numerics
lemma KM0 : 0 < KM := by norm_num [KM]
lemma KB0 : 0 < KB := by have := KM0; unfold KB KX; /-> this : 0 < KM  ⊢ 0 < KM ^ 2 * KM ^ 2 -/ positivity
lemma mom_eq (a b c) : mom a b c = KM * AV (mo a b c) := by
  have x (n) : fa n = dfa n := by induction n using Nat.twoStepInduction <;> rw [fa] <;> simp [dfa, *]
  have y (n) : fb n = dfb n := by induction n using Nat.twoStepInduction <;> rw [fb] <;> simp [dfb, *]; /-> a✝¹ : fb n✝ = dfb n✝;  a✝ : fb (n✝ + 1) = dfb (n✝ + 1)  ⊢ ↑n✝ + 2 + 1 = ↑n✝ + 3 ∨ dfb n✝ = 0 -/ norm_num [add_assoc]
  simp only [mom, AV_mo, x, y, mul_div_assoc]
def Y0 (a : ℕ) : PP := ∑ t ∈ range (nt a), yc a t • mo (ex a t 0) (ex a t 1) (ex a t 2)
def Y (a : ℕ) : PP := √(sq a) • Y0 a
lemma y1_eq (a x y z) : y1 a x y z = KM * AV (Y0 a * mo x y z) := by simp [y1, Y0, sum_mul, mo_mul, mom_eq]; ms; /-> ⊢ ∑ x_1 ∈ range (nt a), yc a x_1 * (KM * AV (mo (ex a x_1 0 + x) (ex a x_1 1 + y) (ex a x_1 2 + z))) = ∑ i ∈ range (nt a), KM * (yc a i * AV (mo (ex a i 0 + x) (ex a i 1 + y) (ex a i 2 + z))) -/ sr
lemma gK_eq (a b j i e) : gK a b j i e = KM * AV (Y0 a * Y0 b * mo e (i-e) (j-i)) := by
  rw [Y0.eq_1 b]; simp [gK, y1t, y1_eq, mul_sum, sum_mul, mul_assoc, mo_mul]; /-> ⊢ ∑ x ∈ range (nt b), yc b x * (KM * AV (Y0 a * mo (ex b x 0 + e) (ex b x 1 + (i - e)) (ex b x 2 + (j - i)))) = ∑ i_1 ∈ range (nt b), KM * (yc b i_1 * AV (Y0 a * mo (ex b i_1 0 + e) (ex b i_1 1 + (i - e)) (ex b i_1 2 + (j - i)))) -/ sr
def s4 (a b c d : ℕ) : ℝ := √(sq a) * √(sq b) * √(sq c) * √(sq d)
lemma AK_eq {k} (h : k < 15) (a b c d) : AK (po 15 (Pl k)) (Y a * Y c) (Y b * Y d) = s4 a b c d * AA k a b c d / KB := by
  have e (j) : Ap j a b c d = ∑ i ∈ range (j+1), ∑ e ∈ range (i+1), ch j i * ch i e * gK a c j i e * gK b d j i e := by
    refine skq (by sc i e; exact skp (by simp +contextual [gz])) fun h => sum_eq_zero fun i hi => sum_eq_zero fun e he => ?_
    --> h : ∑ i ∈ range (j + 1), ∑ e ∈ range (i + 1), gz a c j i e * gz b d j i e = 0;  i : ℕ
    --> hi : i ∈ range (j + 1);  e : ℕ;  he : e ∈ range (i + 1)
    --> ⊢ ch j i * ch i e * gK a c j i e * gK b d j i e = 0
    rcases mul_eq_zero.1 (sum_eq_zero_iff.1 (sum_eq_zero_iff.1 h i hi) e he) with h | h <;> simp [(fl _).1 h]
  have := KM0
  --> this : 0 < KM
  simp only [AK_po, AA, if_pos h, zm, e]; ms; sc j i e
  --> j : ℕ;  a✝² : j ∈ range 15;  i : ℕ;  a✝¹ : i ∈ range (j + 1);  e : ℕ;  a✝ : e ∈ range (i + 1)
  --> ⊢ Pl k j * (↑(j.choose i) * ↑(i.choose e) * AV (Y a * Y c * mo e (i - e) (j - i)) * AV (Y b * Y d * mo e (i - e) (j - i))) = s4 a b c d * (KX * (Pl k j * (ch j i * ch i e * gK a c j i e * gK b d j i e))) / KB
  simp [gK_eq, Y, ch, s4, KB, KX]; /-> ⊢ Pl k j * (↑(j.choose i) * ↑(i.choose e) * (√(sq c) * (√(sq a) * AV (Y0 a * Y0 c * mo e (i - e) (j - i)))) * (√(sq d) * (√(sq b) * AV (Y0 b * Y0 d * mo e (i - e) (j - i))))) = √(sq a) * √(sq b) * √(sq c) * √(sq d) * (KM ^ 2 * (Pl k j * (↑(j.choose i) * ↑(i.choose e) * (KM * AV (Y0 a * Y0 c * mo e (i - e) (j - i))) * (KM * AV (Y0 b * Y0 d * mo e (i - e) (j - i)))))) / (KM ^ 2 * KM ^ 2) -/ field_simp
def rf (b p : ℕ) := po 24 (rc b p)
lemma pc_eq (b p r) : (fun x => rf b p x * rf b r x) = po 47 (pc b p r) := by
  ext x; simp only [rf, po, pc]; rw [sum_mul_sum]; ms; conv_rhs => rw [← c3]
  --> x : ℝ
  --> ⊢ ∑ i ∈ range 24, ∑ j ∈ range 24, rc b p i * x ^ i * (rc b r j * x ^ j) = ∑ a ∈ range 24, ∑ b_1 ∈ range 24, ∑ c ∈ range 47, (if a + b_1 = c then rc b p a * rc b r b_1 else 0) * x ^ c
  refine sum_congr rfl fun d hd => sum_congr rfl fun e he => ?_
  --> d : ℕ;  hd : d ∈ range 24;  e : ℕ;  he : e ∈ range 24
  --> ⊢ rc b p d * x ^ d * (rc b r e * x ^ e) = ∑ c ∈ range 47, (if d + e = c then rc b p d * rc b r e else 0) * x ^ c
  simp at hd he; simp [show d+e < 47 by omega]; /-> hd : d < 24;  he : e < 24  ⊢ rc b p d * x ^ d * (rc b r e * x ^ e) = rc b p d * rc b r e * x ^ (d + e) -/ ring
lemma Rad_eq (b k p q r s) : Rad b k p q r s = (2*k+1)/2 * (TT (po 17 (uu b)) (po 15 (Pl k)) (po 47 (pc b p r)) (po 47 (pc b q s)) + TT (po 17 (uu b)) (po 15 (Pl k)) (po 47 (pc b q s)) (po 47 (pc b p r))) := by
  have m (p r a) : pc b (min p r) (max p r) a = pc b p r a := by
    rcases le_total p r with h | h <;> simp [h]
    --> h : r ≤ p  ⊢ pc b r p a = pc b p r a
    unfold pc; rw [sum_comm]; /-> ⊢ (∑ y ∈ range 24, ∑ x ∈ range 24, if x + y = a then rc b r x * rc b p y else 0) = ∑ d ∈ range 24, ∑ e ∈ range 24, if d + e = a then rc b p d * rc b r e else 0 -/ simp only [add_comm, mul_comm]
  have t (a e) : tI 17 (uu b) (Pl k) a e = ti b k a e := rfl
  trans ∑ e ∈ range 47, h0 b k p r e * pc b q s e
  --> ⊢ Rad b k p q r s = ∑ e ∈ range 47, h0 b k p r e * pc b q s e
  · refine ite_eq_right_iff.2 fun h => ?_
    --> h : pok b k p r = 1 ∧ pok b k q s = 1
    --> ⊢ Rd b k (pid b k p r) (pid b k q s) = ∑ e ∈ range 47, h0 b k p r e * pc b q s e
    simp only [pok, fl1] at h; /-> h : (pid b k p r < pn b k ∧ pa b k (pid b k p r) = min p r ∧ pb b k (pid b k p r) = max p r) ∧ pid b k q s < pn b k ∧ pa b k (pid b k q s) = min q s ∧ pb b k (pid b k q s) = max q s -/ simp only [Rd, h, h1, h0, m, and_self, if_true]
  --> ⊢ ∑ e ∈ range 47, h0 b k p r e * pc b q s e = …
  rw [TT_po, TT_po, sum_comm]; simp only [t, h0, ← sum_add_distrib]; ms; /-> ⊢ ∑ x ∈ range 47, ∑ i ∈ range 47, (2 * ↑k + 1) / 2 * (pc b p r i * (ti b k i x + ti b k x i)) * pc b q s x = ∑ x ∈ range 47, ∑ i ∈ range 47, (2 * ↑k + 1) / 2 * (pc b p r i * pc b q s x * ti b k i x + pc b q s x * pc b p r i * ti b k x i) -/ sr
lemma rf_z (p) : rf 1 p 2.95 = 0 := by
  have z (l n) : ∑ d ∈ range 24, v1 1 l n d * 2.95^d = 0 := by rw [sum_range_succ']; /-> ⊢ ∑ k ∈ range 23, v1 1 l n (k + 1) * 2.95 ^ (k + 1) + v1 1 l n 0 * 2.95 ^ 0 = 0 -/ simp [v1]
  simp only [rf, po, rc, sum_mul]; rw [sum_comm]; simp only [mul_assoc, ← mul_sum, z]; /-> ⊢ ∑ x ∈ range 10, gs 1 (p / 10) (p % 10) x / √(gn 1 (p / 10) (p % 10)) * 0 = 0 -/ simp
variable (F : Facts)
include F
lemma la8 (a) (h : a < 64) : la a < 8 := (F.1.1 a h).1
lemma ss {a} (h : a < 64) : √(sq a) * √(sq a) = sq a := Real.mul_self_sqrt (F.1.1 a h).2.1.le
lemma harm : Harm Y la := by
  obtain ⟨h1, h2, h3, h4⟩ := F.1
  --> h1 : ∀ a < 64, la a < 8 ∧ 0 < sq a ∧ ∀ t < nt a, ex a t 0 + ex a t 1 + ex a t 2 = la a
  --> h2 : ∀ a < 64, ∀ x < 8, ∀ y < 8, ∀ z < 8, ∑ t ∈ range (nt a), yc a t * (lp (ex a t 0) (ex a t 0 - 2) (ex a t 1) (ex a t 2) x y z + lp (ex a t 1) (ex a t 0) (ex a t 1 - 2) (ex a t 2) x y z + lp (ex a t 2) (ex a t 0) (ex a t 1) (ex a t 2 - 2) x y z) = 0
  --> h3 : ∀ a < 64, ∀ b < 64, sq a * gK a b 0 0 0 = if a = b then KM else 0
  --> h4 : ∀ x < 3, ∀ y < 3, ∀ z < 3, ∑ a ∈ range 64, sq a * y1 a x y z ^ 2 = KM * mom (x + x) (y + y) (z + z)
  have := KM0
  --> this : 0 < KM
  refine ⟨fun a h => ?_, fun a h => ?_, fun a h b k => ?_, fun x y z h => ?_⟩
  --> a : ℕ;  h : a < 64  ⊢ MvPolynomial.IsHomogeneous (Y a) (la a)
  · exact (MvPolynomial.homogeneousSubmodule _ ℝ _).smul_mem _ (sum_mem fun t ht => Submodule.smul_mem _ _ ((h1 a h).2.2 t (mem_range.1 ht) ▸ mo_hom ..))
  --> a : ℕ;  h : a < 64  ⊢ lap (Y a) = 0
  · have e : ∑ x ∈ range 8, ∑ y ∈ range 8, ∑ z ∈ range 8, _ • mo x y z = 0 := sum_eq_zero fun x hx => sum_eq_zero fun y hy => sum_eq_zero fun z hz =>
      smul_eq_zero_of_left (h2 a h x (mem_range.1 hx) y (mem_range.1 hy) z (mem_range.1 hz)) _
    --> e : ∑ x ∈ range 8, ∑ y ∈ range 8, ∑ z ∈ range 8, (∑ t ∈ range (nt a), yc a t * (lp (ex a t 0) (ex a t 0 - 2) (ex a t 1) (ex a t 2) x y z + lp (ex a t 1) (ex a t 0) (ex a t 1 - 2) (ex a t 2) x y z + lp (ex a t 2) (ex a t 0) (ex a t 1) (ex a t 2 - 2) x y z)) • mo x y z = 0
    rw [Y, map_smul]; refine smul_eq_zero_of_right _ (Eq.trans ?_ e)
    --> ⊢ lap (Y0 a) = ∑ x ∈ range 8, ∑ y ∈ range 8, ∑ z ∈ range 8, (∑ t ∈ range (nt a), yc a t * (lp (ex a t 0) (ex a t 0 - 2) (ex a t 1) (ex a t 2) x y z + lp (ex a t 1) (ex a t 0) (ex a t 1 - 2) (ex a t 2) x y z + lp (ex a t 2) (ex a t 0) (ex a t 1) (ex a t 2 - 2) x y z)) • mo x y z
    simp only [sum_smul, sum_comm (t := range (nt a)), Y0, map_sum]
    --> ⊢ ∑ x ∈ range (nt a), lap (yc a x • mo (ex a x 0) (ex a x 1) (ex a x 2)) = ∑ y ∈ range (nt a), ∑ x ∈ range 8, ∑ x_1 ∈ range 8, ∑ x_2 ∈ range 8, (yc a y * (lp (ex a y 0) (ex a y 0 - 2) (ex a y 1) (ex a y 2) x x_1 x_2 + lp (ex a y 1) (ex a y 0) (ex a y 1 - 2) (ex a y 2) x x_1 x_2 + lp (ex a y 2) (ex a y 0) (ex a y 1) (ex a y 2 - 2) x x_1 x_2)) • mo x x_1 x_2
    refine sum_congr rfl fun t ht => ?_
    --> t : ℕ;  ht : t ∈ range (nt a)
    --> ⊢ lap (yc a t • mo (ex a t 0) (ex a t 1) (ex a t 2)) = ∑ x ∈ range 8, ∑ x_1 ∈ range 8, ∑ x_2 ∈ range 8, (yc a t * (lp (ex a t 0) (ex a t 0 - 2) (ex a t 1) (ex a t 2) x x_1 x_2 + lp (ex a t 1) (ex a t 0) (ex a t 1 - 2) (ex a t 2) x x_1 x_2 + lp (ex a t 2) (ex a t 0) (ex a t 1) (ex a t 2 - 2) x x_1 x_2)) • mo x x_1 x_2
    have := (h1 a h).2.2 t (mem_range.1 ht); have := (h1 a h).1
    --> this✝ : ex a t 0 + ex a t 1 + ex a t 2 = la a;  this : la a < 8
    simp only [map_smul, lap_mo, mul_smul, ← smul_sum, add_smul, sum_add_distrib, lp, ite_and, ite_smul, zero_smul, sum_ite_irrel, sum_const_zero, sum_ite_eq, mem_range]
    repeat rw [if_pos (by omega)]
  --> a : ℕ;  h : a < 64;  b : ℕ;  k : b < 64  ⊢ AV (Y a * Y b) = if a = b then 1 else 0
  · have e := h3 a h b k
    --> e : sq a * gK a b 0 0 0 = if a = b then KM else 0
    simp only [gK_eq, mo, Nat.sub_self, pow_zero, mul_one] at e
    --> e : sq a * (KM * AV (Y0 a * Y0 b)) = if a = b then KM else 0
    simp only [Y, smul_mul_smul, map_smul, smul_eq_mul]
    --> ⊢ √(sq a) * √(sq b) * AV (Y0 a * Y0 b) = if a = b then 1 else 0
    split_ifs at e ⊢ with c
    --> c : a = b;  e : sq a * (KM * AV (Y0 a * Y0 b)) = KM  ⊢ √(sq a) * √(sq b) * AV (Y0 a * Y0 b) = 1
    · subst c; rw [ss F h]; /-> k : a < 64;  e : sq a * (KM * AV (Y0 a * Y0 a)) = KM  ⊢ sq a * AV (Y0 a * Y0 a) = 1 -/ exact mul_left_cancel₀ this.ne' (by linarith)
    --> c : ¬a = b;  e : sq a * (KM * AV (Y0 a * Y0 b)) = 0  ⊢ √(sq a) * √(sq b) * AV (Y0 a * Y0 b) = 0
    · simp [this.ne', (h1 a h).2.1.ne'] at e; /-> e : AV (Y0 a * Y0 b) = 0 -/ simp [e]
  --> x y z : ℕ;  h : x + y + z < 3  ⊢ ∑ i ∈ range 64, AV (Y i * mo x y z) ^ 2 = AV (mo x y z * mo x y z)
  · refine mul_left_cancel₀ (mul_pos this this).ne' ?_
    --> ⊢ KM * KM * ∑ i ∈ range 64, AV (Y i * mo x y z) ^ 2 = KM * KM * AV (mo x y z * mo x y z)
    rw [mul_assoc _ _ (AV _), mo_mul, ← mom_eq, ← h4 x (by omega) y (by omega) z (by omega), mul_sum]
    --> ⊢ ∑ i ∈ range 64, KM * KM * AV (Y i * mo x y z) ^ 2 = ∑ a ∈ range 64, sq a * y1 a x y z ^ 2
    refine sum_congr rfl fun a ha => ?_
    --> a : ℕ;  ha : a ∈ range 64  ⊢ KM * KM * AV (Y a * mo x y z) ^ 2 = sq a * y1 a x y z ^ 2
    rw [← ss F (mem_range.1 ha)]; simp only [Y, y1_eq, smul_mul_assoc, map_smul, smul_eq_mul]; /-> ⊢ KM * KM * (√(sq a) * AV (Y0 a * mo x y z)) ^ 2 = √(sq a) * √(sq a) * (KM * AV (Y0 a * mo x y z)) ^ 2 -/ ring
lemma leg : Leg Pl := fun m a j b => mul_left_cancel₀ KM0.ne' (by
  --> ⊢ KM * ∑ k ∈ range 15, (2 * ↑k + 1) * Pl k j * ∑ i ∈ range 15, Pl k i * hm (i + m) = KM * if j = m then 1 else 0
  rw [mul_ite, mul_one, mul_zero, ← F.2.1 m a j b]; simp only [hm]; ms; /-> ⊢ ∑ x ∈ range 15, ∑ i ∈ range 15, KM * ((2 * ↑x + 1) * Pl x j * (Pl x i * ((1 - (-1) ^ (i + m + 1)) / (2 * (↑(i + m) + 1))))) = ∑ x ∈ range 15, ∑ i ∈ range 15, (2 * ↑x + 1) * Pl x j * (Pl x i * (KM * (1 - (-1) ^ (i + m + 1)) / (2 * (↑(i + m) + 1)))) -/ sr)
lemma ww {j M} (h : j < 30) (k : M < nm j) : √(cw j M) * √(cw j M) = cw j M := Real.mul_self_sqrt (F.2.2.1.1 j h M k).1.le
def cp : Cp where
  l := la
  C := Cr
  nm := nm
  sg := par
  Nn := Nn
  n := bn
  p := bp
  q := bq
  wt := wt
  hl := la8 F
  sy j h M k a x b y := by simp only [Cr]; rw [(F.2.2.1.1 j h M k).2.1 a x b y]; /-> ⊢ √(cw j M) * √(sq b) * √(sq a) * ((-1) ^ par j * ci j M a b) = (-1) ^ par j * (√(cw j M) * √(sq a) * √(sq b) * ci j M a b) -/ ring
  or j hj M hM k hk N hN x hx y hy := by
    --> ⊢ (∑ a ∈ range 64, ∑ b ∈ range 64, if la a = x ∧ la b = y then Cr j M a b * Cr k N a b else 0) = if j = k ∧ M = N then Nn j x y else 0
    have ⟨p, _, e⟩ := F.2.2.1.1 j hj M hM
    --> p : 0 < cw j M;  left✝ : ∀ a < 64, ∀ b < 64, ci j M b a = (-1) ^ par j * ci j M a b
    --> e : ∀ k < 30, ∀ N < nm k, ∀ x < 8, ∀ y < 8, (cw j M * if czz j M k N = 0 then 0 else cov j M k N x y) = if j = k ∧ M = N then Nn j x y else 0
    replace e := e k hk N hN x hx y hy
    --> e : (cw j M * if czz j M k N = 0 then 0 else cov j M k N x y) = if j = k ∧ M = N then Nn j x y else 0
    rw [skp (a := cov j M k N x y) fun h => sum_eq_zero fun a ha => ite_eq_right_iff.2 fun _ => sum_eq_zero fun b hb => by
      --> h : czz j M k N = 0;  a : ℕ;  ha : a ∈ range 64;  x✝ : la a = x;  b : ℕ;  hb : b ∈ range 64
      --> ⊢ (if la b = y ∧ cz j M a b ≠ 0 then sq a * sq b * (ci j M a b * ci k N a b) else 0) = 0
      rcases mul_eq_zero.1 (sum_eq_zero_iff.1 (sum_eq_zero_iff.1 h a ha) b hb) with h | h <;> simp [(fl _).1 h]] at e
    --> e : cw j M * cov j M k N x y = if j = k ∧ M = N then Nn j x y else 0
    trans √(cw j M) * √(cw k N) * cov j M k N x y
    --> ⊢ … = √(cw j M) * √(cw k N) * cov j M k N x y
    · rw [cov, mul_sum]; refine sum_congr rfl fun a ha => ?_
      --> a : ℕ;  ha : a ∈ range 64
      --> ⊢ (∑ b ∈ range 64, …) = √(cw j M) * √(cw k N) * if la a = x then ∑ b ∈ range 64, if la b = y ∧ cz j M a b ≠ 0 then sq a * sq b * (ci j M a b * ci k N a b) else 0 else 0
      by_cases h : la a = x; swap; /-> h : ¬la a = x -/ simp [h]
      --> h : la a = x
      rw [if_pos h, mul_sum]; refine sum_congr rfl fun b hb => ?_
      --> b : ℕ;  hb : b ∈ range 64
      --> ⊢ (if la a = x ∧ la b = y then Cr j M a b * Cr k N a b else 0) = √(cw j M) * √(cw k N) * …
      by_cases g : la b = y; swap; /-> g : ¬la b = y -/ simp [g]
      --> g : la b = y
      by_cases z : ci j M a b = 0; /-> z : ci j M a b = 0 -/ simp [z, Cr]
      --> z : ¬ci j M a b = 0
      rw [if_pos ⟨h, g⟩, if_pos ⟨g, by simpa [cz]⟩, ← ss F (mem_range.1 ha), ← ss F (mem_range.1 hb)]; unfold Cr; /-> ⊢ √(cw j M) * √(sq a) * √(sq b) * ci j M a b * (√(cw k N) * √(sq a) * √(sq b) * ci k N a b) = √(cw j M) * √(cw k N) * (√(sq a) * √(sq a) * (√(sq b) * √(sq b)) * (ci j M a b * ci k N a b)) -/ ring
    --> ⊢ √(cw j M) * √(cw k N) * cov j M k N x y = if j = k ∧ M = N then Nn j x y else 0
    split_ifs at e ⊢ with c
    --> c : j = k ∧ M = N;  e : cw j M * cov j M k N x y = Nn j x y
    --> ⊢ √(cw j M) * √(cw k N) * cov j M k N x y = Nn j x y
    · obtain ⟨rfl, rfl⟩ := c; /-> hk : j < 30;  hN : M < nm j;  e : cw j M * cov j M j M x y = Nn j x y  ⊢ √(cw j M) * √(cw j M) * cov j M j M x y = Nn j x y -/ rwa [ww F hj hM]
    --> c : ¬(j = k ∧ M = N);  e : cw j M * cov j M k N x y = 0
    --> ⊢ √(cw j M) * √(cw k N) * cov j M k N x y = 0
    · rw [(mul_eq_zero.1 e).resolve_left p.ne', mul_zero]
  pq := F.2.2.1.2.1
  cv := F.2.2.1.2.2
lemma Tq_eq {j} (h : j < 30) (a b c d) : ∑ M ∈ range (nm j), Cr j M a b * Cr j M c d = s4 a b c d * Tq j a b c d := by
  rw [Tq, skp fun h => sum_eq_zero fun M hM => by rcases mul_eq_zero.1 (sum_eq_zero_iff.1 h M hM) with h | h <;> simp [(fl _).1 h], mul_sum]
  --> ⊢ … = ∑ i ∈ range (nm j), s4 a b c d * (cw j i * ci j i a b * ci j i c d)
  refine sum_congr rfl fun M hM => ?_
  --> M : ℕ;  hM : M ∈ range (nm j)
  --> ⊢ Cr j M a b * Cr j M c d = s4 a b c d * (cw j M * ci j M a b * ci j M c d)
  rw [← ww F h (mem_range.1 hM)]; unfold Cr s4; /-> ⊢ √(cw j M) * √(sq a) * √(sq b) * ci j M a b * (√(cw j M) * √(sq c) * √(sq d) * ci j M c d) = √(sq a) * √(sq b) * √(sq c) * √(sq d) * (√(cw j M) * √(cw j M) * ci j M a b * ci j M c d) -/ ring
lemma reco (x) (hx : x < 34) {A : ℕ → ℕ → ℕ → ℕ → ℝ} (h : ∀ a < 64, ∀ b < 64, ∀ c d, A a b c d = s4 a b c d * AA x a b c d / KB) : (cp F).Rec A fun j p q r s => co p q r s j x := by
  intro a ha b hb c hc d hd
  --> a : ℕ;  ha : a < 64;  b : ℕ;  hb : b < 64;  c : ℕ;  hc : c < 64;  d : ℕ;  hd : d < 64
  --> ⊢ A a b c d = ∑ j ∈ range 30, (fun j p q r s => co p q r s j x) j ((cp F).l a) ((cp F).l b) ((cp F).l c) ((cp F).l d) * ∑ M ∈ range ((cp F).nm j), (cp F).C j M a b * (cp F).C j M c d
  obtain ⟨f1, f2⟩ := F.2.2.2.1
  --> f1 : ∀ a < 64, ∀ b < 64, (∀ j < 15, ∀ i < j + 1, ∀ e < i + 1, gz a b j i e = 0 ∨ pcl a b = gcl j i e) ∧ ∀ j < 30, ∀ M < nm j, cz j M a b = 0 ∨ pcl a b = ccl j M
  --> f2 : ∀ a < 64, ∀ b < 64, ∀ c < 64, ∀ d < 64, pcl a b ≠ pcl c d ∧ pcl a c ≠ pcl b d ∧ pcl c a ≠ pcl b d ∨ rchk a b c d = 0
  rcases f2 a ha b hb c hc d hd with ⟨p1, p2, p3⟩ | f3
  --> p1 : pcl a b ≠ pcl c d;  p2 : pcl a c ≠ pcl b d;  p3 : pcl c a ≠ pcl b d
  · have tz {j a b c d} (hj : j < 30) (ha : a < 64) (hb : b < 64) (hc : c < 64) (hd : d < 64) (p : pcl a b ≠ pcl c d) : Tq j a b c d = 0 :=
      if_pos (sum_eq_zero fun M hM => mul_eq_zero.2 (by
        --> ha✝ : a✝ < 64;  hb✝ : b✝ < 64;  hc✝ : c✝ < 64;  hd✝ : d✝ < 64;  p1 : pcl a✝ b✝ ≠ pcl c✝ d✝
        --> p2 : pcl a✝ c✝ ≠ pcl b✝ d✝;  p3 : pcl c✝ a✝ ≠ pcl b✝ d✝;  j : ℕ;  hj : j < 30;  p : pcl a b ≠ pcl c d
        --> M : ℕ;  hM : M ∈ range (nm j)  ⊢ cz j M a b = 0 ∨ cz j M c d = 0
        have := (f1 a ha b hb).2 j hj M (mem_range.1 hM); have := (f1 c hc d hd).2 j hj M (mem_range.1 hM); /-> this✝ : cz j M a b = 0 ∨ pcl a b = ccl j M;  this : cz j M c d = 0 ∨ pcl c d = ccl j M -/ omega))
    have az (j) (hj : j < 15) : Ap j a b c d = 0 := if_pos (sum_eq_zero fun i hi => sum_eq_zero fun e he => mul_eq_zero.2 (by
      --> j : ℕ;  hj : j < 15;  i : ℕ;  hi : i ∈ range (j + 1);  e : ℕ;  he : e ∈ range (i + 1)
      --> ⊢ gz a c j i e = 0 ∨ gz b d j i e = 0
      have := (f1 a ha c hc).1 j hj i (mem_range.1 hi) e (mem_range.1 he); have := (f1 b hb d hd).1 j hj i (mem_range.1 hi) e (mem_range.1 he); /-> this✝ : gz a c j i e = 0 ∨ pcl a c = gcl j i e;  this : gz b d j i e = 0 ∨ pcl b d = gcl j i e -/ omega))
    have z : AA x a b c d = 0 := by
      rw [AA, sum_eq_zero fun j hj => by simp [az j (mem_range.1 hj)], A2, tz (by omega) hc ha hb hd p3, if_neg (show ¬(a = c ∧ b = d) by rintro ⟨rfl, rfl⟩; exact p1 rfl)]; /-> ⊢ (if x < 15 then KX * 0 else if x < 33 then KB * 0 else 0) = 0 -/ simp
    rw [h a ha b hb, z, sum_eq_zero fun j hj => by simp only [cp, Tq_eq F (mem_range.1 hj), tz (mem_range.1 hj) ha hb hc hd p1, mul_zero]]; /-> ⊢ s4 a b c d * 0 / KB = 0 -/ simp
  --> f3 : rchk a b c d = 0
  have e := (fl _).1 (sum_eq_zero_iff.1 f3 x (mem_range.2 hx))
  --> e : (if x < 15 then KX * if (∑ j ∈ range 15, if (fun j => Ap j a b c d) j = 0 then 0 else 1) = 0 then 0 else ∑ j ∈ range 15, Pl x j * (fun j => Ap j a b c d) j else A2 x a b c d) = if (∑ j ∈ range 30, if (fun j => Tq j a b c d) j = 0 then 0 else 1) = 0 then 0 else ∑ j ∈ range 30, cK (la a) (la b) (la c) (la d) x j * (fun j => Tq j a b c d) j
  simp only [] at e
  --> e : (if x < 15 then KX * if (∑ x ∈ range 15, if Ap x a b c d = 0 then 0 else 1) = 0 then 0 else ∑ x_1 ∈ range 15, Pl x x_1 * Ap x_1 a b c d else A2 x a b c d) = if (∑ x ∈ range 30, if Tq x a b c d = 0 then 0 else 1) = 0 then 0 else ∑ x_1 ∈ range 30, cK (la a) (la b) (la c) (la d) x x_1 * Tq x_1 a b c d
  rw [skp fun h => sum_eq_zero fun j hj => mul_eq_zero_of_right _ ((fl _).1 (sum_eq_zero_iff.1 h j hj))] at e
  --> e : (if x < 15 then KX * … else A2 x a b c d) = …
  rw [skp fun h => sum_eq_zero fun j hj => mul_eq_zero_of_right _ ((fl _).1 (sum_eq_zero_iff.1 h j hj))] at e
  --> e : (if x < 15 then KX * ∑ x_1 ∈ range 15, Pl x x_1 * Ap x_1 a b c d else A2 x a b c d) = ∑ x_1 ∈ range 30, cK (la a) (la b) (la c) (la d) x x_1 * Tq x_1 a b c d
  rw [h a ha b hb, AA]; simp only [zm]; rw [e, mul_sum, sum_div]
  --> ⊢ ∑ i ∈ range 30, s4 a b c d * (cK (la a) (la b) (la c) (la d) x i * Tq i a b c d) / KB = ∑ x_1 ∈ range 30, co ((cp F).l a) ((cp F).l b) ((cp F).l c) ((cp F).l d) x_1 x * ∑ M ∈ range ((cp F).nm x_1), (cp F).C x_1 M a b * (cp F).C x_1 M c d
  refine sum_congr rfl fun j hj => ?_
  --> j : ℕ;  hj : j ∈ range 30
  --> ⊢ s4 a b c d * (cK (la a) (la b) (la c) (la d) x j * Tq j a b c d) / KB = co ((cp F).l a) ((cp F).l b) ((cp F).l c) ((cp F).l d) j x * ∑ M ∈ range ((cp F).nm j), (cp F).C j M a b * (cp F).C j M c d
  simp only [cp, Tq_eq F (mem_range.1 hj), co]; /-> ⊢ … = cK (la a) (la b) (la c) (la d) x j / KB * (s4 a b c d * Tq j a b c d) -/ ring
def orb (b a n : ℕ) := nb (rf b (la a * 10 + n)) (Y a)
omit F in lemma orb_n (b a n) : Nice (orb b a n) := nb_nice (po_cont _ _) _
lemma orb_on {b a c n m} (hb : b < 2) (ha : a < 64) (hc : c < 64) (hn : n < 10) (hm : m < 10) : ∫ y, orb b a n y * orb b c m y = if a = c ∧ n = m then 1 else 0 := by
  refine ((nb_int (Y a) (Y c) (fun _ => 1) (((orb_n b a n).mul (orb_n b c m)).cm 1).int).eq fun _ => (one_mul _).symm).trans ?_
  --> ⊢ AV (Y a * Y c) * ∫ (r : ℝ), r ^ 2 * 1 * (rf b (la a * 10 + n) r * rf b (la c * 10 + m) r) ∂IR = if a = c ∧ n = m then 1 else 0
  rw [(harm F).on a ha c hc]
  --> ⊢ (if a = c then 1 else 0) * … = if a = c ∧ n = m then 1 else 0
  by_cases e : a = c; swap; /-> e : ¬a = c -/ simp [e]
  --> e : a = c
  subst e; simp only [if_true, true_and, one_mul, mul_one]
  --> hc : a < 64
  --> ⊢ ∫ (r : ℝ), r ^ 2 * (rf b (la a * 10 + n) r * rf b (la a * 10 + m) r) ∂IR = if n = m then 1 else 0
  have p := F.2.2.2.2.1 b hb _ (la8 F a ha)
  --> p : ∀ m < 10, 0 < gn b (la a) m
  generalize la a = l at *
  --> l : ℕ;  p : ∀ m < 10, 0 < gn b l m
  --> ⊢ ∫ (r : ℝ), r ^ 2 * (rf b (l * 10 + n) r * rf b (l * 10 + m) r) ∂IR = if n = m then 1 else 0
  have g : ∫ r, r^2 * (rf b (l*10+n) r * rf b (l*10+m) r) ∂IR = (∑ i ∈ range 10, ∑ j ∈ range 10, gs b l n i * Gm b l i j * gs b l m j) / (√(gn b l n) * √(gn b l m)) := by
    refine (pp_hi 24 _ _ 2).e.trans ?_
    --> ⊢ ∑ d ∈ range 24, ∑ e ∈ range 24, rc b (l * 10 + n) d * rc b (l * 10 + m) e * rI (d + e + 2) = …
    simp only [rc, show (l*10+n)/10 = l by omega, show (l*10+m)/10 = l by omega, show (l*10+n)%10 = n by omega, show (l*10+m)%10 = m by omega, sum_mul_sum, Gm, show ri = rI from rfl]
    --> ⊢ ∑ x ∈ range 24, ∑ x_1 ∈ range 24, (∑ i ∈ range 10, ∑ j ∈ range 10, gs b l n i / √(gn b l n) * v1 b l i x * (gs b l m j / √(gn b l m) * v1 b l j x_1)) * rI (x + x_1 + 2) = (∑ x ∈ range 10, ∑ x_1 ∈ range 10, (gs b l n x * ∑ x_2 ∈ range 24, ∑ x_3 ∈ range 24, v1 b l x x_2 * v1 b l x_1 x_3 * rI (x_2 + x_3 + 2)) * gs b l m x_1) / (√(gn b l n) * √(gn b l m))
    ms; rw [c4]; /-> ⊢ ∑ c ∈ range 10, ∑ d ∈ range 10, ∑ a ∈ range 24, ∑ b_1 ∈ range 24, gs b l n c / √(gn b l n) * v1 b l c a * (gs b l m d / √(gn b l m) * v1 b l d b_1) * rI (a + b_1 + 2) = ∑ x ∈ range 10, ∑ x_1 ∈ range 10, ∑ x_2 ∈ range 24, ∑ i ∈ range 24, gs b l n x * (v1 b l x x_2 * v1 b l x_1 i * rI (x_2 + i + 2)) * gs b l m x_1 / (√(gn b l n) * √(gn b l m)) -/ sr
  rw [g]; split_ifs with e
  --> e : n = m
  --> ⊢ (∑ i ∈ range 10, ∑ j ∈ range 10, gs b l n i * Gm b l i j * gs b l m j) / (√(gn b l n) * √(gn b l m)) = 1
  · subst e; rw [Real.mul_self_sqrt (p n hn).le]; /-> hm : n < 10;  g : ∫ (r : ℝ), r ^ 2 * (rf b (l * 10 + n) r * rf b (l * 10 + n) r) ∂IR = (∑ i ∈ range 10, ∑ j ∈ range 10, gs b l n i * Gm b l i j * gs b l n j) / (√(gn b l n) * √(gn b l n))  ⊢ (∑ i ∈ range 10, ∑ j ∈ range 10, gs b l n i * Gm b l i j * gs b l n j) / gn b l n = 1 -/ exact div_self (p n hn).ne'
  --> e : ¬n = m
  --> ⊢ (∑ i ∈ range 10, ∑ j ∈ range 10, gs b l n i * Gm b l i j * gs b l m j) / (√(gn b l n) * √(gn b l m)) = 0
  · rw [gs_orth (Gm b l) (gs b l) (fun i j => by unfold Gm; rw [sum_comm]; sc d e; rw [add_comm d e]; ring) (fun n k => by rw [gs]; rfl) p n hn m hm e, zero_div]
lemma VV_eq {t K} (hK : ∀ z, 0 < z → K z = po 17 (uu t) z / z) (iK : ∀ G : Space × Space → ℝ, Nice G → Integrable (fun p => K ‖p.1-p.2‖ * G p) (volume.prod volume)) (a c n m u v) {b d} (hb : b < 64) (hd : d < 64) :
    VV K (orb t a n) (orb t b m) (orb t c u) (orb t d v) = ∑ k ∈ range 15, s4 a b c d * AA k a b c d / KB * Rad t k (la a*10+n) (la b*10+m) (la c*10+u) (la d*10+v) := by
  have i := iK _ (((orb_n t a n).mul (orb_n t c u)).tens ((orb_n t b m).mul (orb_n t d v)))
  --> i : Integrable (fun p => K ‖p.1 - p.2‖ * (orb t a n p.1 * orb t c u p.1 * (orb t b m p.2 * orb t d v p.2))) (volume.prod volume)
  simp only [VV, orb, nb_mul, pc_eq] at i ⊢
  --> i : Integrable (fun p => K ‖p.1 - p.2‖ * (kap⁻¹ * ob (po 47 (pc t (la a * 10 + n) (la c * 10 + u))) (Y a * Y c) p.1 * (kap⁻¹ * ob (po 47 (pc t (la b * 10 + m) (la d * 10 + v))) (Y b * Y d) p.2))) (volume.prod volume)
  --> ⊢ ∫ (z : Space × Space), K ‖z.1 - z.2‖ * (kap⁻¹ * ob (po 47 (pc t (la a * 10 + n) (la c * 10 + u))) (Y a * Y c) z.1 * (kap⁻¹ * ob (po 47 (pc t (la b * 10 + m) (la d * 10 + v))) (Y b * Y d) z.2)) ∂volume.prod volume = …
  rw [two_int (leg F) (po_cont _ _) (po_cont _ _) (po_cont _ _) hK _ (((harm F).hom b hb).mul ((harm F).hom d hd)) (by linarith [la8 F b hb, la8 F d hd]) i]
  --> ⊢ ∑ k ∈ range 15, AK (po 15 (Pl k)) (Y a * Y c) (Y b * Y d) * ((2 * ↑k + 1) / 2 * (TT (po 17 (uu t)) (po 15 (Pl k)) … … + TT (po 17 (uu t)) (po 15 (Pl k)) (po 47 (pc t (la b * 10 + m) (la d * 10 + v))) (po 47 (pc t (la a * 10 + n) (la c * 10 + u))))) = …
  exact sum_congr rfl fun k hk => by rw [Rad_eq, AK_eq (mem_range.1 hk)]
end Numerics
end
end PartK
section PartL
open MeasureTheory Finset
noncomputable section
def GP (vb nn : ℕ → ℕ) (M : ℕ) (m : ℕ → ℕ) : Prop := ∑ A ∈ range 13, vb (m A) ≤ M ∧ ∀ A < 13, 25100 ≤ m A ∨ ∑ A ∈ range 13, vb (m A) ≤ nn (m A) + vb (m A)
lemma octant {vb nn M} (h : ∀ i < 387, ∀ j < 387, ∀ k < 387, GP vb nn M (gm i j k)) : ∀ i < 774, ∀ j < 774, ∀ k < 774, GP vb nn M (gm i j k) := by
  let r (s : Bool) (p : ℕ) := if s then 2-p else p
  have a (i) (l : i < 774) : ∃ s, ∃ e < 387, ∀ A k, gd i (px A k) = gd e (r s (px A k)) := by
    by_cases c : i < 387
    --> c : i < 387
    · exact ⟨false, i, c, fun _ _ => rfl⟩
    --> c : ¬i < 387
    · exact ⟨true, 773-i, by omega, fun A k => by have : px A k < 3 := Nat.mod_lt _ (by omega); simp only [r, gd, if_true]; /-> A k : ℕ  ⊢ i - (163 + 224 * px A k) + (163 + 224 * px A k - (i + 1)) = 773 - i - (163 + 224 * (2 - px A k)) + (163 + 224 * (2 - px A k) - (773 - i + 1)) -/ omega⟩
  intro i hi j hj k hk
  --> i : ℕ;  hi : i < 774;  j : ℕ;  hj : j < 774;  k : ℕ;  hk : k < 774
  obtain ⟨s, x, x1, x2⟩ := a i hi; obtain ⟨t, y, y1, y2⟩ := a j hj; obtain ⟨u, z, z1, z2⟩ := a k hk
  --> s : Bool;  x : ℕ;  x1 : x < 387;  x2 : ∀ (A k : ℕ), gd i (px A k) = gd x (r s (px A k));  t : Bool
  --> y : ℕ;  y1 : y < 387;  y2 : ∀ (A k : ℕ), gd j (px A k) = gd y (r t (px A k));  u : Bool;  z : ℕ
  --> z1 : z < 387;  z2 : ∀ (A k_1 : ℕ), gd k (px A k_1) = gd z (r u (px A k_1))
  have ⟨b, c⟩ := h x x1 y y1 z z1
  --> b : ∑ A ∈ range 13, vb (gm x y z A) ≤ M
  --> c : ∀ A < 13, 25100 ≤ gm x y z A ∨ ∑ A ∈ range 13, vb (gm x y z A) ≤ nn (gm x y z A) + vb (gm x y z A)
  obtain ⟨f, hf⟩ := Classical.axiomOfChoice ((by decide +kernel : ∀ s t u, ∀ A : Fin 13, ∃ B : Fin 13, px B 0 = r s (px A 0) ∧ px B 1 = r t (px A 1) ∧ px B 2 = r u (px A 2)) s t u)
  --> f : Fin 13 → Fin 13
  --> hf : ∀ (x : Fin 13), px (↑(f x)) 0 = r s (px (↑x) 0) ∧ px (↑(f x)) 1 = r t (px (↑x) 1) ∧ px (↑(f x)) 2 = r u (px (↑x) 2)
  have inj : f.Injective := fun A B e => (by decide +kernel : ∀ s t u, ∀ A B : Fin 13, r s (px A 0) = r s (px B 0) → r t (px A 1) = r t (px B 1) → r u (px A 2) = r u (px B 2) → A = B) s t u A B
    (by rw [← (hf A).1, e, (hf B).1]) (by rw [← (hf A).2.1, e, (hf B).2.1]) (by rw [← (hf A).2.2, e, (hf B).2.2])
  have e (A : Fin 13) : gm i j k A = gm x y z (f A) := by simp only [gm, hf, x2, y2, z2]
  have q : ∑ A ∈ range 13, vb (gm i j k A) = ∑ A ∈ range 13, vb (gm x y z A) := by
    simp only [sum_range, e]; /-> ⊢ ∑ x_1, vb (gm x y z ↑(f x_1)) = ∑ i, vb (gm x y z ↑i) -/ exact inj.bijective_of_finite.sum_comp fun A => vb (gm x y z A)
  rw [GP, q]; /-> ⊢ ∑ A ∈ range 13, vb (gm x y z A) ≤ M ∧ ∀ A < 13, 25100 ≤ gm i j k A ∨ ∑ A ∈ range 13, vb (gm x y z A) ≤ nn (gm i j k A) + vb (gm i j k A) -/ exact ⟨b, fun A l => by rw [e ⟨A, l⟩]; /-> A : ℕ;  l : A < 13  ⊢ 25100 ≤ gm x y z ↑(f ⟨A, l⟩) ∨ ∑ A ∈ range 13, vb (gm x y z A) ≤ nn (gm x y z ↑(f ⟨A, l⟩)) + vb (gm x y z ↑(f ⟨A, l⟩)) -/ exact c _ (f _).2⟩
namespace Numerics
lemma pe_eq (n c a b) : pe n c a b = ∑ k ∈ range n, (b-a)^(k+1) * |∑ d ∈ range n, c d * ch d (k+1) * a^(d-(k+1))| := rfl
variable (F : Facts)
include F
lemma gp0 {j} (h : j ∈ range 6) : 0 < gp 0 j ∧ 0 < gp 1 j ∧ 0 < gp 2 j ∧ 0 < gp 3 j := by
  and_intros <;> exact F.2.2.2.2.2.2.1.1 _ (by omega) j (mem_range.1 h)
lemma Wm {a b} (h : 0 ≤ a) (k : a ≤ b) : Wf b ≤ Wf a := sum_le_sum fun j hj => by have ⟨_, _, _, _⟩ := gp0 F hj; unfold gau; /-> left✝² : 0 < gp 0 j;  left✝¹ : 0 < gp 1 j;  left✝ : 0 < gp 2 j;  right✝ : 0 < gp 3 j  ⊢ gp 0 j * (Real.exp (-b ^ 2 / (gp 2 j + gp 2 j)) / ((gp 2 j + gp 2 j) * √(gp 2 j + gp 2 j))) ≤ gp 0 j * (Real.exp (-a ^ 2 / (gp 2 j + gp 2 j)) / ((gp 2 j + gp 2 j) * √(gp 2 j + gp 2 j))) -/ gcongr
lemma Pm {a b} (h : 0 ≤ a) (k : a ≤ b) : Pf b ≤ Pf a := sum_le_sum fun j hj => by have ⟨_, _, _, _⟩ := gp0 F hj; unfold gau; /-> left✝² : 0 < gp 0 j;  left✝¹ : 0 < gp 1 j;  left✝ : 0 < gp 2 j;  right✝ : 0 < gp 3 j  ⊢ gp 0 j * gp 1 j * (Real.exp (-b ^ 2 / (gp 2 j + gp 3 j)) / ((gp 2 j + gp 3 j) * √(gp 2 j + gp 3 j))) ≤ gp 0 j * gp 1 j * (Real.exp (-a ^ 2 / (gp 2 j + gp 3 j)) / ((gp 2 j + gp 3 j) * √(gp 2 j + gp 3 j))) -/ gcongr
lemma W0 (a) : 0 ≤ Wf a := sum_nonneg fun j hj => by have ⟨_, _, _, _⟩ := gp0 F hj; unfold gau; /-> left✝² : 0 < gp 0 j;  left✝¹ : 0 < gp 1 j;  left✝ : 0 < gp 2 j;  right✝ : 0 < gp 3 j  ⊢ 0 ≤ gp 0 j * (Real.exp (-a ^ 2 / (gp 2 j + gp 2 j)) / ((gp 2 j + gp 2 j) * √(gp 2 j + gp 2 j))) -/ positivity
lemma Pf0 (a) : 0 ≤ Pf a := sum_nonneg fun j hj => by have ⟨_, _, _, _⟩ := gp0 F hj; unfold gau; /-> left✝² : 0 < gp 0 j;  left✝¹ : 0 < gp 1 j;  left✝ : 0 < gp 2 j;  right✝ : 0 < gp 3 j  ⊢ 0 ≤ gp 0 j * gp 1 j * (Real.exp (-a ^ 2 / (gp 2 j + gp 3 j)) / ((gp 2 j + gp 3 j) * √(gp 2 j + gp 3 j))) -/ positivity
lemma vm : Antitone vf := fun a b h => sum_le_sum fun j hj => by
  --> ⊢ vc 0 j * Real.exp (-(vc 1 j * (max b 8.7025 - 8.7025))) ≤ vc 0 j * Real.exp (-(vc 1 j * (max a 8.7025 - 8.7025)))
  have k := F.2.2.2.2.2.2.1.2.1; have := k 0 (by omega) j (mem_range.1 hj); have := k 1 (by omega) j (mem_range.1 hj); /-> k : ∀ k < 2, ∀ j < 2, 0 ≤ vc k j;  this✝ : 0 ≤ vc 0 j;  this : 0 ≤ vc 1 j -/ gcongr
lemma nfm (s t) (a : 0 ≤ s) (b : s ≤ t) : nf s ≤ nf t := sum_le_sum fun j hj => by have := F.2.2.2.2.2.2.1.2.2.1 j (mem_range.1 hj); /-> this : 0 ≤ nc j  ⊢ nc j * s ^ j ≤ nc j * t ^ j -/ gcongr
lemma line {r : ℝ} (r0 : 0 ≤ r) : r * Wf r ≤ 1 ∧ (r ≤ 5.9 → 0 < po 16 Uc r ∧ r ≤ po 16 Uc r * (1 - r * Wf r)) ∧ (2.95 ≤ r → r ≤ 17 → 10/r - Pf r ≤ vf (r^2)) ∧ (5 ≤ r → 10/r - Pf r ≤ 0.03) ∧
    (r ≤ 2.95 → po 11 uc r + nf (r^2) + mu ≤ Pf r ∧ 0 ≤ po 11 uc r ∧ -6 ≤ r^2 * po 11 uc r - 10*r) := by
  obtain ⟨h1, h2⟩ := F.2.2.2.2.2.2.1.2.2.2
  --> h1 : ∑ j ∈ range 6, gp 0 j / √(gp 2 j + gp 2 j) ≤ 1000
  --> h2 : ∀ i < 3000000, cell (rr i) (rr (i + 1)) = 1
  rcases le_or_gt 1000 r with l | l
  --> l : 1000 ≤ r
  · refine ⟨?_, fun _ => by linarith, fun _ _ => by linarith, fun _ => ?_, fun _ => by linarith⟩
    --> ⊢ r * Wf r ≤ 1
    · have : r^2 * Wf r ≤ 1000 := by
        rw [Wf, mul_sum]; refine le_trans (sum_le_sum fun j hj => ?_) h1
        --> j : ℕ;  hj : j ∈ range 6
        --> ⊢ r ^ 2 * (gp 0 j * gau (gp 2 j + gp 2 j) (r ^ 2)) ≤ gp 0 j / √(gp 2 j + gp 2 j)
        have ⟨_, _, p, _⟩ := gp0 F hj; have t0 := add_pos p p
        --> left✝¹ : 0 < gp 0 j;  left✝ : 0 < gp 1 j;  p : 0 < gp 2 j;  right✝ : 0 < gp 3 j
        --> t0 : 0 < gp 2 j + gp 2 j
        generalize gp 2 j + gp 2 j = t at *
        --> t : ℝ;  t0 : 0 < t  ⊢ r ^ 2 * (gp 0 j * gau t (r ^ 2)) ≤ gp 0 j / √t
        have : r^2/t * Real.exp (-(r^2/t)) ≤ 1 := (Real.mul_exp_neg_le_exp_neg_one _).trans (by simp)
        refine le_trans (le_of_eq ?_) (mul_le_of_le_one_right (by positivity) this); unfold gau; rw [neg_div]; /-> ⊢ r ^ 2 * (gp 0 j * (Real.exp (-(r ^ 2 / t)) / (t * √t))) = gp 0 j / √t * (r ^ 2 / t * Real.exp (-(r ^ 2 / t))) -/ ring
      clear h1 h2; nlinarith
    --> x✝ : 5 ≤ r  ⊢ 10 / r - Pf r ≤ 3e-2
    · have : 10/r ≤ 10/1000 := by gcongr
      linarith [Pf0 F r]
  --> l : r < 1000
  obtain ⟨i, hi, a, b⟩ := cells rr 3000000 (r := r) (by simpa [rr]) (by norm_num [rr]; /-> ⊢ r < 1001 -/ linarith)
  --> i : ℕ;  hi : i < 3000000;  a : rr i ≤ r;  b : r ≤ rr (i + 1)
  have x0 : 0 ≤ rr i := by unfold rr; /-> ⊢ 0 ≤ 1001 * (↑i / 3000000) ^ 4 -/ positivity
  obtain ⟨c1, c2, c3, c4⟩ := (fl1 _).1 (h2 i hi)
  --> c1 : rr (i + 1) * Wf (rr i) < 1
  --> c2 : 5.9 < rr i ∨ rr (i + 1) / (1 - rr (i + 1) * Wf (rr i)) < Ulo (rr i) (rr (i + 1))
  --> c3 : rr (i + 1) < 2.95 ∨ 0 < rr i ∧ (17 < rr i ∨ 10 / rr i - Pf (rr (i + 1)) ≤ vf (rr (i + 1) ^ 2)) ∧ (rr (i + 1) < 5 ∨ 10 / rr i - Pf (rr (i + 1)) ≤ 3e-2)
  --> c4 : 2.95 < rr i ∨ uv (rr i) + ue (rr i) (rr (i + 1)) + nf (rr (i + 1) ^ 2) + mu ≤ Pf (rr (i + 1)) ∧ ue (rr i) (rr (i + 1)) < 1e-2 ∧ 1e-2 ≤ uv (rr i) ∧ 10 * rr (i + 1) - 6 ≤ rr i ^ 2 * (uv (rr i) - 1e-2)
  clear h1 h2; generalize rr i = x at *; generalize rr (i+1) = y at *
  --> x : ℝ;  a : x ≤ r;  x0 : 0 ≤ x;  y : ℝ;  b : r ≤ y;  c1 : y * Wf x < 1
  --> c2 : 5.9 < x ∨ y / (1 - y * Wf x) < Ulo x y
  --> c3 : y < 2.95 ∨ 0 < x ∧ (17 < x ∨ 10 / x - Pf y ≤ vf (y ^ 2)) ∧ (y < 5 ∨ 10 / x - Pf y ≤ 3e-2)
  --> c4 : 2.95 < x ∨ uv x + ue x y + nf (y ^ 2) + mu ≤ Pf y ∧ ue x y < 1e-2 ∧ 1e-2 ≤ uv x ∧ 10 * y - 6 ≤ x ^ 2 * (uv x - 1e-2)
  have w : r * Wf r ≤ y * Wf x := mul_le_mul b (Wm F x0 a) (W0 F r) (by linarith)
  have p := Pm F r0 b
  --> p : Pf y ≤ Pf r
  have v (h : 0 < x) : 10/r ≤ 10/x := by gcongr
  have s : r^2 ≤ y^2 := by gcongr
  refine ⟨by linarith, fun h => ?_, fun h k => ?_, fun h => ?_, fun h => ?_⟩
  --> h : r ≤ 5.9  ⊢ 0 < po 16 Uc r ∧ r ≤ po 16 Uc r * (1 - r * Wf r)
  · have u : y / (1 - y * Wf x) < po 16 Uc x - pe 16 Uc x y := c2.resolve_left (by linarith)
    replace u : y / (1 - y * Wf x) < po 16 Uc r := by linarith [(abs_le.1 (pe_le 16 Uc a b)).1]
    have z := (div_nonneg (by linarith) (by linarith)).trans_lt u
    --> z : 0 < po 16 Uc r
    rw [div_lt_iff₀ (by linarith)] at u
    --> u : y < po 16 Uc r * (1 - y * Wf x)
    exact ⟨z, by linarith [mul_le_mul_of_nonneg_left w z.le]⟩
  --> h : 2.95 ≤ r;  k : r ≤ 17  ⊢ 10 / r - Pf r ≤ vf (r ^ 2)
  · have ⟨d, e, _⟩ := c3.resolve_left (by linarith); have := e.resolve_left (by linarith); /-> d : 0 < x;  e : 17 < x ∨ 10 / x - Pf y ≤ vf (y ^ 2);  right✝ : y < 5 ∨ 10 / x - Pf y ≤ 3e-2;  this : 10 / x - Pf y ≤ vf (y ^ 2) -/ linarith [v d, vm F s]
  --> h : 5 ≤ r  ⊢ 10 / r - Pf r ≤ 3e-2
  · have ⟨d, _, e⟩ := c3.resolve_left (by linarith); have := e.resolve_left (by linarith); /-> d : 0 < x;  left✝ : 17 < x ∨ 10 / x - Pf y ≤ vf (y ^ 2);  e : y < 5 ∨ 10 / x - Pf y ≤ 3e-2;  this : 10 / x - Pf y ≤ 3e-2 -/ linarith [v d]
  --> h : r ≤ 2.95
  --> ⊢ po 11 uc r + nf (r ^ 2) + mu ≤ Pf r ∧ 0 ≤ po 11 uc r ∧ -6 ≤ r ^ 2 * po 11 uc r - 10 * r
  · have ⟨d, e, f, g⟩ := c4.resolve_left (by linarith)
    --> d : uv x + ue x y + nf (y ^ 2) + mu ≤ Pf y;  e : ue x y < 1e-2;  f : 1e-2 ≤ uv x
    --> g : 10 * y - 6 ≤ x ^ 2 * (uv x - 1e-2)
    have ⟨m, n⟩ := abs_le.1 (show |po 11 uc r - uv x| ≤ ue x y from pe_le 11 uc a b)
    --> m : -ue x y ≤ po 11 uc r - uv x;  n : po 11 uc r - uv x ≤ ue x y
    have : x^2 * (uv x - 0.01) ≤ r^2 * po 11 uc r := by gcongr <;> linarith
    exact ⟨by linarith [nfm F _ _ (sq_nonneg r) s], by linarith, by linarith⟩
lemma ob1 (G) (h : ContDiff ℝ 1 G) : qf univ (fun a : Orb => ∫ y, orb 0 a.1 a.2 y * G y) ((cp F).one kd) ≤ ∫ y, hden (po 11 uc) G y := by
  obtain ⟨h1, h2, h3⟩ := F.2.2.2.2.2.1
  --> h1 : psd 30 fun a b => ∑ i ∈ range 30, ri (i + a + 2) * ∑ j ∈ range 30, Bi i j * ri (j + b + 2) - 113 * ri (a + b + 2)
  --> h2 : ∀ i < 54, Tm i i ≠ 0
  have w (r) : po 13 wc r = r^2 * po 11 uc r - 10*r - 0.001 := by simp [po, sum_range_succ, wc]; /-> ⊢ -1e-3 + -(10 * r) + uc 0 * r ^ 2 + uc 1 * r ^ 3 + uc 2 * r ^ 4 + uc 3 * r ^ 5 + uc 4 * r ^ 6 + uc 5 * r ^ 7 + uc 6 * r ^ 8 + uc 7 * r ^ 9 + uc 8 * r ^ 10 + uc 9 * r ^ 11 + uc 10 * r ^ 12 = r ^ 2 * (uc 0 + uc 1 * r + uc 2 * r ^ 2 + uc 3 * r ^ 3 + uc 4 * r ^ 4 + uc 5 * r ^ 5 + uc 6 * r ^ 6 + uc 7 * r ^ 7 + uc 8 * r ^ 8 + uc 9 * r ^ 9 + uc 10 * r ^ 10) - 10 * r - 1e-3 -/ ring
  refine le_trans (le_of_eq ?_) (one_body (harm F) (po_cont _ _) (fun r a b => ((line F a.le).2.2.2.2 b).2.2) (fun a n m => kd (la a*10+n) (la a*10+m)) (fun a n => rf 0 (la a*10+n)) (fun _ _ => po_cont _ _) (fun a ha => ?_) h)
  --> ⊢ … = ∑ a ∈ range 64, ∑ n ∈ range 10, ∑ m ∈ range 10, kd (la a * 10 + n) (la a * 10 + m) * ((∫ (x : Space), nb (rf 0 (la a * 10 + n)) (Y a) x * G x) * ∫ (x : Space), nb (rf 0 (la a * 10 + m)) (Y a) x * G x)
  · simp only [qf, Cp.one, Fintype.sum_prod_type, sum_range, mul_ite, ite_mul, mul_zero, zero_mul, sum_ite_irrel, sum_const_zero, sum_ite_eq, mem_univ, if_true, orb, Cp.sh, cp]; /-> ⊢ ∑ x, ∑ x_1, ∑ x_2, (∫ (y : Space), nb (rf 0 (la ↑x * 10 + ↑x_1)) (Y ↑x) y * G y) * kd (la ↑x * 10 + ↑x_1) (la ↑x * 10 + ↑x_2) * ∫ (y : Space), nb (rf 0 (la ↑x * 10 + ↑x_2)) (Y ↑x) y * G y = ∑ i, ∑ i_1, ∑ i_2, kd (la ↑i * 10 + ↑i_1) (la ↑i * 10 + ↑i_2) * ((∫ (x : Space), nb (rf 0 (la ↑i * 10 + ↑i_1)) (Y ↑i) x * G x) * ∫ (x : Space), nb (rf 0 (la ↑i * 10 + ↑i_2)) (Y ↑i) x * G x) -/ sr
  --> a : ℕ;  ha : a < 64
  --> ⊢ RadOK (fun r => r ^ 2 * po 11 uc r - 10 * r + ↑(la a) * (↑(la a) + 1) / 2) (fun n m => kd (la a * 10 + n) (la a * 10 + m)) fun n => rf 0 (la a * 10 + n)
  have := goer (ε := 0.001 + la a * (la a + 1)/2) (by positivity) wc Bi Tm (Pc (la a)) (fun i k => Jc 0 k i) (fun n m => kd (la a*10+n) (la a*10+m)) (fun n => rc 0 (la a*10+n))
    (fun r a b => by rw [w]; linarith [mul_nonneg (sq_nonneg r) ((line F a.le).2.2.2.2 b).2.1]) h1 h2 (fun i j h => if_pos h)
    (fun j => by rw [dpo, sum_range_succ', sum_range_succ']; simp [Pc]) (Er (la a)) (fun _ _ => rfl) (h3 _ (la8 F a ha))
  --> this : RadOK (fun r => po 13 wc r + (1e-3 + ↑(la a) * (↑(la a) + 1) / 2)) (fun n m => kd (la a * 10 + n) (la a * 10 + m)) fun n => po 24 (rc 0 (la a * 10 + n))
  simp only [w, show ∀ a b c : ℝ, a - b + (b + c) = a + c from fun _ _ _ => by ring] at this; /-> this : RadOK (fun r => r ^ 2 * po 11 uc r - 10 * r + ↑(la a) * (↑(la a) + 1) / 2) … … -/ exact this
lemma goodN (N) (l : N ≤ 130) (p : 0 < N) : Good ((cp F).one kd) ((cp F).KK nr Bm) El N := by
  obtain ⟨h1, h2, -⟩ := F.2.2.2.2.2.2.2.2.2.2
  --> h1 : ∀ j < 30, ∀ t < 2, ∀ c < ncert, psd (bn j t) fun i k => 4 * wt j t i * wt j t k * BB j t i k - wt j t i * (Gl c j t (bp j t i) (bq j t i) k + pm (t + par j) * Gl c j t (bq j t i) (bp j t i) k)
  --> h2 : ∀ N < 131, N = 0 ∨ cN N < ncert ∧ psd 640 fun i k => ON N (i / 10) (i % 10) (k / 10) (k % 10)
  obtain ⟨hc, h3⟩ := (h2 N (by omega)).resolve_left p.ne'
  --> hc : cN N < ncert;  h3 : psd 640 fun i k => ON N (i / 10) (i % 10) (k / 10) (k % 10)
  have := KB0
  --> this : 0 < KB
  have eg (t k a b c d) : Cp.gg (fun k p q => gx (cN N) t k (gi k p q)) 180 k a b c d = Gr (cN N) t k (gi k a b) (gi k c d) := rfl
  refine (cp F).good nr Bm (fun k hk => reco F (15+k) (by omega) fun a _ b _ c d => ?_) (reco F 33 (by omega) fun a ha b hb c d => ?_) (fun k _ => by simp only [cp, nm]; omega) 180
    (fun k p q => gx (cN N) 0 k (gi k p q)) (fun k p q => gx (cN N) 1 k (gi k p q)) (Xd (cN N)) kd (cc (cN N)) El N (fun t ht j hj => Psd.cg (h1 j hj t ht _ hc) fun i hi k hk => ?_) fun v => ?_
  --> k : ℕ;  hk : k < 18;  a : ℕ;  x✝¹ : a < 64;  b : ℕ;  x✝ : b < 64;  c d : ℕ
  --> ⊢ ∑ M ∈ range ((cp F).nm k), (cp F).C k M c a * (cp F).C k M b d = s4 a b c d * AA (15 + k) a b c d / KB
  · refine (Tq_eq F (by omega) ..).trans ?_
    --> ⊢ s4 c a b d * Tq k c a b d = s4 a b c d * AA (15 + k) a b c d / KB
    rw [AA, if_neg (by omega), A2, if_pos (by omega), Nat.add_sub_cancel_left]; unfold s4; /-> ⊢ √(sq c) * √(sq a) * √(sq b) * √(sq d) * Tq k c a b d = √(sq a) * √(sq b) * √(sq c) * √(sq d) * (KB * Tq k c a b d) / KB -/ field_simp
  --> a : ℕ;  ha : a < 64;  b : ℕ;  hb : b < 64;  c d : ℕ
  --> ⊢ (if a = c ∧ b = d then 1 else 0) = s4 a b c d * AA 33 a b c d / KB
  · rw [AA, if_neg (show ¬33 < 15 by omega), A2, if_neg (lt_irrefl _)]; split_ifs with e
    --> e : a = c ∧ b = d  ⊢ 1 = s4 a b c d * (KB / (sq a * sq b)) / KB
    · obtain ⟨rfl, rfl⟩ := e; have := (F.1.1 a ha).2.1; have := (F.1.1 b hb).2.1
      --> this✝ : 0 < sq a;  this : 0 < sq b  ⊢ 1 = s4 a b a b * (KB / (sq a * sq b)) / KB
      rw [← ss F ha, ← ss F hb, s4]; /-> ⊢ 1 = √(sq a) * √(sq b) * √(sq a) * √(sq b) * (KB / (√(sq a) * √(sq a) * (√(sq b) * √(sq b)))) / KB -/ field_simp
    --> e : ¬(a = c ∧ b = d)  ⊢ 0 = s4 a b c d * 0 / KB
    · simp
  --> t : ℕ;  ht : t < 2;  j : ℕ;  hj : j < 30;  i : ℕ;  hi : i < (cp F).n j t;  k : ℕ
  --> hk : k < (cp F).n j t  ⊢ (long)
  · have b : BB j t i k = ∑ r ∈ range (nr j t), Bm j t i r * Bm j t k r := skq (by
      --> ⊢ (if k ≤ i then BT j t i k else BT j t k i) = ∑ r ∈ range (nr j t), Bm j t i r * Bm j t k r
      split_ifs with e
      --> e : k ≤ i  ⊢ BT j t i k = ∑ r ∈ range (nr j t), Bm j t i r * Bm j t k r
      · exact if_pos ⟨hi, e⟩
      --> e : ¬k ≤ i  ⊢ BT j t k i = ∑ r ∈ range (nr j t), Bm j t i r * Bm j t k r
      · rw [BT, if_pos ⟨hk, by omega⟩]; sr) (by simp +contextual)
    have g (p q r s) : Gk (cN N) j t p q r s = ∑ k ∈ range 18, co (p/10) (q/10) (r/10) (s/10) j (15+k) * Gs (cN N) t k (gi k r p) (gi k q s) - co (p/10) (q/10) (r/10) (s/10) j 33 * (if q % 10 = s % 10 then Xd (cN N) p r else 0) := by
     rw [Gk, sub_left_inj]; exact (skp fun h => sum_eq_zero fun k hk => mul_eq_zero_of_right _ (by
      --> hk✝ : k✝ < (cp F).n j t;  b : BB j t i k✝ = ∑ r ∈ range (nr j t), Bm j t i r * Bm j t k✝ r
      --> h : gact (cN N) r p = 0 ∨ gact (cN N) q s = 0;  hk : k ∈ range 18
      --> ⊢ Gs (cN N) t k (gi k r p) (gi k q s) = 0
      rcases h with h | h <;> (have z (r hr) := (fl _).1 (sum_eq_zero_iff.1 (sum_eq_zero_iff.1 h k hk) r hr); rw [Gs, Gr, Gr, sum_eq_zero fun r hr => by simp [z r hr], sum_eq_zero fun r hr => by simp [z r hr]]; simp)))
    simp only [b, Gl, g, eg, Cp.LL, Cp.Ls, cp, pm, Gs]; rfl
  --> v : Orb → ℝ  ⊢ (long)
  have so (f : ℕ → ℝ) : ∑ i ∈ range 640, f i = ∑ a : Orb, f (a.2 + 10 * a.1) := (sum_range f).trans ((finProdFinEquiv (m := 64) (n := 10)).sum_comp _).symm
  refine (h3 fun i => v (.ofNat 64 (i/10), .ofNat 10 (i%10))).trans_eq ?_
  have d (a : Orb) : (a.2.1 + 10 * a.1.1) / 10 = a.1 ∧ (a.2.1 + 10 * a.1.1) % 10 = a.2 := by omega
  simp only [so, d, Fin.ofNat_val_eq_self, qf]; sc a e
  --> a : Orb;  a✝¹ : a ∈ univ;  e : Orb;  a✝ : e ∈ univ  ⊢ (long)
  refine congrArg (v a * · * v e) ?_
  simp only [ON, Cp.one, Fin.val_inj, Prod.ext_iff (x := a), eg]
  refine congrArg₂ _ rfl (congrArg₂ _ (congrArg₂ _ (congrArg₂ HSub.hSub (sum_congr rfl fun k hk => ?_) rfl) rfl) rfl)
  --> k : ℕ;  hk : k ∈ range 18
  --> ⊢ ∑ b ∈ range 64, T1 (↑a.1) (↑e.1) k b * Gn (cN N) k (la b) (sh ↑a.1 ↑a.2) (sh ↑e.1 ↑e.2) = ∑ x, (∑ M ∈ range ((cp F).nm k), (cp F).C k M ↑x.1 ↑a.1 * (cp F).C k M ↑x.1 ↑e.1) * (Gr (cN N) 0 k (gi k ((cp F).sh x) ((cp F).sh a)) (gi k ((cp F).sh x) ((cp F).sh e)) + 3 * Gr (cN N) 1 k (gi k ((cp F).sh x) ((cp F).sh a)) (gi k ((cp F).sh x) ((cp F).sh e)))
  rw [Fintype.sum_prod_type, sum_range]; sc b
  --> b : Fin 64;  a✝ : b ∈ univ
  --> ⊢ T1 (↑a.1) (↑e.1) k ↑b * Gn (cN N) k (la ↑b) (sh ↑a.1 ↑a.2) (sh ↑e.1 ↑e.2) = ∑ y, (∑ M ∈ range ((cp F).nm k), (cp F).C k M ↑(b, y).1 ↑a.1 * (cp F).C k M ↑(b, y).1 ↑e.1) * (Gr (cN N) 0 k (gi k ((cp F).sh (b, y)) ((cp F).sh a)) (gi k ((cp F).sh (b, y)) ((cp F).sh e)) + 3 * Gr (cN N) 1 k (gi k ((cp F).sh (b, y)) ((cp F).sh a)) (gi k ((cp F).sh (b, y)) ((cp F).sh e)))
  simp only [cp, Tq_eq F (show k < 30 by simp at hk; /-> hk : k < 18 -/ omega)]
  rw [Gn, sum_range, mul_sum]; rfl
lemma low {ψ} (st : (molecule 130 65 nuclei).IsState ψ) : -1685.31135 ≤ (molecule 130 65 nuclei).energy ψ := by
  obtain ⟨⟨g1, g2, g3, g4, g5⟩, -, hU, -, -, ⟨E0, fin, -⟩, -⟩ := F.2.2.2.2.2.2.2
  --> g1 : mu ≤ -0.39;  g2 : ↑Mx ≤ -1000000000 * mu
  --> g3 : ∀ m < 1200000, 1000000000 * vf (18625e-6 ^ 2 * ↑m) ≤ ↑(vb m)
  --> g4 : ∀ m < 25100, ↑(nn m) ≤ 1000000000 * nf (18625e-6 ^ 2 * ↑m)
  --> g5 : ∀ i < 387, ∀ j < 387, ∀ k < 387, vs i j k ≤ Mx ∧ ∀ A < 13, 25100 ≤ d3 i j k A ∨ vs i j k ≤ nn (d3 i j k A) + vb (d3 i j k A)
  --> hU : ∀ j < 30, ∀ t < 2, psd (nr j t) fun r s => (if r = s then 1 else 0) - ∑ i ∈ range (bn j t), Bm j t i r * UB j t i s
  --> E0 : El ≤ 0
  --> fin : -1685.31135 ≤ 13 * El + (130 * mu - 65 * Wf 0 - CC / 2 + ∑ A ∈ range 13, ∑ B ∈ range 13, if A = B then 0 else 50 / √(dsq A B))
  obtain ⟨nV, h2⟩ := two_low (f := fun a : Orb => orb 0 a.1 a.2) (fun a => orb_n ..) (fun a x h => by simp [orb, nb, ob_out h]) (U := fun r => 2 * po 16 Uc r) (by fun_prop)
    (fun r a b => mul_pos two_pos ((line F a).2.1 b).1) _ ((cp F).ustep nr Bm _ (fun u v => VV_sw ..) (fun j P Q => ∑ k ∈ range 15, co (P.1/10) (P.2/10) (Q.1/10) (Q.2/10) j k * Rad 0 k P.1 P.2 Q.1 Q.2)
    (fun φ => Eq.trans (qf_cg fun u _ v _ => VV_eq F (fun z h => by rw [eq_div_iff h.ne', po, po, sum_range_succ' _ 16]; simp [uu]; ms; sr) (fun G h => (h.mulc (by fun_prop)).int) _ _ _ _ _ _ u.2.1.2 v.2.1.2)
      ((cp F).pushs (n := 15) (fun k hk => reco F k (by omega) fun _ _ _ _ _ _ => rfl) (Rad 0) φ))
    fun j hj t ht => Psd.cg (hU j hj t ht) fun r _ s hs => congrArg _ (sum_congr rfl fun i hi => congrArg _ ((if_pos ⟨mem_range.1 hi, hs⟩).trans (sum_congr rfl fun k hk => congrArg _ ((if_pos ⟨mem_range.1 hi, mem_range.1 hk⟩).trans (by
      --> j : ℕ;  hj : j < 30;  t : ℕ;  ht : t < 2;  r : ℕ;  x✝ : r < nr j t;  s : ℕ;  hs : s < nr j t;  i : ℕ
      --> hi : i ∈ range ((cp F).n j t);  k : ℕ;  hk : k ∈ range ((cp F).n j t)
      --> ⊢ wt j t i * (U1 j t (bp j t i) (bq j t i) k + pm (t + par j) * U1 j t (bq j t i) (bp j t i) k) = (cp F).LL j t (fun P Q => (cp F).Nn j (P.1 / 10) (P.2 / 10) * (cp F).Nn j (Q.1 / 10) (Q.2 / 10) * ∑ k ∈ range 15, co (P.1 / 10) (P.2 / 10) (Q.1 / 10) (Q.2 / 10) j k * Rad 0 k P.1 P.2 Q.1 Q.2) i k
      simp only [U1, Uk, coz, fl, zm, Cp.LL, Cp.Ls, cp, pm]))))))
  --> nV : Nice fun p => (2 * po 16 Uc ‖p.1 - p.2‖)⁻¹ * (bl p.1 * bl p.2)
  --> h2 : ∀ (G : Space × Space → ℝ), Nice G → qf univ (fun a => ∫ (p : Space × Space), orb 0 (↑a.1.1) (↑a.1.2) p.1 * orb 0 (↑a.2.1) (↑a.2.2) p.2 * G p ∂volume.prod volume) ((cp F).KK nr Bm) ≤ ∫ (p : Space × Space), (2 * po 16 Uc ‖p.1 - p.2‖)⁻¹ * (bl p.1 * bl p.2) * G p ^ 2 ∂volume.prod volume
  have dq (A B : Fin 13) : dsq A B = ‖Rn A - Rn B‖^2 := (ds_eq A B).symm
  refine le_trans (fin.trans_eq ?_) (lower (f := fun a : Orb => orb 0 a.1 a.2) (fun a => orb_n ..) (fun a b => by rw [orb_on F (by omega) a.1.2 b.1.2 a.2.2 b.2.2]; simp only [Fin.val_inj, Prod.ext_iff]) 0 (goodN F) E0
    (fun φ => by rw [Cp.KK_eq]; exact sum_nonneg fun _ _ => Cp.Kt_nn ..) (po_cont _ _) (ob1 F) nV h2 Wf Pf CC mu (fun x => ?_) (fun x y ne => ?_)
    (geom _ Pf vf nf mu vb nn Mx (vm F) (nfm F) g1 g2 g3 g4 (octant g5) (fun r a => (line F (by linarith)).2.2.1 a) (fun r a => (line F (by linarith)).2.2.2.1 a) fun r a b => ((line F a).2.2.2.2 b).1) st) <;> clear g3 g4 g5 hU fin h2 nV
  --> ⊢ 13 * El + (130 * mu - 65 * Wf 0 - CC / 2 + ∑ A ∈ range 13, ∑ B ∈ range 13, if A = B then 0 else 50 / √(dsq A B)) = 13 * El + (130 * mu - 65 * Wf 0 - CC / 2 + ∑ A, ∑ B, 50 / ‖Rn A - Rn B‖)
  · refine congrArg _ (congrArg _ ?_); simp only [sum_range]; sc A B
    --> A : Fin 13;  a✝¹ : A ∈ univ;  B : Fin 13;  a✝ : B ∈ univ
    --> ⊢ (if ↑A = ↑B then 0 else 50 / √(dsq ↑A ↑B)) = 50 / ‖Rn A - Rn B‖
    rw [dq, Real.sqrt_sq (norm_nonneg _)]; /-> ⊢ (if ↑A = ↑B then 0 else 50 / ‖Rn A - Rn B‖) = 50 / ‖Rn A - Rn B‖ -/ exact skp fun h => by simp [Fin.ext h]
  --> x : Cf 130  ⊢ 2 * ∑ i, ∑ A, Pf ‖x i - Rn A‖ - CC ≤ ∑ i, ∑ j, Wf ‖x i - x j‖
  · simp only [Pf, Wf, CC, sum_comm (t := range 6)]; rw [mul_sum, ← sum_sub_distrib]
    --> ⊢ ∑ x_1 ∈ range 6, (2 * ∑ x_2, ∑ x_3, gp 0 x_1 * gp 1 x_1 * gau (gp 2 x_1 + gp 3 x_1) (‖x x_2 - Rn x_3‖ ^ 2) - gp 0 x_1 * gp 1 x_1 ^ 2 * ∑ A ∈ range 13, ∑ B ∈ range 13, gau (gp 3 x_1 + gp 3 x_1) (dsq A B)) ≤ ∑ y ∈ range 6, ∑ x_1, ∑ x_2, gp 0 y * gau (gp 2 y + gp 2 y) (‖x x_1 - x x_2‖ ^ 2)
    refine sum_le_sum fun j hj => ?_
    --> j : ℕ;  hj : j ∈ range 6
    --> ⊢ 2 * ∑ x_1, ∑ x_2, gp 0 j * gp 1 j * gau (gp 2 j + gp 3 j) (‖x x_1 - Rn x_2‖ ^ 2) - gp 0 j * gp 1 j ^ 2 * ∑ A ∈ range 13, ∑ B ∈ range 13, gau (gp 3 j + gp 3 j) (dsq A B) ≤ ∑ x_1, ∑ x_2, gp 0 j * gau (gp 2 j + gp 2 j) (‖x x_1 - x x_2‖ ^ 2)
    have ⟨a, _, b, c⟩ := gp0 F hj
    --> a : 0 < gp 0 j;  left✝ : 0 < gp 1 j;  b : 0 < gp 2 j;  c : 0 < gp 3 j
    simp only [sum_range, dq, ← mul_sum, show gau = ga from rfl]; /-> ⊢ 2 * (gp 0 j * gp 1 j * ∑ i, ∑ i_1, ga (gp 2 j + gp 3 j) (‖x i - Rn i_1‖ ^ 2)) - gp 0 j * gp 1 j ^ 2 * ∑ x, ∑ x_1, ga (gp 3 j + gp 3 j) (‖Rn x - Rn x_1‖ ^ 2) ≤ gp 0 j * ∑ i, ∑ i_1, ga (gp 2 j + gp 2 j) (‖x i - x i_1‖ ^ 2) -/ linarith [mul_nonneg a.le (ons b c (gp 1 j) x Rn)]
  --> x y : Space;  ne : x ≠ y
  --> ⊢ ∑ A, (2 * po 16 Uc ‖(x - Rn A, y - Rn A).1 - (x - Rn A, y - Rn A).2‖)⁻¹ * (bl (x - Rn A, y - Rn A).1 * bl (x - Rn A, y - Rn A).2) ≤ 1 / 2 * (1 / ‖x - y‖) - 1 / 2 * Wf ‖x - y‖
  have r0 := norm_pos_iff.2 (sub_ne_zero.2 ne)
  --> r0 : 0 < ‖x - y‖
  have ⟨a, b, _⟩ := line F r0.le
  --> a : ‖x - y‖ * Wf ‖x - y‖ ≤ 1
  --> b : ‖x - y‖ ≤ 5.9 → 0 < po 16 Uc ‖x - y‖ ∧ ‖x - y‖ ≤ po 16 Uc ‖x - y‖ * (1 - ‖x - y‖ * Wf ‖x - y‖)
  --> right✝ : (2.95 ≤ ‖x - y‖ → ‖x - y‖ ≤ 17 → 10 / ‖x - y‖ - Pf ‖x - y‖ ≤ vf (‖x - y‖ ^ 2)) ∧ (5 ≤ ‖x - y‖ → 10 / ‖x - y‖ - Pf ‖x - y‖ ≤ 3e-2) ∧ (‖x - y‖ ≤ 2.95 → po 11 uc ‖x - y‖ + nf (‖x - y‖ ^ 2) + mu ≤ Pf ‖x - y‖ ∧ 0 ≤ po 11 uc ‖x - y‖ ∧ -6 ≤ ‖x - y‖ ^ 2 * po 11 uc ‖x - y‖ - 10 * ‖x - y‖)
  have e : 1/2 * (1/‖x-y‖) - 1/2 * Wf ‖x-y‖ = (1 - ‖x-y‖ * Wf ‖x-y‖) / (2 * ‖x-y‖) := by field_simp
  have c : 0 ≤ (1 - ‖x-y‖ * Wf ‖x-y‖) / (2 * ‖x-y‖) := div_nonneg (by linarith) (by positivity)
  rw [e]; refine le_trans (sum_le_sum fun A _ => ?_) (bl_le x c)
  --> A : Fin 13;  x✝ : A ∈ univ  ⊢ … ≤ (1 - ‖x - y‖ * Wf ‖x - y‖) / (2 * ‖x - y‖) * bl (x - Rn A)
  simp only [sub_sub_sub_cancel_right, bl]; split_ifs with p q q <;> simp only [mul_zero, mul_one, le_refl, c]
  --> p : ‖x - Rn A‖ ≤ 2.95;  q : ‖y - Rn A‖ ≤ 2.95
  --> ⊢ (2 * po 16 Uc ‖x - y‖)⁻¹ ≤ (1 - ‖x - y‖ * Wf ‖x - y‖) / (2 * ‖x - y‖)
  have ⟨u, v⟩ := b (by have := norm_sub_le (x - Rn A) (y - Rn A); rw [sub_sub_sub_cancel_right] at this; /-> this : ‖x - y‖ ≤ ‖x - Rn A‖ + ‖y - Rn A‖  ⊢ ‖x - y‖ ≤ 5.9 -/ linarith)
  --> u : 0 < po 16 Uc ‖x - y‖;  v : ‖x - y‖ ≤ po 16 Uc ‖x - y‖ * (1 - ‖x - y‖ * Wf ‖x - y‖)
  rw [inv_eq_one_div, div_le_div_iff₀ (by positivity) (by positivity)]; /-> ⊢ 1 * (2 * ‖x - y‖) ≤ (1 - ‖x - y‖ * Wf ‖x - y‖) * (2 * po 16 Uc ‖x - y‖) -/ linarith
end Numerics
end
end PartL
section PartM
open MeasureTheory Finset
noncomputable section
namespace Numerics
lemma tau_o {x y z w} (h : tau x y z w ≠ 0) : oc x + oc y + oc z + oc w = 2 := by
  by_cases a : x < 10 <;> by_cases b : y < 10 <;> by_cases c : z < 10 <;> by_cases d : w < 10 <;> simp [tau, oc, a, b, c, d] at h ⊢
lemma oc_s (x) : x < 10 ∧ oc x = 1 ∨ 10 ≤ x ∧ oc x = 0 := by unfold oc; /-> ⊢ x < 10 ∧ (if x < 10 then 1 else 0) = 1 ∨ 10 ≤ x ∧ (if x < 10 then 1 else 0) = 0 -/ split <;> omega
lemma hh_eq (p q L) : ∫ r, 1/2 * ((r * dpo 24 (rc 1 p) r) * (r * dpo 24 (rc 1 q) r)) + (L/2 - 10*r) * (rf 1 p r * rf 1 q r) ∂IR = hh p q L := by
  have e (c r) : r * dpo 24 c r = po 24 (fun d => c d * d) r := by rw [dpo, mul_sum]; sc d; /-> d : ℕ;  a✝ : d ∈ range 24  ⊢ r * (c d * (↑d * r ^ (d - 1))) = (fun d => c d * ↑d) d * r ^ d -/ cases d <;> simp only [Nat.add_sub_cancel] <;> push_cast <;> ring
  rw [((((pp_hi 24 (fun d => rc 1 p d * d) (fun d => rc 1 q d * d) 0).cm (1/2)).add ((pp_hi 24 (rc 1 p) (rc 1 q) 0).cm (L/2))).sub ((pp_hi 24 (rc 1 p) (rc 1 q) 1).cm 10)).eq fun r => by simp only [e, rf]; /-> r : ℝ  ⊢ 1 / 2 * (po 24 (fun d => rc 1 p d * ↑d) r * po 24 (fun d => rc 1 q d * ↑d) r) + (L / 2 - 10 * r) * (po 24 (rc 1 p) r * po 24 (rc 1 q) r) = 1 / 2 * (r ^ 0 * (po 24 (fun d => rc 1 p d * ↑d) r * po 24 (fun d => rc 1 q d * ↑d) r)) + L / 2 * (r ^ 0 * (po 24 (rc 1 p) r * po 24 (rc 1 q) r)) - 10 * (r ^ 1 * (po 24 (rc 1 p) r * po 24 (rc 1 q) r)) -/ ring]
  --> ⊢ 1 / 2 * ∑ d ∈ range 24, ∑ e ∈ range 24, rc 1 p d * ↑d * (rc 1 q e * ↑e) * rI (d + e + 0) + L / 2 * ∑ d ∈ range 24, ∑ e ∈ range 24, rc 1 p d * rc 1 q e * rI (d + e + 0) - 10 * ∑ d ∈ range 24, ∑ e ∈ range 24, rc 1 p d * rc 1 q e * rI (d + e + 1) = hh p q L
  simp only [hh, mul_sum, ← sum_add_distrib, ← sum_sub_distrib, add_zero, show ri = rI from rfl]; /-> ⊢ ∑ x ∈ range 24, ∑ x_1 ∈ range 24, (1 / 2 * (rc 1 p x * ↑x * (rc 1 q x_1 * ↑x_1) * rI (x + x_1)) + L / 2 * (rc 1 p x * rc 1 q x_1 * rI (x + x_1)) - 10 * (rc 1 p x * rc 1 q x_1 * rI (x + x_1 + 1))) = ∑ x ∈ range 24, ∑ x_1 ∈ range 24, rc 1 p x * rc 1 q x_1 * ((↑x * ↑x_1 + L) / 2 * rI (x + x_1) - 10 * rI (x + x_1 + 1)) -/ sr
lemma G2_eq (p q r s) : G2 p q r s = 1/2 * ∑ x ∈ range (if oc p + oc q = 0 then 10 else nq), ∑ y ∈ range (if oc p + oc q + oc x ≤ 1 then 10 else nq), if tau p q x y = 0 then 0 else tau p q x y * tau r s x y := by
  rw [G2]; refine congrArg _ ?_; sc x
  --> x : ℕ;  a✝ : x ∈ range (if oc p + oc q = 0 then 10 else nq)
  --> ⊢ (if fz p q x = 0 then 0 else …) = ∑ y ∈ range (if oc p + oc q + oc x ≤ 1 then 10 else nq), if tau p q x y = 0 then 0 else tau p q x y * tau r s x y
  exact skp fun h => sum_eq_zero fun y hy => if_pos ((fl _).1 (sum_eq_zero_iff.1 h y hy))
open Fk in
lemma atom (F : Facts) : Atom Eu := by
  obtain ⟨n10, ho, ht, hE⟩ := F.2.2.2.2.2.2.2.2.1
  --> n10 : 10 ≤ nq
  --> ho : ∀ p < nq, oa p < 25 ∧ orad p < 10 ∧ ∀ q < nq, p = q ∨ p % 2 ≠ q % 2 ∨ oa p ≠ oa q ∨ orad p ≠ orad q
  --> ht : ∀ i < 10, ∀ j < 10, ∀ a < nq, ∀ b < nq, td i j a b = -td j i a b ∧ td i j a b = -td i j b a ∧ (td i j a b = 0 ∨ i % 2 + j % 2 = a % 2 + b % 2)
  --> hE : ((∑ p ∈ range nq, ∑ q ∈ range nq, if p % 2 = q % 2 ∧ oa p = oa q then hh (osh p) (osh q) (↑(la (oa q)) * (↑(la (oa q)) + 1)) * R1 p q else 0) + 1 / 2 * ∑ p ∈ range nq, ∑ r ∈ range nq, if p % 2 = r % 2 then ∑ q ∈ range nq, ∑ s ∈ range nq, if q % 2 = s % 2 ∧ Az (oa p) (oa q) (oa r) (oa s) ≠ 0 then VD p q r s else 0 else 0) < Eu * G0
  let o (p : Fin nq) := p.1 < 10
  let t (x y z w : Fin nq) := tau x y z w
  have al : Al t := by
    constructor <;> intro x y z w <;> by_cases a : x.1 < 10 <;> by_cases b : y.1 < 10 <;> by_cases c : z.1 < 10 <;> by_cases d : w.1 < 10 <;>
      simp only [t, tau, a, b, c, d, if_true, if_false, or_true, or_false, and_true, and_false, neg_zero, neg_inj] <;>
      first | exact (neg_neg _).symm | exact (ht _ ‹_› _ ‹_› _ (Fin.is_lt _) _ (Fin.is_lt _)).1 | exact (ht _ ‹_› _ ‹_› _ (Fin.is_lt _) _ (Fin.is_lt _)).2.1
  obtain ⟨r0, r1, r2⟩ := rdm o al fun x y z w h => tau_o h
  --> r0 : Ps o t ⬝ᵥ Ps o t = g0 t
  --> r1 : ∀ (p r : Fin nq), (b p) (Ps o t) ⬝ᵥ (b r) (Ps o t) = Fk.r1 o (g0 t) (g1 t) p r
  --> r2 : ∀ (p u r s : Fin nq), (b u) ((b p) (Ps o t)) ⬝ᵥ (b s) ((b r) (Ps o t)) = Fk.r2 o (g0 t) (g1 t) (g2 t) t p u r s
  have e2 (p q r s) : g2 t p q r s = G2 p q r s := by
    rw [G2_eq]; refine congrArg (1/2 * ·) ?_
    --> ⊢ ∑ x, ∑ y, t p q x y * t r s x y = ∑ x ∈ range (if oc ↑p + oc ↑q = 0 then 10 else nq), ∑ y ∈ range (if oc ↑p + oc ↑q + oc x ≤ 1 then 10 else nq), if tau (↑p) (↑q) x y = 0 then 0 else tau (↑p) (↑q) x y * tau (↑r) (↑s) x y
    simp only [zm]
    --> ⊢ ∑ x, ∑ y, t p q x y * t r s x y = ∑ x ∈ …, ∑ x_1 ∈ …, tau (↑p) (↑q) x x_1 * tau (↑r) (↑s) x x_1
    trans ∑ x ∈ range nq, ∑ y ∈ range nq, tau p q x y * tau r s x y
    --> ⊢ ∑ x, ∑ y, t p q x y * t r s x y = ∑ x ∈ range nq, ∑ y ∈ range nq, tau (↑p) (↑q) x y * tau (↑r) (↑s) x y
    · simp only [sum_range, t]
    --> ⊢ ∑ x ∈ range nq, ∑ y ∈ range nq, tau (↑p) (↑q) x y * tau (↑r) (↑s) x y = …
    refine (sum_subset_zero_on_sdiff (range_mono (by split <;> omega)) (fun x hx => sum_eq_zero fun y _ => ?_) fun x _ => sum_subset (range_mono (by split <;> omega)) fun y hy hx => ?_).symm <;>
      refine mul_eq_zero_of_left (by_contra fun h => ?_) _ <;> have := tau_o h <;> have := oc_s x <;> have := oc_s y <;> simp only [mem_sdiff, mem_range] at * <;> split_ifs at hx <;> omega
  have e1 (p r) : g1 t p r = G1 p r := by
    have k {p q x y : Fin nq} (h : clok p q = 0) (e : tau p q x y ≠ 0) : cl 0 p q = cl 1 x y := by
      have := tau_o e; have := oc_s x; have := oc_s y
      --> this✝¹ : oc ↑p + oc ↑q + oc ↑x + oc ↑y = 2;  this✝ : ↑x < 10 ∧ oc ↑x = 1 ∨ 10 ≤ ↑x ∧ oc ↑x = 0
      --> this : ↑y < 10 ∧ oc ↑y = 1 ∨ 10 ≤ ↑y ∧ oc ↑y = 0
      exact ((fl _).1 (sum_eq_zero_iff.1 (sum_eq_zero_iff.1 h x (mem_range.2 (by split <;> omega))) y (mem_range.2 (by split <;> omega)))).resolve_left e
    rw [g1, G1, sum_range]; refine congrArg _ ?_; sc q
    --> q : Fin nq;  a✝ : q ∈ univ
    --> ⊢ g2 t p q r q = if clok ↑p ↑q = 0 ∧ clok ↑r ↑q = 0 ∧ cl 0 ↑p ↑q ≠ cl 0 ↑r ↑q then 0 else G2 ↑p ↑q ↑r ↑q
    refine (skq (e2 ..).symm fun h => mul_eq_zero_of_right _ (sum_eq_zero fun x _ => sum_eq_zero fun y _ => by_contra fun e => ?_)).symm
    --> h : clok ↑p ↑q = 0 ∧ clok ↑r ↑q = 0 ∧ cl 0 ↑p ↑q ≠ cl 0 ↑r ↑q;  x : Fin nq;  x✝¹ : x ∈ univ
    --> y : Fin nq;  x✝ : y ∈ univ;  e : ¬t p q x y * t r q x y = 0  ⊢ False
    exact h.2.2 ((k h.1 (left_ne_zero_of_mul e)).trans (k h.2.1 (right_ne_zero_of_mul e)).symm)
  have e0 : g0 t = G0 := by simp only [g0, G0, e1, sum_range]
  have ed (p q : Fin nq) : de p q = tz p q := by simp only [de, tz, Fin.val_inj]
  replace r1 (p r) : b p (Ps o t) ⬝ᵥ b r (Ps o t) = R1 p r := by simp only [r1, Fk.r1, e0, e1, ed]; /-> ⊢ (if o p then if o r then tz ↑p ↑r * G0 - G1 ↑r ↑p else 0 else if o r then 0 else G1 ↑p ↑r) = R1 ↑p ↑r -/ rfl
  replace r2 (p q r s) : b q (b p (Ps o t)) ⬝ᵥ b s (b r (Ps o t)) = R2 p q r s := by simp only [r2, Fk.r2, e0, e1, e2, ed]; rfl
  have wt (w : ℕ → ℕ) (h : ∀ i j a b, i % 2 + j % 2 = a % 2 + b % 2 → w i + w j = w a + w b) : Ps o t ∈ Wt (fun p : Fin nq => w p) (∑ p ∈ range 10, (w p : ℤ)) := by
    convert ps_wt o (t := t) (fun p => w p) (fun x y z v ne => ?_) using 2
    --> ⊢ ∑ p ∈ range 10, ↑(w p) = ∑ p with o p, ↑(w ↑p)
    · rw [sum_filter, ← sum_range fun p => if p < 10 then (w p : ℤ) else 0, ← sum_filter]; refine sum_congr ?_ fun _ _ => rfl; ext; simp; /-> a✝ : ℕ  ⊢ a✝ < 10 → a✝ < nq -/ omega
    --> x y z v : Fin nq;  ne : t x y z v ≠ 0
    --> ⊢ ((((if o x then -↑(w ↑x) else ↑(w ↑x)) + if o y then -↑(w ↑y) else ↑(w ↑y)) + if o z then -↑(w ↑z) else ↑(w ↑z)) + if o v then -↑(w ↑v) else ↑(w ↑v)) = 0
    have k {i j} {a b : Fin nq} (e : ¬td i j a b = 0) (x : i < 10) (y : j < 10) := h _ _ _ _ ((ht i x j y a a.2 b b.2).2.2.resolve_left e)
    --> k : ∀ {i j : ℕ} {a b : Fin nq}, ¬td i j ↑a ↑b = 0 → i < 10 → j < 10 → w i + w j = w ↑a + w ↑b
    by_cases a : x.1 < 10 <;> by_cases b : y.1 < 10 <;> by_cases c : z.1 < 10 <;> by_cases d : v.1 < 10 <;> simp [t, o, tau, a, b, c, d] at ne ⊢ <;> (have := k ne ‹_› ‹_›; omega)
  have oa64 (p : Fin nq) : oa p < 64 := (ho p p.2).1.trans (by omega)
  have se (p q : Fin nq) : Fin.ofNat 2 p = Fin.ofNat 2 q ↔ p.1 % 2 = q.1 % 2 := Fin.ext_iff
  refine atom2 (fun p : Fin nq => .ofNat 2 p) (Ψ := Ps o t) (wt (fun _ => 1) (by simp)) (wt (· % 2) fun _ _ _ _ h => h) (g := fun p => rf 1 (osh p)) (fun p => po_cd _ _) (fun p => c1po _ _) (fun p => rf_z _) (fun p => (harm F).lb (oa64 p)) (fun p q e => ?_) ?_
  --> p q : Fin nq;  e : Fin.ofNat 2 ↑p = Fin.ofNat 2 ↑q
  --> ⊢ ∫ (y : Space), nb (rf 1 (osh ↑p)) (Y (oa ↑p)) y * nb (rf 1 (osh ↑q)) (Y (oa ↑q)) y = if p = q then 1 else 0
  · refine (orb_on F (by omega) (oa64 p) (oa64 q) (ho p p.2).2.1 (ho q q.2).2.1).trans (if_congr ⟨fun h => ?_, by rintro rfl; simp⟩ rfl rfl)
    --> h : oa ↑p = oa ↑q ∧ orad ↑p = orad ↑q  ⊢ p = q
    have := (ho p p.2).2.2 q q.2; rw [se] at e; /-> e : ↑p % 2 = ↑q % 2;  this : ↑p = ↑q ∨ ↑p % 2 ≠ ↑q % 2 ∨ oa ↑p ≠ oa ↑q ∨ orad ↑p ≠ orad ↑q -/ omega
  rw [r0, e0]; refine lt_of_eq_of_lt ?_ hE
  simp only [sum_range, se, r1, r2, hh_eq]
  refine congrArg₂ _ ?_ (congrArg _ ?_)
  --> ⊢ ∑ x, ∑ x_1, (if ↑x % 2 = ↑x_1 % 2 then 1 else 0) * (AV (Y (oa ↑x) * Y (oa ↑x_1)) * hh (osh ↑x) (osh ↑x_1) (↑(la (oa ↑x_1)) * (↑(la (oa ↑x_1)) + 1))) * R1 ↑x ↑x_1 = ∑ i, ∑ i_1, if ↑i % 2 = ↑i_1 % 2 ∧ oa ↑i = oa ↑i_1 then hh (osh ↑i) (osh ↑i_1) (↑(la (oa ↑i_1)) * (↑(la (oa ↑i_1)) + 1)) * R1 ↑i ↑i_1 else 0
  · sc p q; rw [(harm F).on _ (oa64 p) _ (oa64 q), ite_and]; /-> p : Fin nq;  a✝¹ : p ∈ univ;  q : Fin nq;  a✝ : q ∈ univ  ⊢ (if ↑p % 2 = ↑q % 2 then 1 else 0) * ((if oa ↑p = oa ↑q then 1 else 0) * hh (osh ↑p) (osh ↑q) (↑(la (oa ↑q)) * (↑(la (oa ↑q)) + 1))) * R1 ↑p ↑q = if ↑p % 2 = ↑q % 2 then if oa ↑p = oa ↑q then hh (osh ↑p) (osh ↑q) (↑(la (oa ↑q)) * (↑(la (oa ↑q)) + 1)) * R1 ↑p ↑q else 0 else 0 -/ split_ifs <;> simp
  sc p r; rw [boole_mul]; refine if_congr Iff.rfl ?_ rfl
  --> p : Fin nq;  a✝¹ : p ∈ univ;  r : Fin nq;  a✝ : r ∈ univ
  --> ⊢ ∑ x, ∑ x_1, (if ↑x % 2 = ↑x_1 % 2 then 1 else 0) * VV (fun x => 1 / x) (nb (rf 1 (osh ↑p)) (Y (oa ↑p))) (nb (rf 1 (osh ↑x)) (Y (oa ↑x))) (nb (rf 1 (osh ↑r)) (Y (oa ↑r))) (nb (rf 1 (osh ↑x_1)) (Y (oa ↑x_1))) * R2 ↑p ↑x ↑r ↑x_1 = ∑ i, ∑ i_1, if ↑i % 2 = ↑i_1 % 2 ∧ Az (oa ↑p) (oa ↑i) (oa ↑r) (oa ↑i_1) ≠ 0 then VD ↑p ↑i ↑r ↑i_1 else 0
  sc q s; rw [mul_assoc, boole_mul, ite_and, ite_not, skp (a := VD p q r s) fun h => if_pos h]; refine if_congr Iff.rfl ?_ rfl
  --> q : Fin nq;  a✝¹ : q ∈ univ;  s : Fin nq;  a✝ : s ∈ univ
  --> ⊢ VV (fun x => 1 / x) (nb (rf 1 (osh ↑p)) (Y (oa ↑p))) (nb (rf 1 (osh ↑q)) (Y (oa ↑q))) (nb (rf 1 (osh ↑r)) (Y (oa ↑r))) (nb (rf 1 (osh ↑s)) (Y (oa ↑s))) * R2 ↑p ↑q ↑r ↑s = VD ↑p ↑q ↑r ↑s
  trans (∑ k ∈ range 15, Ak (oa p) (oa q) (oa r) (oa s) k * Rad 1 k (osh p) (osh q) (osh r) (osh s)) * R2 p q r s
  --> ⊢ … = (∑ k ∈ range 15, Ak (oa ↑p) (oa ↑q) (oa ↑r) (oa ↑s) k * Rad 1 k (osh ↑p) (osh ↑q) (osh ↑r) (osh ↑s)) * R2 ↑p ↑q ↑r ↑s
  · exact congrArg (· * _) (VV_eq F (t := 1) (K := (1/·)) (by simp [po, uu]) (fun G h => h.coul) _ _ _ _ _ _ (oa64 q) (oa64 s))
  --> ⊢ (∑ k ∈ range 15, Ak (oa ↑p) (oa ↑q) (oa ↑r) (oa ↑s) k * Rad 1 k (osh ↑p) (osh ↑q) (osh ↑r) (osh ↑s)) * R2 ↑p ↑q ↑r ↑s = VD ↑p ↑q ↑r ↑s
  simp only [VD, zm]
  --> ⊢ … = if Az (oa ↑p) (oa ↑q) (oa ↑r) (oa ↑s) = 0 then 0 else (∑ k ∈ range 15, Ak (oa ↑p) (oa ↑q) (oa ↑r) (oa ↑s) k * Rad 1 k (osh ↑p) (osh ↑q) (osh ↑r) (osh ↑s)) * if Az (oa ↑p) (oa ↑q) (oa ↑r) (oa ↑s) = 0 ∨ 10 ≤ ↑p ∧ 10 ≤ ↑q ∧ 10 ≤ ↑r ∧ 10 ≤ ↑s ∧ (pz ↑p ↑q = 0 ∨ pz ↑r ↑s = 0) then 0 else R2 ↑p ↑q ↑r ↑s
  by_cases z : Az (oa p) (oa q) (oa r) (oa s) = 0
  --> z : Az (oa ↑p) (oa ↑q) (oa ↑r) (oa ↑s) = 0
  · rw [if_pos z, sum_eq_zero fun k hk => mul_eq_zero_of_left ((fl _).1 (sum_eq_zero_iff.1 z k hk)) _, zero_mul]
  --> z : ¬Az (oa ↑p) (oa ↑q) (oa ↑r) (oa ↑s) = 0
  rw [if_neg z, skp]
  --> ⊢ … → R2 ↑p ↑q ↑r ↑s = 0
  rintro (h | ⟨a, b, c, d, h⟩); /-> h : Az (oa ↑p) (oa ↑q) (oa ↑r) (oa ↑s) = 0 -/ exact (z h).elim
  --> a : 10 ≤ ↑p;  b : 10 ≤ ↑q;  c : 10 ≤ ↑r;  d : 10 ≤ ↑s;  h : pz ↑p ↑q = 0 ∨ pz ↑r ↑s = 0
  simp only [R2, a.not_gt, b.not_gt, c.not_gt, d.not_gt, if_false, G2_eq, zm, oc, add_zero, if_true, zero_add]
  --> ⊢ 1 / 2 * ∑ x ∈ range 10, ∑ x_1 ∈ range (if (if x < 10 then 1 else 0) ≤ 1 then 10 else nq), tau (↑p) (↑q) x x_1 * tau (↑r) (↑s) x x_1 = 0
  refine mul_eq_zero_of_right _ (sum_eq_zero fun x hx => sum_eq_zero fun y hy => ?_)
  --> x : ℕ;  hx : x ∈ range 10;  y : ℕ;  hy : y ∈ range (if (if x < 10 then 1 else 0) ≤ 1 then 10 else nq)
  --> ⊢ tau (↑p) (↑q) x y * tau (↑r) (↑s) x y = 0
  rw [if_pos (by split <;> omega)] at hy
  --> hy : y ∈ range 10
  rcases h with h | h <;> simp [(fl _).1 (sum_eq_zero_iff.1 (sum_eq_zero_iff.1 h x hx) y hy)]
end Numerics
end
end PartM
theorem main : Facts → Claim (-1685.31135) ∧ ¬Claim (-1674.15878) := by
  intro F
  --> F : Facts
  obtain ⟨ψ, s, h⟩ := upper (Numerics.atom F)
  --> ψ : (Fin 130 → Space) → ℝ;  s : (molecule 130 65 nuclei).IsState ψ
  --> h : (molecule 130 65 nuclei).energy ψ < 13 * Numerics.Eu
  have l : (-1685.31135 : ℝ) ∈ lowerBounds ((molecule 130 65 nuclei).energy '' {ψ | (molecule 130 65 nuclei).IsState ψ}) := by
    rintro _ ⟨φ, t, rfl⟩; /-> φ : (Fin 130 → Space) → ℝ;  t : φ ∈ {ψ | (molecule 130 65 nuclei).IsState ψ}  ⊢ -1685.31135 ≤ (molecule 130 65 nuclei).energy φ -/ exact Numerics.low F t
  exact ⟨le_csInf ⟨_, ψ, s, rfl⟩ l, not_le.2 (((csInf_le ⟨_, l⟩ ⟨ψ, s, rfl⟩).trans_lt h).trans_le F.2.2.2.2.2.2.2.2.2.2.2.2.1.2.2)⟩
```
